# Energy of the manganese ion Mn²⁰⁺: bounds proved in Lean

## Problem

I want rigorous lower and upper bounds on the ground-state energy of the manganese ion Mn²⁰⁺, in hartree. It has 5 electrons, whose total spin is free. The Hamiltonian is the nonrelativistic Coulomb one, with a fixed point nucleus.

## Result

The exact value is between -803.032705 and -803.0317451. The bounds differ by 0.00012% of the size of the lower one.

## The claim in Lean 4

```lean
import Mathlib

open MeasureTheory

abbrev Space := EuclideanSpace ℝ (Fin 3)

/-- `N` quantum particles: their masses, their potential energy, and a condition on their wave function. -/
structure Particles (N : ℕ) where
  mass : Fin N → ℝ
  potential : (Fin N → Space) → ℝ
  Allowed : ((Fin N → Space) → ℝ) → Prop

def Particles.IsState {N : ℕ} (S : Particles N) (ψ : (Fin N → Space) → ℝ) : Prop :=
  ContDiff ℝ (⊤ : ℕ∞) ψ ∧ HasCompactSupport ψ ∧ S.Allowed ψ ∧ ∫ x, ψ x ^ 2 = 1

noncomputable def kinetic {N : ℕ} (mass : Fin N → ℝ) (ψ : (Fin N → Space) → ℝ)
    (x : Fin N → Space) : ℝ :=
  ∑ i, ∑ k, fderiv ℝ ψ x (Pi.single i (EuclideanSpace.single k 1)) ^ 2 / (2 * mass i)

noncomputable def Particles.energy {N : ℕ} (S : Particles N) (ψ : (Fin N → Space) → ℝ) : ℝ :=
  ∫ x, (kinetic S.mass ψ x + S.potential x * ψ x ^ 2)

noncomputable def Particles.groundEnergy {N : ℕ} (S : Particles N) : ℝ :=
  sInf (S.energy '' {ψ | S.IsState ψ})

/-- The Pauli principle for electrons, of which the first `up` have spin up and the rest spin down. -/
def Pauli {N : ℕ} (up : ℕ) (ψ : (Fin N → Space) → ℝ) : Prop :=
  ∀ i j : Fin N, i ≠ j → (i.val < up ↔ j.val < up) → ∀ x, ψ (x ∘ Equiv.swap i j) = -ψ x

/-- The Coulomb energy of electrons at `x`, among nuclei given as (charge, position). -/
noncomputable def coulomb {N : ℕ} (nuclei : List (ℝ × Space)) (x : Fin N → Space) : ℝ :=
  ∑ i, ((∑ j ∈ Finset.Iio i, 1 / ‖x i - x j‖) - (nuclei.map fun n => n.1 / ‖x i - n.2‖).sum)

/-- The Coulomb repulsion of the nuclei, with each pair counted once. -/
noncomputable def nuclearRepulsion : List (ℝ × Space) → ℝ
  | [] => 0
  | n :: rest => (rest.map fun m => n.1 * m.1 / ‖n.2 - m.2‖).sum + nuclearRepulsion rest

/-- `N` electrons, `up` of them with spin up, among fixed nuclei. -/
noncomputable def molecule (N up : ℕ) (nuclei : List (ℝ × Space)) : Particles N where
  mass _ := 1
  potential x := coulomb nuclei x + nuclearRepulsion nuclei
  Allowed := Pauli up

/-- The same particles, with a further condition on their wave function. -/
def Particles.restrict {N : ℕ} (S : Particles N) (P : ((Fin N → Space) → ℝ) → Prop) : Particles N :=
  { S with Allowed := fun ψ => S.Allowed ψ ∧ P ψ }

/-- The same particles, with `V` added to their potential energy. -/
def Particles.perturb {N : ℕ} (S : Particles N) (V : (Fin N → Space) → ℝ) : Particles N :=
  { S with potential := fun x => S.potential x + V x }

/-- The energy levels, by the min-max principle. They are counted from 0, with multiplicity. -/
noncomputable def Particles.level {N : ℕ} (S : Particles N) (k : ℕ) : ℝ :=
  sInf {E | ∃ ψ : Fin (k + 1) → (Fin N → Space) → ℝ, ∀ c : Fin (k + 1) → ℝ, ∑ a, c a ^ 2 = 1 →
    S.IsState (∑ a, c a • ψ a) ∧ S.energy (∑ a, c a • ψ a) ≤ E}

noncomputable def mean {N : ℕ} (f ψ : (Fin N → Space) → ℝ) : ℝ :=
  ∫ x, f x * ψ x ^ 2

/-- The value of `A` in the ground state, or its least value if there are several: the lower limit of
`A ψ` as the energy of `ψ` tends to the lowest. -/
noncomputable def Particles.groundValue {N : ℕ} (S : Particles N) (A : ((Fin N → Space) → ℝ) → ℝ) : ℝ :=
  sSup {a | ∃ ε > 0, ∀ ψ, S.IsState ψ → S.energy ψ ≤ S.groundEnergy + ε → a ≤ A ψ}

noncomputable def nuclei : List (ℝ × Space) :=
  [(25, !₂[0, 0, 0])]

noncomputable def quantity : ℝ :=
  (molecule 5 3 nuclei).groundEnergy

def Claim (bound : ℝ) : Prop :=
  bound ≤ quantity
```

## Numerical facts

These assertions were checked in ball arithmetic. The proof assumes them, as the proposition `Facts` about exact real numbers, with their definitions in the namespace `Numerics`. A body of `...` stands for an array in the certificate.

```python
bits = 256
def sz(i: Nat) -> Nat: ...
def rp(i: Nat) -> Real: ...
NM = sz(0)
NA = sz(1)
NT = sz(2)
NS = sz(3)
NB = sz(4)
NW = sz(5)
kap = rp(0)
e0 = 803.032705 - 175
#: sizes
assert 5 <= NA and NA <= NM and 2 <= kap
# Solid harmonics, as lists of monomials
def ly(a: Nat) -> Nat: ...
def ny(a: Nat) -> Nat: ...
def mc(a: Nat, m: Nat) -> Real: ...
def me(a: Nat, m: Nat, i: Nat) -> Nat: ...
def py(a: Nat) -> Nat: ...
def Hi(d: Nat, i: Nat, j: Nat) -> Real: ...
def same(a: Nat, b: Nat, c: Nat, x: Nat, y: Nat, z: Nat) -> Real:
    return (1 if a == x else 0) * (1 if b == y else 0) * (1 if c == z else 0)
def ff(n: Nat) -> Real:
    return n * (real(n) - 1)
#: ylib
assert all(ly(a) < 5 and py(a) < 8 and all(me(a,m,0) + me(a,m,1) + me(a,m,2) == ly(a) for m in range(ny(a))) for a in range(25))
#: harm
assert all(sum(mc(a,m) * (ff(me(a,m,0)) * same(me(a,m,0)-2,me(a,m,1),me(a,m,2),x,y,z) + ff(me(a,m,1)) * same(me(a,m,0),me(a,m,1)-2,me(a,m,2),x,y,z) + ff(me(a,m,2)) * same(me(a,m,0),me(a,m,1),me(a,m,2)-2,x,y,z)) for m in range(ny(a))) == 0 for a in range(25) for x in range(5) for y in range(5) for z in range(5))
#: hinv
assert all(sum(Hi(d,i,j) * (12252240 * (1 - (-1)**(k+j+1)) / (k+j+1)) for j in range(d+1)) == 12252240 * (real(1) if k == i else 0) for d in range(9) for i in range(d+1) for k in range(d+1))
@table(40)
def df(n: Nat) -> Real:
    return 1 if n == 0 else (0 if n == 1 else (n-1) * df(n-2))
SC = real(34459425)
@table(25,25,9,9,9)
def Mo(a: Nat, b: Nat, x: Nat, y: Nat, z: Nat) -> Real:
    return sum(mc(a,m) * mc(b,n) * (0 if df((me(a,m,0)+me(b,n,0)+x)+(me(a,m,1)+me(b,n,1)+y)+(me(a,m,2)+me(b,n,2)+z)+2) == 0 else SC * (df(me(a,m,0)+me(b,n,0)+x) * df(me(a,m,1)+me(b,n,1)+y) * df(me(a,m,2)+me(b,n,2)+z)) / df((me(a,m,0)+me(b,n,0)+x)+(me(a,m,1)+me(b,n,1)+y)+(me(a,m,2)+me(b,n,2)+z)+2)) for m in range(ny(a)) for n in range(ny(b)))
@table(25,25,9,9,9,9)
def rh(b: Nat, c: Nat, i: Nat, j: Nat, g: Nat, h: Nat) -> Real:
    return Hi(ly(b)+ly(c),i,j) * (choose(j,g) * choose(g,h) * Mo(b,c,h,g-h,j-g))
@table(9,25,25,25,25)
def Ang(i: Nat, a: Nat, a2: Nat, b: Nat, b2: Nat) -> Real:
    return sum(rh(b,b2,i,j,g,h) * Mo(a,a2,h,g-h,j-g) for j in range(ly(b)+ly(b2)+1) for g in range(j+1) for h in range(g+1))
def A3(a: Nat, b: Nat, c: Nat, i: Nat, a2: Nat, b2: Nat, c2: Nat, i2: Nat) -> Real:
    return sum(0 if rh(b,c,i,j,g,h) == 0 else rh(b,c,i,j,g,h) * sum(rh(b2,c2,i2,j2,g2,h2) * Mo(a,a2,h+h2,(g-h)+(g2-h2),(j-g)+(j2-g2)) for j2 in range(ly(b2)+ly(c2)+1) for g2 in range(j2+1) for h2 in range(g2+1)) for j in range(ly(b)+ly(c)+1) for g in range(j+1) for h in range(g+1))
P4 = 4 * pi / SC
@table(25)
def yn(a: Nat) -> Real:
    return 1 / sqrt(P4 * Mo(a,a,0,0,0))
@table(8,8)
def xo(a: Nat, b: Nat) -> Nat:
    return (a+b) % 2 + 2 * ((a//2+b//2) % 2) + 4 * ((a//4+b//4) % 2)
#: yorth
assert all(0 < Mo(a,a,0,0,0) and all(a == b or Mo(a,b,0,0,0) == 0 for b in range(25)) for a in range(25))
#: angz
assert all(xo(py(a),py(b)) == xo(py(c),py(d)) or all(Ang(i,a,c,b,d) == 0 for i in range(9)) for a in range(25) for b in range(25) for c in range(25) for d in range(25))
# Radial integrals
@table(160)
def gm(n: Nat) -> Real:
    return factorial(n) / (2*kap)**(n+1)
@table(3,12)
def fng(e: Nat, m: Nat) -> Real:
    return -log(2*kap*(e+1)) if m == 0 else ((-(2*kap*(e+1)))**m / factorial(m) - 2*kap*(e+1) * fng(e,m-1)) / m
@table(3,150)
def fp(e: Nat, n: Nat) -> Real:
    return fng(e,11-n) if n < 12 else factorial(n-12) / (2*kap*(e+1))**(n-12+1)
@table(9,72,72,2,72)
def Qc(i: Nat, b: Nat, k: Nat, e: Nat, n: Nat) -> Real:
    return 0 if 72 < b+k+2*i+2 else ((choose(k+1,n) * ((1 - (-1)**(k+1-n)) * gm(b+(k+1-n))) if e == 0 else choose(b,n) * (((-1)**(k+1) - 1) * gm(k+1+(b-n)))) / (k+1) if i == 0 else ((Qc(i-1,b,k,e,n-2) if 2 <= n else 0) + Qc(i-1,b+2,k,e,n) - Qc(i-1,b,k+2,e,n)) / 2)
@table(9,62,62,16)
def JJ(i: Nat, a: Nat, b: Nat, k: Nat) -> Real:
    return sum(Qc(i,b,k,e,n) * fp(e,n+(a+(11-i))) for e in range(2) for n in range(72))
# Orbitals
def pd(l: Nat, j: Nat, n: Nat, k: Nat) -> Real: ...
def sl(s: Nat) -> Nat: ...
def sj(s: Nat) -> Nat: ...
def os(p: Nat) -> Nat: ...
def oa(p: Nat) -> Nat: ...
def pw(l: Nat, j: Nat, n: Nat) -> Real:
    return pd(l,j,n,0) + pd(l,j,n,1) + pd(l,j,n,2)
@table(5,12,28)
def pr(l: Nat, j: Nat, n: Nat) -> Real:
    return pw(l,j,0) * (kap - 25/(l+1)) if n == 1 else (pw(l,j,n) if n < 26 else 0)
@table(5,12,26)
def fr(l: Nat, j: Nat, n: Nat) -> Real:
    return (35 - kap**2/2) * pr(l,j,n) + (kap*(n+2+l) - 25) * pr(l,j,n+1) - (n+2)*(n+3+2*l)/2 * pr(l,j,n+2)
@table(5,12,12)
def G0(l: Nat, i: Nat, j: Nat) -> Real:
    return sum(fr(l,i,n) * gm(n+m+2*l+2) * fr(l,j,m) for n in range(26) for m in range(26))
@table(5,12,12)
def gs(l: Nat, j: Nat, k: Nat) -> Real:
    return (real(1) if k == j else 0) - sum(sum(G0(l,j,m) * gs(l,i,m) for m in range(12)) / sum(gs(l,i,n) * G0(l,n,m) * gs(l,i,m) for n in range(12) for m in range(12)) * gs(l,i,k) for i in range(j))
@table(5,12)
def gn(l: Nat, j: Nat) -> Real:
    return sum(gs(l,j,n) * G0(l,n,m) * gs(l,j,m) for n in range(12) for m in range(12))
#: gpos
assert all(0 < gn(l,j) for l in range(5) for j in range(12))
@table(NS,26)
def fc(s: Nat, n: Nat) -> Real:
    return sum(gs(sl(s),sj(s),k) / sqrt(gn(sl(s),sj(s))) * fr(sl(s),k,n) for k in range(12))
@table(NS,26)
def pc(s: Nat, n: Nat) -> Real:
    return sum(gs(sl(s),sj(s),k) / sqrt(gn(sl(s),sj(s))) * pr(sl(s),k,n) for k in range(12))
#: orb
assert all(oa(p) < 25 and sl(os(p)) == ly(oa(p)) and sj(os(p)) < 12 and (NA <= p or ly(oa(p)) < 3) and all(p == q or oa(p) != oa(q) or sj(os(p)) != sj(os(q)) for q in range(NM)) for p in range(NM))
@table(NM,NM)
def Lm(p: Nat, q: Nat) -> Real:
    return sum(fc(os(p),n) * gm(n+m+2*ly(oa(p))+2) * pc(os(q),m) for n in range(26) for m in range(26)) if oa(p) == oa(q) else 0
def K0(p: Nat, q: Nat) -> Real: ...
def Km(p: Nat, q: Nat) -> Real: ...
def cc(k: Nat, p: Nat) -> Real: ...
@table(NM,NM)
def LK(p: Nat, q: Nat) -> Real:
    return sum(Lm(p,r) * K0(r,q) for r in range(NM))
def dl(p: Nat, q: Nat) -> Real:
    return real(1) if p == q else 0
#: cpos
assert all(0 < cc(0,p) and cc(1,p) < cc(2,p) and cc(1,p)**2 <= (cc(2,p)-cc(1,p)) * (cc(3,p)-cc(1,p)) for p in range(5))
#: lneg
assert psd(5, lambda i, j: -Lm(i,j) - (1/cc(0,i) + 1/real(10)**12 if i == j else 0))
#: kle
assert psd(NM, lambda i, j: sum(K0(p,i) * (2*dl(p,j) - LK(p,j)) for p in range(NM)) - sum(cc(0,p) * ((dl(p,i)-LK(p,i)) * (dl(p,j)-LK(p,j))) for p in range(5)) - Km(i,j))
#: kge
assert psd(NM, lambda i, j: Km(i,j) + sum(cc(1,p) * (dl(p,i) * dl(p,j)) for p in range(5)))
# Explicitly correlated pair functions. Families: 0 u, 1 swapped u, 2 w = (h+35)u, 3 w + lam u, 4 its swap.
def nt(t: Nat) -> Nat: ...
def nu(t: Nat) -> Nat: ...
def nw(t: Nat) -> Nat: ...
def ta(t: Nat, r: Nat) -> Nat: ...
def tb(t: Nat, r: Nat) -> Nat: ...
def xe(t: Nat, m: Nat, i: Nat) -> Nat: ...
def tg(t: Nat, m: Nat, s: Nat) -> Nat: ...
def ud(t: Nat, r: Nat, m: Nat, k: Nat) -> Real: ...
def cp(t: Nat, r: Nat, r2: Nat) -> Real: ...
def lam(t: Nat) -> Real: ...
def eps(t: Nat) -> Real: ...
#: tl
assert all(nu(t) <= nw(t) and eps(t)*eps(t) == 1 and all(ta(t,r) < 25 and tb(t,r) < 25 and ly(ta(t,r)) < 3 and ly(tb(t,r)) < 3 for r in range(nt(t))) and all(1 <= xe(t,m,1) and xe(t,m,0)+xe(t,m,1)+xe(t,m,2) <= 22 and (nu(t) <= m or (1 <= xe(t,m,0) and 1 <= xe(t,m,2))) for m in range(nw(t))) for t in range(NT))
@table(25,5,5,5)
def yc(a: Nat, x: Nat, y: Nat, z: Nat) -> Real:
    return sum(mc(a,m) * same(me(a,m,0),me(a,m,1),me(a,m,2),x,y,z) for m in range(ny(a)))
@table(25,3,5,5,5)
def ydn(a: Nat, i: Nat, x: Nat, y: Nat, z: Nat) -> Real:
    return sum(mc(a,m) * me(a,m,i) * same(me(a,m,0)-(1 if i == 0 else 0),me(a,m,1)-(1 if i == 1 else 0),me(a,m,2)-(1 if i == 2 else 0),x,y,z) for m in range(ny(a)))
@table(25,3,5,5,5)
def yup(a: Nat, i: Nat, x: Nat, y: Nat, z: Nat) -> Real:
    return sum(mc(a,m) * same(me(a,m,0)+(1 if i == 0 else 0),me(a,m,1)+(1 if i == 1 else 0),me(a,m,2)+(1 if i == 2 else 0),x,y,z) for m in range(ny(a)))
def uc(t: Nat, r: Nat, m: Nat) -> Real:
    return ud(t,r,m,0) + ud(t,r,m,1) + ud(t,r,m,2)
@table(NT,6,5,5,5,5,5,5)
def cres(t: Nat, r: Nat, a: Nat, b: Nat, c: Nat, x: Nat, y: Nat, z: Nat) -> Real:
    return sum(ydn(ta(t,r),i,a,b,c) * yup(tb(t,r),i,x,y,z) for i in range(3)) - sum(cp(t,r,s) * yc(ta(t,s),a,b,c) * yc(tb(t,s),x,y,z) for s in range(nt(t)))
@table(NT,6,NW)
def uct(t: Nat, r: Nat, m: Nat) -> Real:
    return uc(t,r,m)
#: coup
assert all(sum(uct(t,r,m) * cres(t,r,a,b,c,x,y,z) for r in range(nt(t))) == 0 for t in range(NT) for m in range(nu(t)) for a in range(5) for b in range(5) for c in range(5) for x in range(5) for y in range(5) for z in range(5))
def st0(s: Nat, l: Real, a: Real, k: Real) -> Real:
    return 35-kap**2/2 if s == 0 else kap*(a+1+l+k/2)-25 if s == 1 else -a*(a+1+2*l+k)/2 if s == 2 else -k*(k+1+2*l+a)/2 if s == 3 else a*k/2 if s == 4 else kap*k/2 if s == 5 else -kap*k/2 if s == 6 else k
def st(t: Nat, r: Nat, m: Nat, s: Nat) -> Real:
    return st0(s,ly(ta(t,r)),real(xe(t,m,0))-1,real(xe(t,m,2))-1) * (sum(uc(t,q,m) * cp(t,q,r) for q in range(nt(t))) if s == 7 else uc(t,r,m))
def da(s: Nat) -> Nat:
    return 1 if s == 1 or s == 6 else 0 if s == 2 or s == 4 else 3 if s == 5 else 2
def db(s: Nat) -> Nat:
    return 2 if s == 4 or s == 6 else 0
def dc(s: Nat) -> Nat:
    return 0 if s < 3 else 2
#: sten
assert all(tg(t,m,s) < nw(t) and ((xe(t,tg(t,m,s),0)+2 == xe(t,m,0)+da(s) and xe(t,tg(t,m,s),1) == xe(t,m,1)+db(s) and xe(t,tg(t,m,s),2)+dc(s) == xe(t,m,2)) or st(t,r,m,s) == 0) for t in range(NT) for r in range(nt(t)) for m in range(nu(t)) for s in range(8))
@table(NT,6,NW)
def wc(t: Nat, r: Nat, n: Nat) -> Real:
    return sum(st(t,r,m,s) if tg(t,m,s) == n else 0 for m in range(nu(t)) for s in range(8))
def nn(f: Nat, t: Nat) -> Nat:
    return nu(t) if f < 2 else nw(t)
def ya(f: Nat, t: Nat, r: Nat) -> Nat:
    return tb(t,r) if f % 3 == 1 else ta(t,r)
def yb(f: Nat, t: Nat, r: Nat) -> Nat:
    return ta(t,r) if f % 3 == 1 else tb(t,r)
def ea(f: Nat, t: Nat, m: Nat) -> Nat:
    return xe(t,m,1) if f % 3 == 1 else xe(t,m,0)
def eb(f: Nat, t: Nat, m: Nat) -> Nat:
    return xe(t,m,0) if f % 3 == 1 else xe(t,m,1)
@table(5,NT,6,NW)
def co(f: Nat, t: Nat, r: Nat, m: Nat) -> Real:
    return uc(t,r,m) if f < 2 else wc(t,r,m) if f == 2 else wc(t,r,m) + lam(t) * (uc(t,r,m) if m < nu(t) else 0)
def Gr(f: Nat, g: Nat, w: Nat, t: Nat, u: Nat) -> Real:
    return sum(P4**2 * sum(0 if Ang(i,ya(f,t,r),ya(g,u,s),yb(f,t,r),yb(g,u,s)) == 0 else Ang(i,ya(f,t,r),ya(g,u,s),yb(f,t,r),yb(g,u,s)) * sum(co(f,t,r,m) * sum(co(g,u,s,n) * JJ(i,ea(f,t,m)+ea(g,u,n)+(ly(ya(f,t,r))+ly(ya(g,u,s))),eb(f,t,m)+eb(g,u,n)-1+(ly(yb(f,t,r))+ly(yb(g,u,s))-i),xe(t,m,2)+xe(u,n,2)+w-1) for n in range(nn(g,u))) for m in range(nn(f,t))) for i in range(ly(yb(f,t,r))+ly(yb(g,u,s))+1)) for r in range(nt(t)) for s in range(nt(u)))
@table(NT,NT)
def Gwu(t: Nat, u: Nat) -> Real:
    return Gr(2,0,0,t,u)
@table(NT,NT)
def Guu(t: Nat, u: Nat) -> Real:
    return Gr(0,0,0,t,u)
@table(NT,NT)
def Crr(t: Nat, u: Nat) -> Real:
    return (0 if 1+eps(t)*eps(u) == 0 else (1+eps(t)*eps(u)) * Gr(3,3,1,t,u)) + (0 if eps(t)+eps(u) == 0 else (eps(t)+eps(u)) * Gr(3,4,1,t,u))
@table(2,NT,6,7,32,32)
def HJ(w: Nat, t: Nat, r: Nat, i: Nat, a: Nat, b: Nat) -> Real:
    return sum(co(3*w,t,r,m) * JJ(i,ea(3*w,t,m)+1+a,eb(3*w,t,m)+b,xe(t,m,2)+w) for m in range(nn(3*w,t))) if r < nt(t) else 0
@table(2,NT,NM,NM)
def Ov(w: Nat, t: Nat, p: Nat, q: Nat) -> Real:
    return yn(oa(p)) * yn(oa(q)) * sum(P4**2 * sum(0 if Ang(i,ya(3*w,t,r),oa(p),yb(3*w,t,r),oa(q)) == 0 else Ang(i,ya(3*w,t,r),oa(p),yb(3*w,t,r),oa(q)) * sum(fc(os(p),a) * sum(fc(os(q),b) * HJ(w,t,r,i,a+(ly(ya(3*w,t,r))+ly(oa(p))),b+(ly(yb(3*w,t,r))+ly(oa(q))-i)) for b in range(26)) for a in range(26)) for i in range(ly(yb(3*w,t,r))+ly(oa(q))+1)) for r in range(nt(t)))
@table(7,5,24,8,2,58)
def PQ(s: Nat, i: Nat, b: Nat, k: Nat, e: Nat, n: Nat) -> Real:
    return sum(fc(s,j) * Qc(i,b+j,k,e,n) for j in range(26))
@table(3,NT,6,7,5,2,58)
def rad(f: Nat, t: Nat, r: Nat, s: Nat, i: Nat, e: Nat, n: Nat) -> Real:
    return sum(co(f,t,r,m) * (PQ(s,i,eb(f,t,m)+(ly(yb(f,t,r))+sl(s)-i),xe(t,m,2),e,n-ea(f,t,m)) if ea(f,t,m) <= n else 0) for m in range(nn(f,t))) if r < nt(t) and i < ly(yb(f,t,r))+sl(s)+1 else 0
@table(3,NT,6,7,5,2,66)
def RF(f: Nat, t: Nat, r: Nat, s: Nat, i: Nat, e2: Nat, n2: Nat) -> Real:
    return sum(rad(f,t,r,s,i,e,n) * fp(e+e2,n+(n2+(ly(ya(f,t,r))+5-i))) for e in range(2) for n in range(58))
def Ch1(f: Nat, g: Nat, t: Nat, p: Nat, u: Nat, q: Nat, r: Nat, i: Nat, s: Nat, j: Nat) -> Real:
    a = A3(ya(f,t,r),yb(f,t,r),oa(p),i,ya(g,u,s),yb(g,u,s),oa(q),j)
    return 0 if a == 0 else a * sum(rad(f,t,r,os(p),i,e,n) * RF(g,u,s,os(q),j,e,n+(ly(ya(f,t,r))+5-i)) for e in range(2) for n in range(58))
def Ch(f: Nat, g: Nat, t: Nat, p: Nat, u: Nat, q: Nat) -> Real:
    return yn(oa(p)) * yn(oa(q)) * P4**3 * sum(Ch1(f,g,t,p,u,q,r,i,s,j) for r in range(nt(t)) for i in range(ly(yb(f,t,r))+ly(oa(p))+1) for s in range(nt(u)) for j in range(ly(yb(g,u,s))+ly(oa(q))+1))
@table(2,NA,NT,NT)
def Cd(f: Nat, p: Nat, t: Nat, u: Nat) -> Real:
    return Ch(f,f,t,p,u,p)
def KU(p: Nat, q: Nat, t: Nat, u: Nat) -> Real:
    return sum(Ov(0,t,a,p) * Km(a,b) * Ov(0,u,b,q) for a in range(NM) for b in range(NM))
@table(NA,NA,NT,NT)
def Rm(p: Nat, q: Nat, t: Nat, u: Nat) -> Real:
    return Ch(2,0,t,p,u,q) - KU(p,q,t,u)
def Rd(p: Nat, t: Nat, u: Nat) -> Real:
    return Rm(p,p,t,u) + rp(1) * dl(t,u)
#: rpsd
assert all(psd(NT+NT, lambda i, j: (Rd(p,i,j) if j < NT else -Rm(p,q,i,j-NT)) if i < NT else (-Rm(q,p,i-NT,j) if j < NT else Rd(q,i-NT,j-NT))) for p in range(NA) for q in range(NA))
# The matrix of r12 and its inverse, in parity blocks
def bn(b: Nat) -> Nat: ...
def bp(b: Nat, k: Nat) -> Nat: ...
def bq(b: Nat, k: Nat) -> Nat: ...
def bi(p: Nat, q: Nat) -> Nat: ...
def po(p: Nat) -> Nat:
    return py(oa(p))
@table(NM,NM)
def pb(p: Nat, q: Nat) -> Nat:
    return xo(po(p),po(q))
#: blk1
assert all(bi(p,q) < bn(pb(p,q)) and bp(pb(p,q),bi(p,q)) == p and bq(pb(p,q),bi(p,q)) == q and (po(p) == po(q) or Km(p,q) == 0) for p in range(NM) for q in range(NM))
#: blk2
assert all(bp(b,k) < NM and bq(b,k) < NM and pb(bp(b,k),bq(b,k)) == b and bi(bp(b,k),bq(b,k)) == k for b in range(8) for k in range(bn(b)))
@table(9,NS,NS,61)
def JD(i: Nat, s: Nat, t: Nat, a: Nat) -> Real:
    return sum(fc(s,m) * sum(fc(t,n) * JJ(i,a,m+n+1+(sl(s)+sl(t)-i),2) for n in range(26)) for m in range(26))
@table(9,NS,NS,NS,34)
def JE(i: Nat, s: Nat, t: Nat, v: Nat, a: Nat) -> Real:
    return sum(fc(v,n) * JD(i,s,t,a+n+2) for n in range(26))
@table(9,NS,NS,NS,NS)
def RD(i: Nat, u: Nat, v: Nat, s: Nat, t: Nat) -> Real:
    return sum(fc(u,m) * JE(i,s,t,v,m+(sl(u)+sl(v))) for m in range(26))
def rf(p: Nat, q: Nat, r: Nat, s: Nat) -> Real:
    return yn(oa(p)) * yn(oa(q)) * (yn(oa(r)) * yn(oa(s))) * (P4**2 * sum(Ang(i,oa(p),oa(r),oa(q),oa(s)) * RD(i,os(p),os(r),os(q),os(s)) for i in range(ly(oa(q))+ly(oa(s))+1)))
@table(8,NB,NB)
def rb(b: Nat, i: Nat, j: Nat) -> Real:
    return rf(bp(b,i),bq(b,i),bp(b,j),bq(b,j))
def XA(k: Nat, a: Nat, b: Nat, c: Nat, d: Nat) -> Real: ...
def XR(k: Nat, a: Nat, b: Nat, c: Nat, d: Nat) -> Real: ...
def X2f(p: Nat, q: Nat, r: Nat, s: Nat) -> Real:
    return sum(XA(k,oa(p),oa(q),oa(r),oa(s)) * XR(k,os(p),os(q),os(r),os(s)) for k in range(9))
def X1f(p: Nat, q: Nat, r: Nat, s: Nat) -> Real:
    return X2f(p,q,r,s) if p <= q else X2f(q,p,s,r)
@table(8,NB,NB)
def X0(b: Nat, i: Nat, j: Nat) -> Real:
    return 0 if bn(b) <= max(i,j) else X1f(bp(b,i),bq(b,i),bp(b,j),bq(b,j)) if min(bp(b,i),bq(b,i)) <= min(bp(b,j),bq(b,j)) else X1f(bp(b,j),bq(b,j),bp(b,i),bq(b,i))
@table(8,NB,NB)
def XT(b: Nat, j: Nat, k: Nat) -> Real:
    return X0(b,k,j)
#: xinv
assert 0 < rp(2) and all(show(rp(2) * sum(X0(b,i,j)**2 for i in range(bn(b)) for j in range(bn(b))) + sum((dl(i,j) - sum(rb(b,i,k) * XT(b,j,k) for k in range(bn(b))))**2 for i in range(bn(b)) for j in range(bn(b))) / rp(2)) <= 2 * rp(3) for b in range(8))
def Xb(b: Nat, i: Nat, j: Nat) -> Real:
    return X0(b,i,j) - rp(3) * dl(i,j)
def XF(p: Nat, q: Nat, r: Nat, s: Nat) -> Real:
    return Xb(pb(p,q),bi(p,q),bi(r,s)) if pb(p,q) == pb(r,s) else 0
def dd(p: Nat, q: Nat) -> Real: ...
def dm(p: Nat, q: Nat) -> Real:
    return dd(p,q) if p < 5 and q < 5 else 0
#: xge
assert all(psd(bn(b), lambda i, j: Xb(b,i,j) - dm(bp(b,i),bq(b,i)) * dl(i,j)) for b in range(8))
# Sectors with an electron outside the orbital space
def wd(f: Nat, l: Nat) -> Real: ...
def lb(p: Nat) -> Nat:
    return p if p < 5 else 5 if p < NA else 6 if p < NM else 7
def wl(f: Nat, l: Nat) -> Real:
    return wd(f,l) if l < 6 else 0
def ith(f: Nat, a: Nat, b: Nat) -> Real:
    return wd(f,6) + (wl(f,a) + wl(f,b))
def c0(a: Nat, b: Nat, c: Nat) -> Nat:
    return min(2, (1 if a == 0 else 0) + (1 if b == 0 else 0) + (1 if c == 0 else 0))
#: thpos
assert all(0 < ith(f,a,7) for f in range(3) for a in range(8))
def sp(p: Nat, q: Nat, a: Nat, b: Nat, c: Nat) -> Real:
    return dm(p,q)/2 - (1/ith(c0(a,b,c),p,q) if a < 6 and b < 6 and c < 6 else 0)
def so(p: Nat, a: Nat, b: Nat, c: Nat, d: Nat) -> Real:
    return sp(p,a,b,c,d) + sp(p,b,a,c,d) + sp(p,c,a,b,d) + sp(p,d,a,b,c) - (cc(2,p) if p < 5 else 0)
#: slack
assert all(not ((a == 7 or b == 7 or c == 7 or d == 7 or e == 7) and (a != b or 5 <= a) and (a != c or 5 <= a) and (b != c or 5 <= b) and (d != e or 5 <= d)) or 0 <= e0 + (so(a,b,c,d,e) + so(b,a,c,d,e) + so(c,a,b,d,e) + so(d,a,b,c,e) + so(e,a,b,c,d)) for a in range(8) for b in range(8) for c in range(8) for d in range(8) for e in range(8))
# The effective two-body operator
def Zd(f: Nat, t: Nat, p: Nat, q: Nat) -> Real: ...
def tk(t: Nat) -> Nat: ...
@table(NT,NM,NM)
def l1(t: Nat, p: Nat, q: Nat) -> Real:
    return sum((Km(p,r) + Km(r,p)) * Ov(0,t,r,q) for r in range(NM)) + 2 * lam(t) * Ov(0,t,p,q)
@table(NT,NT)
def M0(t: Nat, u: Nat) -> Real:
    return Gwu(t,u) - sum(KU(q,q,t,u) + sum(cc(3,p) * (Ov(0,t,p,q) * Ov(0,u,p,q)) for p in range(5)) for q in range(NM)) + 3 * sum(Rd(q,t,u) for q in range(NA)) + sum(cc(3,p) * Cd(1,p,t,u) for p in range(5))
@table(3,NT,NT)
def MQ(f: Nat, t: Nat, u: Nat) -> Real:
    return wd(f,6) * Guu(t,u) + sum(wl(f,lb(p)) * (Cd(1,p,t,u) + Cd(0,p,t,u)) for p in range(NA)) - sum(ith(f,lb(p),lb(q)) * (Ov(0,t,p,q) * Ov(0,u,p,q)) for p in range(NM) for q in range(NM))
def M1(f: Nat, t: Nat, u: Nat) -> Real:
    return M0(t,u) + lam(t) * MQ(f,t,u) * lam(u)
@table(NT,NM,NM)
def sv(t: Nat, p: Nat, q: Nat) -> Real:
    return Ov(1,t,p,q) + eps(t) * Ov(1,t,q,p)
@table(NT,NM,NM)
def xs(t: Nat, p: Nat, q: Nat) -> Real:
    return sum(0 if pb(r,s) != pb(p,q) else (XF(p,q,r,s) + XF(r,s,p,q)) * sv(t,r,s) for r in range(NM) for s in range(NM))
@table(3,NT,NT)
def Mt(f: Nat, t: Nat, u: Nat) -> Real:
    return M1(f,t,u) + eps(t) * M1(f,t,u) * eps(u) + Crr(t,u) - sum(1/2 * (xs(t,p,q) * sv(u,p,q)) for p in range(NM) for q in range(NM))
@table(3,NT,NM,NM)
def lq(f: Nat, t: Nat, p: Nat, q: Nat) -> Real:
    return xs(t,p,q) - l1(t,p,q) - eps(t) * l1(t,q,p) - sum(Mt(f,t,u) * Zd(f,u,p,q) for u in range(NT))
#: zsym
assert all(Zd(f,t,q,p) == eps(t) * Zd(f,t,p,q) and (pb(p,q) == tk(t) or (Zd(f,t,p,q) == 0 and lq(f,t,p,q) == 0)) for f in range(3) for t in range(NT) for p in range(NM) for q in range(NM))
def H1(f: Nat, p: Nat, q: Nat, r: Nat, s: Nat) -> Real:
    return XF(p,q,r,s) + (sum(Zd(f,t,p,q) * lq(f,t,r,s) for t in range(NT)) if f < 3 else 0) + (Km(p,r)/2 if q == s else 0)
@table(4,8,NB,NB)
def H2(f: Nat, b: Nat, i: Nat, j: Nat) -> Real:
    return (H1(f,bp(b,i),bq(b,i),bp(b,j),bq(b,j)) + H1(f,bq(b,i),bp(b,i),bq(b,j),bp(b,j))) / 2
def Dd(p: Nat, q: Nat) -> Real: ...
@table(NM,NM)
def Dg(p: Nat, q: Nat) -> Real:
    return Dd(p,q) + Dd(q,p)
@table(4,8,NB,NB)
def Nb(f: Nat, b: Nat, i: Nat, j: Nat) -> Real:
    return (H2(f,b,i,j) + H2(f,b,j,i)) / 2 - Dg(bp(b,i),bq(b,i)) * dl(i,j)
#: npsd
assert all(psd(bn(b), lambda i, j: Nb(f,b,i,j)) for f in range(4) for b in range(8))
# The five-electron matrix inequality
def sid(y: Nat, a: Nat, b: Nat, c: Nat) -> Nat: ...
def cn(j: Nat) -> Nat: ...
def sb(j: Nat) -> Nat: ...
def ei(j: Nat) -> Nat: ...
def ev(j: Nat) -> Real: ...
def md(g: Nat, k: Nat, i: Nat) -> Nat: ...
def mi(q: Nat, r: Nat, t: Nat) -> Nat: ...
@table(sz(6))
def stt(j: Nat) -> Nat:
    return sb(j // 24) + sum(cn(j // 24 * 24 + i) for i in range(j % 24))

def cls(a: Nat, b: Nat, c: Nat) -> Nat:
    return c0(a,b,c) if a < NA and b < NA and c < NA else 3
def p3(a: Nat, b: Nat, c: Nat) -> Nat:
    return xo(pb(a,b),po(c))
def lid(y: Nat, a: Nat, b: Nat, c: Nat, g: Nat, k: Nat) -> Nat:
    return sid(y,a,b,c) * 24 + g * 3 + k
def Tl(f: Nat, g: Nat, j: Nat, i: Nat) -> Real:
    o = stt(j)
    n = bn(g) - 1
    return sum(ev(o+e) * Nb(f,g,i,min(ei(o+e),n)) for e in range(cn(j)))
#: bpos
assert all(0 < bn(b) for b in range(8))
def Tv(k: Nat, y: Nat, p: Nat, q: Nat, a: Nat, b: Nat, c: Nat) -> Real:
    return Tl(cls(a,b,c),pb(p,q),lid(y,a,b,c,pb(p,q),k),bi(p,q))
def Tn(k: Nat, y: Nat, p: Nat, q: Nat, a: Nat, b: Nat, c: Nat) -> Nat:
    return cn(lid(y,a,b,c,pb(p,q),k))
def rho(k: Nat, p: Nat, q: Nat, r: Nat, s: Nat, t: Nat) -> Real:
    return (Tv(k,0,p,q,r,s,t) - Tv(k,0,q,p,r,s,t) - Tv(k,0,p,r,q,s,t) + Tv(k,0,r,p,q,s,t) + Tv(k,0,q,r,p,s,t) - Tv(k,0,r,q,p,s,t) + Tv(k,2,s,t,p,q,r) - Tv(k,2,t,s,p,q,r)) / 2 + Tv(k,1,p,s,q,r,t) - Tv(k,1,q,s,p,r,t) + Tv(k,1,r,s,p,q,t) - Tv(k,1,p,t,q,r,s) + Tv(k,1,q,t,p,r,s) - Tv(k,1,r,t,p,q,s)
def rn(k: Nat, p: Nat, q: Nat, r: Nat, s: Nat, t: Nat) -> Nat:
    return Tn(k,0,p,q,r,s,t) + Tn(k,0,p,r,q,s,t) + Tn(k,0,q,r,p,s,t) + Tn(k,2,s,t,p,q,r) + Tn(k,1,p,s,q,r,t) + Tn(k,1,q,s,p,r,t) + Tn(k,1,r,s,p,q,t) + Tn(k,1,p,t,q,r,s) + Tn(k,1,q,t,p,r,s) + Tn(k,1,r,t,p,q,s)
@table(NM,NM,NM)
def D3(p: Nat, q: Nat, r: Nat) -> Real:
    return e0 + Dg(p,q) + Dg(p,r) + Dg(q,r)
def D5(p: Nat, q: Nat, r: Nat, s: Nat, t: Nat) -> Real:
    return D3(p,q,r) + (Dg(p,s) + Dg(q,s) + Dg(r,s) + Dg(p,t) + Dg(q,t) + Dg(r,t) + Dg(s,t))
def ism(p: Nat, r: Nat, s: Nat, t: Nat) -> Nat:
    return 1 if p == 0 and s == 0 and r < 5 and t < 5 else 0
#: dets
assert all((p == 0 and s == 0 and mi(q,r,t) < 3 and md(xo(pb(s,t),p3(p,q,r)),mi(q,r,t),0) == q and md(xo(pb(s,t),p3(p,q,r)),mi(q,r,t),1) == r and md(xo(pb(s,t),p3(p,q,r)),mi(q,r,t),2) == t) if ism(p,r,s,t) == 1 else 0 < D5(p,q,r,s,t) for r in range(NM) for q in range(r) for p in range(q) for t in range(NM) for s in range(t))
def tm(k: Nat, l: Nat, p: Nat, q: Nat, r: Nat, s: Nat, t: Nat) -> Real:
    return D5(p,q,r,s,t) * (dl(mi(q,r,t),k) * dl(mi(q,r,t),l)) + rho(k,p,q,r,s,t) * dl(mi(q,r,t),l) + dl(mi(q,r,t),k) * rho(l,p,q,r,s,t) if ism(p,r,s,t) == 1 else 0 if rn(k,p,q,r,s,t) == 0 or rn(l,p,q,r,s,t) == 0 else -(rho(k,p,q,r,s,t)**2 if k == l else rho(k,p,q,r,s,t) * rho(l,p,q,r,s,t)) / D5(p,q,r,s,t)
@table(8,3,3,NM)
def Sd(g: Nat, k: Nat, l: Nat, r: Nat) -> Real:
    return sum(sum(tm(k,l,p,q,r,bp(b,i),bq(b,i)) if bp(b,i) < bq(b,i) else 0 for i in range(bn(b))) if xo(b,p3(p,q,r)) == g else 0 for q in range(r) for p in range(q) for b in range(8)) if l <= k else 0
def Cs(y: Nat, a: Nat, b: Nat, c: Nat, g: Nat, k: Nat, l: Nat) -> Real:
    return sum(sum(ev(stt(lid(y,a,b,c,h,k))+e) * Tl(cls(a,b,c),h,lid(y,a,b,c,h,l),min(ei(stt(lid(y,a,b,c,h,k))+e),bn(h)-1)) for e in range(cn(lid(y,a,b,c,h,k)))) if xo(h,p3(a,b,c)) == g else 0 for h in range(8))
@table(8,3,3)
def Sm(g: Nat, k: Nat, l: Nat) -> Real:
    return sum(Sd(g,max(k,l),min(k,l),r) for r in range(NM)) - sum((1/2 * Cs(0,a,b,c,g,k,l) if b < c else 0) + (Cs(1,a,b,c,g,k,l) if a < b else 0) + (1/2 * Cs(2,a,b,c,g,k,l) if a < b and b < c else 0) for a in range(NM) for b in range(NM) for c in range(NM))
#: info
assert all(0 <= 1 + abs(show(Sm(2*g+h,k,l))) for g in range(4) for h in range(2) for k in range(3) for l in range(3))
#: final
assert all(psd(3, lambda k, l: Sm(g,k,l)) for g in range(8))
# Upper bound: correlated Gaussians
NG = sz(8)
def gA(i: Nat, r: Nat, s: Nat) -> Real: ...
def gv(i: Nat, r: Nat) -> Real: ...
def gc(i: Nat) -> Real: ...
def swp(a: Nat, b: Nat, r: Nat) -> Nat:
    return b if r == a else a if r == b else r
def pm(p: Nat, r: Nat) -> Nat:
    return swp(2,p%3,swp(1,p//3%2,swp(4,3+p//6,r)))
def sgp(p: Nat) -> Nat:
    return ((0 if p%3 == 2 else 1) + p//3 + p//6) % 2
@table(NG,5,5)
def GA(i: Nat, r: Nat, s: Nat) -> Real:
    return gA(i,min(r,s),max(r,s))
@table(12,5)
def pt(p: Nat, r: Nat) -> Nat:
    return pm(p,r)
@table(NG,5,5)
def G2(i: Nat, r: Nat, s: Nat) -> Real:
    return sum(GA(i,k,r) * GA(i,k,s) for k in range(5))
@table(NG,5)
def Gv(i: Nat, r: Nat) -> Real:
    return sum(GA(i,k,r) * gv(i,k) for k in range(5))
eu = -803.0317451
@table(NG)
def Gt(i: Nat) -> Real:
    return sum(GA(i,k,k) for k in range(5)) - eu/3
cq = 2 / (3*sqrt(pi))
#: gpd
assert all(psd(5, lambda r, s: GA(i,r,s) - 1/100 * dl(r,s)) for i in range(NG))
def cou(s: Real, g: Real, a: Real, b: Real) -> Real:
    return (s*g - a*b) / (g*sqrt(g))
def el2(i: Nat, j: Nat, p: Nat, dt: Real, c00: Real, c10: Real, c11: Real, c20: Real, c21: Real, c22: Real, c30: Real, c31: Real, c32: Real, c33: Real, c40: Real, c41: Real, c42: Real, c43: Real, c44: Real) -> Real:
    a0 = c00*gv(i,0) + c10*gv(i,1) + c20*gv(i,2) + c30*gv(i,3) + c40*gv(i,4)
    b0 = c00*gv(j,pt(p,0)) + c10*gv(j,pt(p,1)) + c20*gv(j,pt(p,2)) + c30*gv(j,pt(p,3)) + c40*gv(j,pt(p,4))
    a1 = c10*gv(i,0) + c11*gv(i,1) + c21*gv(i,2) + c31*gv(i,3) + c41*gv(i,4)
    b1 = c10*gv(j,pt(p,0)) + c11*gv(j,pt(p,1)) + c21*gv(j,pt(p,2)) + c31*gv(j,pt(p,3)) + c41*gv(j,pt(p,4))
    a2 = c20*gv(i,0) + c21*gv(i,1) + c22*gv(i,2) + c32*gv(i,3) + c42*gv(i,4)
    b2 = c20*gv(j,pt(p,0)) + c21*gv(j,pt(p,1)) + c22*gv(j,pt(p,2)) + c32*gv(j,pt(p,3)) + c42*gv(j,pt(p,4))
    a3 = c30*gv(i,0) + c31*gv(i,1) + c32*gv(i,2) + c33*gv(i,3) + c43*gv(i,4)
    b3 = c30*gv(j,pt(p,0)) + c31*gv(j,pt(p,1)) + c32*gv(j,pt(p,2)) + c33*gv(j,pt(p,3)) + c43*gv(j,pt(p,4))
    a4 = c40*gv(i,0) + c41*gv(i,1) + c42*gv(i,2) + c43*gv(i,3) + c44*gv(i,4)
    b4 = c40*gv(j,pt(p,0)) + c41*gv(j,pt(p,1)) + c42*gv(j,pt(p,2)) + c43*gv(j,pt(p,3)) + c44*gv(j,pt(p,4))
    s = 3*(gv(i,0)*b0 + gv(i,1)*b1 + gv(i,2)*b2 + gv(i,3)*b3 + gv(i,4)*b4)
    return (2*((Gv(i,0) - (G2(i,0,0)*a0 + G2(i,0,1)*a1 + G2(i,0,2)*a2 + G2(i,0,3)*a3 + G2(i,0,4)*a4))*b0 + (Gv(i,1) - (G2(i,1,0)*a0 + G2(i,1,1)*a1 + G2(i,1,2)*a2 + G2(i,1,3)*a3 + G2(i,1,4)*a4))*b1 + (Gv(i,2) - (G2(i,2,0)*a0 + G2(i,2,1)*a1 + G2(i,2,2)*a2 + G2(i,2,3)*a3 + G2(i,2,4)*a4))*b2 + (Gv(i,3) - (G2(i,3,0)*a0 + G2(i,3,1)*a1 + G2(i,3,2)*a2 + G2(i,3,3)*a3 + G2(i,3,4)*a4))*b3 + (Gv(i,4) - (G2(i,4,0)*a0 + G2(i,4,1)*a1 + G2(i,4,2)*a2 + G2(i,4,3)*a3 + G2(i,4,4)*a4))*b4) + s*(Gt(i) - (G2(i,0,0)*c00 + G2(i,1,1)*c11 + G2(i,2,2)*c22 + G2(i,3,3)*c33 + G2(i,4,4)*c44) - 2*(G2(i,1,0)*c10 + G2(i,2,0)*c20 + G2(i,2,1)*c21 + G2(i,3,0)*c30 + G2(i,3,1)*c31 + G2(i,3,2)*c32 + G2(i,4,0)*c40 + G2(i,4,1)*c41 + G2(i,4,2)*c42 + G2(i,4,3)*c43)) + cq*(cou(s,c11+c00-c10-c10,a1-a0,b1-b0) + cou(s,c22+c00-c20-c20,a2-a0,b2-b0) + cou(s,c22+c11-c21-c21,a2-a1,b2-b1) + cou(s,c33+c00-c30-c30,a3-a0,b3-b0) + cou(s,c33+c11-c31-c31,a3-a1,b3-b1) + cou(s,c33+c22-c32-c32,a3-a2,b3-b2) + cou(s,c44+c00-c40-c40,a4-a0,b4-b0) + cou(s,c44+c11-c41-c41,a4-a1,b4-b1) + cou(s,c44+c22-c42-c42,a4-a2,b4-b2) + cou(s,c44+c33-c43-c43,a4-a3,b4-b3) - 25*(cou(s,c00,a0,b0) + cou(s,c11,a1,b1) + cou(s,c22,a2,b2) + cou(s,c33,a3,b3) + cou(s,c44,a4,b4)))) / (dt*sqrt(dt))
def el1(i: Nat, j: Nat, p: Nat, b00: Real, b10: Real, b11: Real, b20: Real, b21: Real, b22: Real, b30: Real, b31: Real, b32: Real, b33: Real, b40: Real, b41: Real, b42: Real, b43: Real, b44: Real) -> Real:
    d0 = b00
    r0 = 1/d0
    u10 = b10
    w10 = u10*r0
    d1 = b11 - u10*w10
    r1 = 1/d1
    u20 = b20
    w20 = u20*r0
    u21 = b21 - u20*w10
    w21 = u21*r1
    d2 = b22 - u20*w20 - u21*w21
    r2 = 1/d2
    u30 = b30
    w30 = u30*r0
    u31 = b31 - u30*w10
    w31 = u31*r1
    u32 = b32 - u30*w20 - u31*w21
    w32 = u32*r2
    d3 = b33 - u30*w30 - u31*w31 - u32*w32
    r3 = 1/d3
    u40 = b40
    w40 = u40*r0
    u41 = b41 - u40*w10
    w41 = u41*r1
    u42 = b42 - u40*w20 - u41*w21
    w42 = u42*r2
    u43 = b43 - u40*w30 - u41*w31 - u42*w32
    w43 = u43*r3
    d4 = b44 - u40*w40 - u41*w41 - u42*w42 - u43*w43
    r4 = 1/d4
    c44 = r4
    c43 = -(c44*w43)
    c33 = r3 - c43*w43
    c42 = -(c43*w32 + c44*w42)
    c32 = -(c33*w32 + c43*w42)
    c22 = r2 - c32*w32 - c42*w42
    c41 = -(c42*w21 + c43*w31 + c44*w41)
    c31 = -(c32*w21 + c33*w31 + c43*w41)
    c21 = -(c22*w21 + c32*w31 + c42*w41)
    c11 = r1 - c21*w21 - c31*w31 - c41*w41
    c40 = -(c41*w10 + c42*w20 + c43*w30 + c44*w40)
    c30 = -(c31*w10 + c32*w20 + c33*w30 + c43*w40)
    c20 = -(c21*w10 + c22*w20 + c32*w30 + c42*w40)
    c10 = -(c11*w10 + c21*w20 + c31*w30 + c41*w40)
    c00 = r0 - c10*w10 - c20*w20 - c30*w30 - c40*w40
    return el2(i,j,p,d0*d1*d2*d3*d4,c00,c10,c11,c20,c21,c22,c30,c31,c32,c33,c40,c41,c42,c43,c44)
def el(i: Nat, j: Nat, p: Nat) -> Real:
    return el1(i,j,p,GA(i,0,0)+GA(j,pt(p,0),pt(p,0)),GA(i,1,0)+GA(j,pt(p,1),pt(p,0)),GA(i,1,1)+GA(j,pt(p,1),pt(p,1)),GA(i,2,0)+GA(j,pt(p,2),pt(p,0)),GA(i,2,1)+GA(j,pt(p,2),pt(p,1)),GA(i,2,2)+GA(j,pt(p,2),pt(p,2)),GA(i,3,0)+GA(j,pt(p,3),pt(p,0)),GA(i,3,1)+GA(j,pt(p,3),pt(p,1)),GA(i,3,2)+GA(j,pt(p,3),pt(p,2)),GA(i,3,3)+GA(j,pt(p,3),pt(p,3)),GA(i,4,0)+GA(j,pt(p,4),pt(p,0)),GA(i,4,1)+GA(j,pt(p,4),pt(p,1)),GA(i,4,2)+GA(j,pt(p,4),pt(p,2)),GA(i,4,3)+GA(j,pt(p,4),pt(p,3)),GA(i,4,4)+GA(j,pt(p,4),pt(p,4)))
def Ge(i: Nat, j: Nat) -> Real:
    return sum(el(i,j,p) if sgp(p) == 0 else -el(i,j,p) for p in range(12))
@table(NG)
def Gw(i: Nat) -> Real:
    return gc(i) * (gc(i) * Ge(i,i) + 2 * sum(gc(j) * Ge(i,j) for j in range(i)))
#: upper
assert show(sum(Gw(i) for i in range(NG))) < 0
```

The certificate's arrays, by value or by size: ly = [0, 1, 1, 1, 2, 2, 2, 2, 2, 3, 3, 3, 3, 3, 3, 3, 4, 4, 4, 4, 4, 4, 4, 4, 4]; ny = [1, 1, 1, 1, 3, 1, 1, 2, 1, 3, 3, 3, 2, 1, 2, 2, 6, 3, 3, 4, 3, 2, 2, 3, 2]; py = [0, 1, 2, 4, 0, 5, 6, 0, 3, 4, 1, 2, 4, 7, 1, 2, 0, 5, 6, 0, 3, 5, 6, 0, 3]; os: 79; oa: 79; sl = [0, 0, 1, 0, 0, 1, 2, 0, 0, 0, 0, 0, 1, 1, 1, 1, 1, 1, 2, 2, 2, 2, 3, 3, 3]; sj = [0, 1, 0, 2, 3, 1, 0, 4, 5, 6, 7, 8, 2, 3, 4, 5, 6, 7, 1, 2, 3, 4, 0, 1, 2]; mc: 25 × 6; me: 25 × 6 × 3; Hi: 9 × 9 × 9; pd: 5 × 12 × 26 × 3; K0: 79 × 79; Km: 79 × 79; cc: 4 × 5; dd: 6 × 6; wd: 3 × 7; nt = [1, 1, 1, 1, 1, 1, 2, 2, 2, 2, 2, 2, 2, 2, 2, 2, 2, 2, 2, 2, 2, 4, 4, 4, 4, 5]; nu: 26; nw: 26; tk = [0, 0, 0, 0, 0, 0, 1, 1, 2, 2, 4, 4, 1, 1, 2, 2, 4, 4, 3, 5, 6, 3, 0, 6, 5, 0]; ta: 26 × 6; tb: 26 × 6; xe: 26 × 426 × 3; tg: 26 × 426 × 8; ud: 26 × 6 × 426 × 3; cp: 26 × 6 × 6; lam: 26; eps: 26; Zd: 3 × 26 × 79 × 79; bn = [1033, 842, 842, 716, 842, 716, 716, 534]; bp: 8 × 1033; bq: 8 × 1033; bi: 79 × 79; XA: 9 × 16 × 16 × 16 × 16; XR: 9 × 25 × 25 × 25 × 25; Dd: 79 × 79; md: 8 × 3 × 3; mi: 5 × 5 × 5; sid: 3 × 79 × 79 × 79; cn: 2232480; sb: 93020; ei: 1753696; ev: 1753696; gA: 2050 × 5 × 5; gv: 2050 × 5; gc: 2050; sz = [79, 15, 26, 25, 1033, 426, 2232480, 1753696, 2050]; rp = [20.0, 1e-11, 3e-14, 2e-07].

The calls to `show` printed:

```text
[3.975754888838045734919861e-10 +/- 9.59e-9]
[4.988796591520806983338774e-10 +/- 1.46e-10]
[4.978312760249600273793735e-10 +/- 1.46e-10]
[4.990341309317790072334507e-10 +/- 1.46e-10]
[3.968771245731806669518994e-10 +/- 9.46e-9]
[6.463913133788223914554342e-10 +/- 1.68e-8]
[3.963204617997611624041910e-10 +/- 9.46e-9]
[2.828924758672256809623287e-10 +/- 7.44e-11]
[2.823470565092425053294697 +/- 1.12e-25]
[0.2479271664677865229182776 +/- 3.88e-27]
[0.2480108743151289152697666 +/- 3.01e-26]
[0.2479271664677865229182776 +/- 3.88e-27]
[2.823470565092417882003877 +/- 1.89e-25]
[0.2480712362689292679527965 +/- 3.06e-26]
[0.2480108743151289152697666 +/- 3.01e-26]
[0.2480712362689292679527965 +/- 3.06e-26]
[2.824141420670521503294942 +/- 1.79e-25]
[0.1732131909375033760109922 +/- 1.84e-26]
[-0.7040014920212219253382976 +/- 4.37e-27]
[-0.7040429822965928962925371 +/- 3.98e-26]
…
[2.346490430766648232236824 +/- 2.11e-25]
[2.805334803761001700303442 +/- 2.93e-25]
[0.6904533422995759083316033 +/- 2.32e-26]
[-0.6904936418967467580987996 +/- 4.63e-26]
[0.6904533422995759083316033 +/- 2.32e-26]
[2.346287508321985396187066 +/- 2.14e-25]
[0.2292467457617594302116220 +/- 4.49e-27]
[-0.6904936418967467580987996 +/- 4.63e-26]
[0.2292467457617594302116220 +/- 4.49e-27]
[2.346490430766643545072242 +/- 3.79e-25]
[5.006511190346864263381731 +/- 1.73e-25]
[0.2260237178358245157742647 +/- 4.19e-26]
[-0.2260386459522953386378325 +/- 3.75e-26]
[0.2260237178358245157742647 +/- 4.19e-26]
[5.006511190346864115530122 +/- 9.63e-27]
[0.2260389252780064383009871 +/- 4.65e-26]
[-0.2260386459522953386378325 +/- 3.75e-26]
[0.2260389252780064383009871 +/- 4.65e-26]
[5.006618789670156937496416 +/- 4.29e-26]
[-6.478177475939223830473111e-8 +/- 4.77e-33]
```

## Proof

Comments that start with `-->` or `/->` are Lean's own output: what is new in the first goal and its hypotheses before the next tactic, apart from very long entries. In them, … is a subterm that hasn't changed since that goal or hypothesis was last shown.

```lean
-- Left out here: 31 repetitive declarations (f_sizes, f_ylib, f_harm, …, S2).
noncomputable section PartA
open MeasureTheory Set Filter Topology Real
def sg : Measure S2 := (volume : Measure Space).toSphere
instance : IsFiniteMeasure sg := by unfold sg; infer_instance
def Sp (f : Space → ℝ) : ℝ := (∫ n : S2, f n ∂sg) / (4*π)
lemma spI {f : Space → ℝ} (h : Continuous f) : Integrable (fun n : S2 => f n) sg :=
  (h.comp continuous_subtype_val).integrable_of_hasCompactSupport (.of_compactSpace _)
lemma Sp_add {f g : Space → ℝ} (h : Continuous f) (k : Continuous g) : Sp (fun x => f x+g x) = Sp f+Sp g := by
  simp only [Sp, integral_add (spI h) (spI k), add_div]
lemma Sp_sub {f g : Space → ℝ} (h : Continuous f) (k : Continuous g) : Sp (fun x => f x-g x) = Sp f-Sp g := by
  simp only [Sp, integral_sub (spI h) (spI k), sub_div]
lemma Sp_mul (c : ℝ) (f : Space → ℝ) : Sp (fun x => c*f x) = c*Sp f := by
  simp only [Sp, integral_const_mul, mul_div_assoc]
lemma Sp_sum {ι} (s : Finset ι) {f : ι → Space → ℝ} (h : ∀ i, Continuous (f i)) : Sp (fun x => ∑ i∈s, f i x) = ∑ i∈s, Sp (f i) := by
  simp only [Sp, integral_finset_sum s (fun i _ => spI (h i)), Finset.sum_div]
lemma Sp_congr {f g : Space → ℝ} (h : ∀ x, ‖x‖=1 → f x=g x) : Sp f=Sp g := by
  unfold Sp; congr 2; ext n; /-> n : ↑S2  ⊢ f ↑n = g ↑n -/ exact h _ (by simp)
lemma Sp_eq {f g : Space → ℝ} (h : ∀ x, f x=g x) : Sp f=Sp g := Sp_congr fun x _ => h x
lemma Sp_const (c : ℝ) : Sp (fun _ => c) = c := by
  have := pi_pos
  simp only [Sp, integral_const, sg, Measure.toSphere_real_apply_univ]
  simp [Measure.real, EuclideanSpace.volume_ball_fin_three]
  rw [ENNReal.toReal_ofReal (by positivity)]; field_simp
lemma Sp_nn {f : Space → ℝ} (h : ∀ x, ‖x‖=1 → 0 ≤ f x) : 0 ≤ Sp f :=
  div_nonneg (integral_nonneg fun n => h _ (by simp)) (by positivity)
lemma Sp_le {f : Space → ℝ} {c : ℝ} (k : Continuous f) (h : ∀ x, ‖x‖=1 → f x ≤ c) : Sp f ≤ c := by
  have := Sp_nn (f:=fun x => c-f x) (by simpa using h)
  --> this : 0 ≤ Sp fun x => c - f x
  rw [Sp_sub continuous_const k, Sp_const] at this; /-> this : 0 ≤ c - Sp f -/ linarith
lemma nsq (x : Space) : ‖x‖^2 = x 0^2+x 1^2+x 2^2 := by
  simp [EuclideanSpace.norm_sq_eq, Fin.sum_univ_three]
lemma polar {f : Space → ℝ} (h : Integrable f) : IntegrableOn (fun r : ℝ => r^2*Sp fun n => f (r•n)) (Ioi 0) ∧
    ∫ x, f x = 4*π*∫ r in Ioi (0:ℝ), r^2*Sp fun n => f (r•n) := by
  have m := (volume : Measure Space).measurePreserving_homeomorphUnitSphereProd
  --> m : MeasurePreserving (⇑(homeomorphUnitSphereProd Space)) (Measure.comap Subtype.val volume) (volume.toSphere.prod (Measure.volumeIoiPow (Module.finrank ℝ Space - 1)))
  rw [show Module.finrank ℝ Space-1=2 by simp] at m
  --> m : MeasurePreserving (⇑(homeomorphUnitSphereProd Space)) (Measure.comap Subtype.val volume) (volume.toSphere.prod (Measure.volumeIoiPow 2))
  let g : S2 × Ioi (0:ℝ) → ℝ := fun p => f (p.2.1•p.1.1)
  have e : ∀ x, g (homeomorphUnitSphereProd Space x) = f x := fun x => by
    --> x : ↑{0}ᶜ  ⊢ g ((homeomorphUnitSphereProd Space) x) = f ↑x
    have : x.1≠0 := x.2
    simp [g, this]
  have ms := (measurableSet_singleton (0:Space)).compl
  --> ms : MeasurableSet {0}ᶜ
  have i : Integrable g (sg.prod (.volumeIoiPow 2)) := by
    refine (m.integrable_comp_emb (Homeomorph.measurableEmbedding _)).1 ?_
    --> ⊢ Integrable (g ∘ ⇑(homeomorphUnitSphereProd Space)) (Measure.comap Subtype.val volume)
    simp only [Function.comp_def, e]
    --> ⊢ Integrable (fun x => f ↑x) (Measure.comap Subtype.val volume)
    exact (integrableOn_iff_comap_subtypeVal ms).1 h.integrableOn
  constructor
  --> ⊢ IntegrableOn (fun r => r ^ 2 * Sp fun n => f (r • n)) (Ioi 0) volume
  · have := i.integral_prod_right
    --> this : Integrable (fun y => ∫ (x : ↑S2), g (x, y) ∂sg) (Measure.volumeIoiPow 2)
    rw [Measure.volumeIoiPow, integrable_withDensity_iff_integrable_smul' (by fun_prop) (by simp only [ENNReal.ofReal_lt_top, eventually_true])] at this
    --> this : Integrable (fun x => (ENNReal.ofReal (↑x ^ 2)).toReal • ∫ (x_1 : ↑S2), g (x_1, x) ∂sg) (Measure.comap Subtype.val volume)
    rw [integrableOn_iff_comap_subtypeVal measurableSet_Ioi]
    --> ⊢ Integrable ((fun r => r ^ 2 * Sp fun n => f (r • n)) ∘ Subtype.val) (Measure.comap Subtype.val volume)
    simpa only [ENNReal.toReal_ofReal (sq_nonneg _), smul_eq_mul, Sp, Function.comp_def, mul_div_assoc, g] using this.div_const (4*π)
  --> ⊢ ∫ (x : Space), f x = 4 * π * ∫ (r : ℝ) in Ioi 0, r ^ 2 * Sp fun n => f (r • n)
  have := m.integral_comp (Homeomorph.measurableEmbedding _) g
  --> this : ∫ (x : ↑{0}ᶜ), g ((homeomorphUnitSphereProd Space) x) ∂Measure.comap Subtype.val volume = ∫ (y : ↑(Metric.sphere 0 1) × ↑(Ioi 0)), g y ∂volume.toSphere.prod (Measure.volumeIoiPow 2)
  simp only [e] at this
  --> this : ∫ (x : ↑{0}ᶜ), f ↑x ∂Measure.comap Subtype.val volume = …
  rw [integral_subtype_comap ms, restrict_compl_singleton] at this
  --> this : ∫ (x : Space), f x ∂volume = …
  rw [this, ← sg, integral_prod_symm _ i, Measure.volumeIoiPow, integral_withDensity_eq_integral_toReal_smul (by fun_prop) (by simp only [ENNReal.ofReal_lt_top, eventually_true]), ← integral_const_mul, ← integral_subtype_comap measurableSet_Ioi]
  --> ⊢ ∫ (x : ↑(Ioi 0)), (ENNReal.ofReal (↑x ^ 2)).toReal • ∫ (x_1 : ↑S2), g (x_1, x) ∂sg ∂Measure.comap Subtype.val volume = ∫ (x : ↑(Ioi 0)), 4 * π * (↑x ^ 2 * Sp fun n => f (↑x • n)) ∂Measure.comap Subtype.val volume
  congr 1; ext r; simp only [ENNReal.toReal_ofReal (sq_nonneg _), smul_eq_mul, Sp, g]; /-> r : ↑(Ioi 0)  ⊢ ↑r ^ 2 * ∫ (x : ↑S2), f (↑r • ↑x) ∂sg = 4 * π * (↑r ^ 2 * ((∫ (n : ↑S2), f (↑r • ↑n) ∂sg) / (4 * π))) -/ field_simp
lemma Sp_rot (R : Space →ₗᵢ[ℝ] Space) {f : Space → ℝ} (h : Continuous f) : Sp (fun x => f (R x)) = Sp f := by
  have k : ∀ f : Space → ℝ, Continuous f → ∫ x, f x*0+f (‖x‖⁻¹•x)*(Iic 1).indicator 1 ‖x‖ = 4*π*(1/3*Sp f) := by
    intro f h
    --> h✝ : Continuous f✝
    obtain ⟨C,hC⟩ := (isCompact_closedBall (0:Space) 1).exists_bound_of_continuousOn h.continuousOn
    --> C : ℝ;  hC : ∀ x ∈ Metric.closedBall 0 1, ‖f x‖ ≤ C
    simp only [mul_zero, zero_add]
    --> ⊢ ∫ (x : Space), f (‖x‖⁻¹ • x) * (Iic 1).indicator 1 ‖x‖ = 4 * π * (1 / 3 * Sp f)
    rw [(polar _).2]
    --> ⊢ (4 * π * ∫ (r : ℝ) in Ioi 0, r ^ 2 * Sp fun n => f (‖r • n‖⁻¹ • r • n) * (Iic 1).indicator 1 ‖r • n‖) = 4 * π * (1 / 3 * Sp f)
    · congr 1
      --> ⊢ (∫ (r : ℝ) in Ioi 0, r ^ 2 * Sp fun n => f (‖r • n‖⁻¹ • r • n) * (Iic 1).indicator 1 ‖r • n‖) = 1 / 3 * Sp f
      rw [setIntegral_congr_fun measurableSet_Ioi (g:=fun r => (Iic 1).indicator (·^2) r*Sp f), integral_mul_const, setIntegral_indicator measurableSet_Iic, Ioi_inter_Iic, ← intervalIntegral.integral_of_le zero_le_one]
      --> ⊢ (∫ (x : ℝ) in 0..1, x ^ 2) * Sp f = 1 / 3 * Sp f
      · norm_num
      --> ⊢ EqOn (fun r => …) (fun r => (Iic 1).indicator (fun x => x ^ 2) r * Sp f) (Ioi 0)
      intro r (hr : 0<r); simp only [← Sp_mul]; apply Sp_congr; intro x hx
      --> r : ℝ;  hr : 0 < r;  x : Space;  hx : ‖x‖ = 1
      --> ⊢ r ^ 2 * (f (‖r • x‖⁻¹ • r • x) * (Iic 1).indicator 1 ‖r • x‖) = (Iic 1).indicator (fun x => x ^ 2) r * f x
      simp [norm_smul, hx, abs_of_pos hr, hr.ne', indicator]
    --> ⊢ Integrable (fun x => f (‖x‖⁻¹ • x) * (Iic 1).indicator 1 ‖x‖) volume
    apply Integrable.bdd_mul (c:=C)
    --> ⊢ Integrable (fun x => (Iic 1).indicator 1 ‖x‖) volume
    · refine ((integrableOn_const (C:=(1:ℝ)) (measure_closedBall_lt_top (μ:=volume) (x:=(0:Space)) (r:=1)).ne).integrable_indicator measurableSet_closedBall).congr (.of_forall fun x => ?_)
      --> x : Space  ⊢ (Metric.closedBall 0 1).indicator (fun x => 1) x = (fun x => (Iic 1).indicator 1 ‖x‖) x
      simp [indicator]
    --> ⊢ AEStronglyMeasurable (fun x => f (‖x‖⁻¹ • x)) volume
    · exact (h.measurable.comp (by fun_prop)).aestronglyMeasurable
    --> ⊢ ∀ᵐ (x : Space), ‖f (‖x‖⁻¹ • x)‖ ≤ C
    · exact .of_forall fun x => hC _ (by simp [norm_smul, inv_mul_le_one])
  have a := k f h
  --> a : ∫ (x : Space), f x * 0 + f (‖x‖⁻¹ • x) * (Iic 1).indicator 1 ‖x‖ = 4 * π * (1 / 3 * Sp f)
  let E := R.toLinearIsometryEquiv rfl
  rw [← E.measurePreserving.integral_comp E.toHomeomorph.measurableEmbedding] at a
  --> a : ∫ (x : Space), f (E x) * 0 + f (‖E x‖⁻¹ • E x) * (Iic 1).indicator 1 ‖E x‖ ∂volume = 4 * π * (1 / 3 * Sp f)
  have b := k (fun x => f (R x)) (by fun_prop)
  --> b : ∫ (x : Space), f (R x) * 0 + f (R (‖x‖⁻¹ • x)) * (Iic 1).indicator 1 ‖x‖ = 4 * π * (1 / 3 * Sp fun x => f (R x))
  simp only [E, LinearIsometry.toLinearIsometryEquiv_apply, R.norm_map, map_smul] at a b
  --> a : ∫ (x : Space), f (R x) * 0 + f (‖x‖⁻¹ • R x) * (Iic 1).indicator 1 ‖x‖ ∂volume = 4 * π * (1 / 3 * Sp f)
  --> b : ∫ (x : Space), f (R x) * 0 + f (‖x‖⁻¹ • R x) * (Iic 1).indicator 1 ‖x‖ = 4 * π * (1 / 3 * Sp fun x => f (R x))
  rw [b] at a; /-> a : 4 * π * (1 / 3 * Sp fun x => f (R x)) = 4 * π * (1 / 3 * Sp f) -/ simpa [pi_ne_zero] using a
@[fun_prop] lemma Sp_cont {F : ℝ → Space → ℝ} (h : Continuous fun p : ℝ × Space => F p.1 p.2) : Continuous fun r => Sp (F r) := by
  have := continuous_parametric_integral_of_continuous (μ:=sg) (f:=fun r (n:S2) => F r n) (h.comp (f:=fun p : ℝ × S2 => (p.1,p.2.1)) (by fun_prop)) isCompact_univ
  simp only [Measure.restrict_univ] at this
  exact this.div_const _
lemma Sp_der {F G : ℝ → Space → ℝ} (d : ∀ r x, HasDerivAt (F · x) (G r x) r) (h : ∀ r, Continuous (F r)) (k : Continuous fun p : ℝ × Space => G p.1 p.2) (r : ℝ) : HasDerivAt (fun r => Sp (F r)) (Sp (G r)) r := by
  obtain ⟨C,hC⟩ := ((isCompact_closedBall r 1).prod (isCompact_sphere (0:Space) 1)).exists_bound_of_continuousOn k.continuousOn
  --> C : ℝ;  hC : ∀ x ∈ Metric.closedBall r 1 ×ˢ Metric.sphere 0 1, ‖G x.1 x.2‖ ≤ C
  exact (hasDerivAt_integral_of_dominated_loc_of_deriv_le (μ:=sg) (F:=fun r n => F r n) (F':=fun r n => G r n) (bound:=fun _ => C) (Metric.closedBall_mem_nhds r one_pos) (.of_forall fun r => (spI (h r)).1) (spI (h r)) (spI (k.comp (Continuous.prodMk_right r))).1 (.of_forall fun n s hs => hC (s,n) ⟨hs,n.2⟩) (integrable_const _) (.of_forall fun n s _ => d s n)).2.div_const _
notation "Smo" => ContDiff ℝ (⊤:ℕ∞)
def ee (i : Fin 3) : Space := EuclideanSpace.single i 1
def DD (i : Fin 3) (f : Space → ℝ) (x : Space) : ℝ := fderiv ℝ f x (ee i)
lemma sdif {f : Space → ℝ} (h : Smo f) : Differentiable ℝ f := h.differentiable (by simp)
@[fun_prop] lemma DD_sm {f : Space → ℝ} (h : Smo f) (i) : Smo (DD i f) := (h.fderiv_right (by simp)).clm_apply contDiff_const
lemma fdv (f : Space → ℝ) (x v : Space) : fderiv ℝ f x v = ∑ i, v i*DD i f x := by
  have : v = ∑ i, v i•ee i := by ext i; fin_cases i <;> simp [ee, Fin.sum_univ_three]
  conv_lhs => rw [this]
  simp [DD]
lemma DD_add {f g : Space → ℝ} (h : Smo f) (k : Smo g) (i) : DD i (fun x => f x+g x) = fun x => DD i f x+DD i g x := by
  ext x; /-> x : Space  ⊢ DD i (fun x => f x + g x) x = DD i f x + DD i g x -/ simp [DD, fderiv_fun_add (sdif h x) (sdif k x)]
lemma DD_sub {f g : Space → ℝ} (h : Smo f) (k : Smo g) (i) : DD i (fun x => f x-g x) = fun x => DD i f x-DD i g x := by
  ext x; /-> x : Space  ⊢ DD i (fun x => f x - g x) x = DD i f x - DD i g x -/ simp [DD, fderiv_fun_sub (sdif h x) (sdif k x)]
lemma DD_mul {f g : Space → ℝ} (h : Smo f) (k : Smo g) (i) : DD i (fun x => f x*g x) = fun x => DD i f x*g x+f x*DD i g x := by
  ext x; simp [DD, fderiv_fun_mul (sdif h x) (sdif k x)]; /-> x : Space  ⊢ f x * (fderiv ℝ g x) (ee i) + g x * (fderiv ℝ f x) (ee i) = (fderiv ℝ f x) (ee i) * g x + f x * (fderiv ℝ g x) (ee i) -/ ring
lemma DD_const (c : ℝ) (i) : DD i (fun _ => c) = fun _ => 0 := by ext; simp [DD]
lemma DD_co (i j) : DD i (fun x => x j) = fun _ => if j=i then 1 else 0 := by
  ext x; have := (EuclideanSpace.proj (𝕜:=ℝ) j).fderiv (x:=x)
  --> x : Space;  this : fderiv ℝ (⇑(EuclideanSpace.proj j)) x = EuclideanSpace.proj j
  --> ⊢ DD i (fun x => x.ofLp j) x = if j = i then 1 else 0
  unfold DD; erw [this]; /-> ⊢ (EuclideanSpace.proj j) (ee i) = if j = i then 1 else 0 -/ simp [ee]
lemma DD_pow {f : Space → ℝ} (h : Smo f) (n : ℕ) (i) : DD i (fun x => f x^n) = fun x => n*f x^(n-1)*DD i f x := by
  ext x; /-> x : Space  ⊢ DD i (fun x => f x ^ n) x = ↑n * f x ^ (n - 1) * DD i f x -/ simp [DD, fderiv_fun_pow n (sdif h x)]
def mon (a b c : ℕ) (x : Space) : ℝ := x 0^a*x 1^b*x 2^c
@[fun_prop] lemma mon_sm (a b c) : Smo (mon a b c) := by unfold mon; fun_prop
@[fun_prop] lemma mon_c (a b c) : Continuous (mon a b c) := (mon_sm a b c).continuous
macro "ddsimp" : tactic => `(tactic| simp (disch := fun_prop) only [DD_add,DD_sub,DD_mul,DD_const,DD_co,DD_pow])
lemma DD_mon (a b c : ℕ) : (DD 0 (mon a b c) = fun x => a*mon (a-1) b c x) ∧ (DD 1 (mon a b c) = fun x => b*mon a (b-1) c x) ∧ (DD 2 (mon a b c) = fun x => c*mon a b (c-1) x) := by
  unfold mon; ddsimp; refine ⟨?_,?_,?_⟩ <;> ext x <;> simp <;> ring
def LL (i j : Fin 3) (f : Space → ℝ) (x : Space) : ℝ := x i*DD j f x-x j*DD i f x
@[fun_prop] lemma LL_sm {f : Space → ℝ} (h : Smo f) (i j) : Smo (LL i j f) := by unfold LL; fun_prop
lemma Sp_LL {f : Space → ℝ} (h : Smo f) (i j) (n : i≠j) : Sp (LL i j f) = 0 := by
  let R (t : ℝ) (x : Space) : Space := x+(cos t-1)•(x i•ee i+x j•ee j)+sin t•(x i•ee j-x j•ee i)
  have hc := h.continuous
  --> hc : Continuous f
  have e : ∀ t, Sp (fun x => f (R t x)) = Sp f := fun t =>
    Sp_rot ⟨⟨⟨R t, fun x y => by simp only [R, PiLp.add_apply]; module⟩, fun c x => by simp only [R, PiLp.smul_apply, smul_eq_mul, RingHom.id_apply]; module⟩, fun x => by
      --> t : ℝ;  x : Space  ⊢ ‖{ toFun := R t, map_add' := ⋯, map_smul' := ⋯ } x‖ = ‖x‖
      change ‖R t x‖=_
      --> ⊢ ‖R t x‖ = ‖x‖
      rw [← sq_eq_sq₀ (norm_nonneg _) (norm_nonneg _), nsq, nsq]
      --> ⊢ (R t x).ofLp 0 ^ 2 + (R t x).ofLp 1 ^ 2 + (R t x).ofLp 2 ^ 2 = x.ofLp 0 ^ 2 + x.ofLp 1 ^ 2 + x.ofLp 2 ^ 2
      have := sin_sq_add_cos_sq t
      --> this : sin t ^ 2 + cos t ^ 2 = 1
      simp only [R]; clear R
      --> ⊢ (x + (cos t - 1) • (x.ofLp i • ee i + x.ofLp j • ee j) + sin t • (x.ofLp i • ee j - x.ofLp j • ee i)).ofLp 0 ^ 2 + (x + (cos t - 1) • (x.ofLp i • ee i + x.ofLp j • ee j) + sin t • (x.ofLp i • ee j - x.ofLp j • ee i)).ofLp 1 ^ 2 + (x + (cos t - 1) • (x.ofLp i • ee i + x.ofLp j • ee j) + sin t • (x.ofLp i • ee j - x.ofLp j • ee i)).ofLp 2 ^ 2 = …
      fin_cases i <;> fin_cases j <;> simp [ee] at n ⊢ <;> grind⟩ hc
  have hd := h.continuous_fderiv (by simp)
  --> hd : Continuous (fderiv ℝ f)
  have := Sp_der (F:=fun t x => f (R t x)) (G:=fun t x => fderiv ℝ f (R t x) ((-sin t)•(x i•ee i+x j•ee j)+cos t•(x i•ee j-x j•ee i)))
    (fun t x => (sdif h _).hasFDerivAt.comp_hasDerivAt t (((((hasDerivAt_cos t).sub_const 1).smul_const _).const_add x).add ((hasDerivAt_sin t).smul_const _))) (by intro t; simp only [R]; fun_prop) (by simp only [R]; fun_prop) 0
  --> this : HasDerivAt (fun r => Sp fun x => f (R r x)) (Sp fun x => (fderiv ℝ f (R 0 x)) (-sin 0 • (x.ofLp i • ee i + x.ofLp j • ee j) + cos 0 • (x.ofLp i • ee j - x.ofLp j • ee i))) 0
  simp only [e] at this
  --> this : HasDerivAt (fun r => Sp f) … 0
  rw [(hasDerivAt_const _ _).unique this]; apply Sp_eq; intro x; /-> x : Space  ⊢ LL i j f x = (fderiv ℝ f (R 0 x)) (-sin 0 • (x.ofLp i • ee i + x.ofLp j • ee j) + cos 0 • (x.ofLp i • ee j - x.ofLp j • ee i)) -/ simp [R,LL,DD]
def dfa : ℕ → ℝ | 0 => 1 | 1 => 0 | n+2 => (n+1)*dfa n
lemma dfa_s (n : ℕ) : dfa (n+1) = n*dfa (n-1) := by cases n <;> simp [dfa]
def mo (a b c : ℕ) := Sp (mon a b c)
lemma mo_r (a b c : ℕ) : b*mo (a+1) (b-1) c = a*mo (a-1) (b+1) c ∧ c*mo (a+1) b (c-1) = a*mo (a-1) b (c+1) ∧ c*mo a (b+1) (c-1) = b*mo a (b-1) (c+1) := by
  have := Sp_LL (mon_sm a b c)
  --> this : ∀ (i j : Fin 3), i ≠ j → Sp (LL i j (mon a b c)) = 0
  refine ⟨?_,?_,?_⟩ <;> rw [← sub_eq_zero] <;> simp (disch := fun_prop) only [mo, ← Sp_mul, ← Sp_sub]
  --> ⊢ (Sp fun x => ↑b * mon (a + 1) (b - 1) c x - ↑a * mon (a - 1) (b + 1) c x) = 0
  · rw [← this 0 1 (by decide)]; apply Sp_eq; intro x; simp only [LL,DD_mon,mon]; /-> x : Space  ⊢ ↑b * (x.ofLp 0 ^ (a + 1) * x.ofLp 1 ^ (b - 1) * x.ofLp 2 ^ c) - ↑a * (x.ofLp 0 ^ (a - 1) * x.ofLp 1 ^ (b + 1) * x.ofLp 2 ^ c) = x.ofLp 0 * (↑b * (x.ofLp 0 ^ a * x.ofLp 1 ^ (b - 1) * x.ofLp 2 ^ c)) - x.ofLp 1 * (↑a * (x.ofLp 0 ^ (a - 1) * x.ofLp 1 ^ b * x.ofLp 2 ^ c)) -/ ring
  --> ⊢ (Sp fun x => ↑c * mon (a + 1) b (c - 1) x - ↑a * mon (a - 1) b (c + 1) x) = 0
  · rw [← this 0 2 (by decide)]; apply Sp_eq; intro x; simp only [LL,DD_mon,mon]; /-> x : Space  ⊢ ↑c * (x.ofLp 0 ^ (a + 1) * x.ofLp 1 ^ b * x.ofLp 2 ^ (c - 1)) - ↑a * (x.ofLp 0 ^ (a - 1) * x.ofLp 1 ^ b * x.ofLp 2 ^ (c + 1)) = x.ofLp 0 * (↑c * (x.ofLp 0 ^ a * x.ofLp 1 ^ b * x.ofLp 2 ^ (c - 1))) - x.ofLp 2 * (↑a * (x.ofLp 0 ^ (a - 1) * x.ofLp 1 ^ b * x.ofLp 2 ^ c)) -/ ring
  --> ⊢ (Sp fun x => ↑c * mon a (b + 1) (c - 1) x - ↑b * mon a (b - 1) (c + 1) x) = 0
  · rw [← this 1 2 (by decide)]; apply Sp_eq; intro x; simp only [LL,DD_mon,mon]; /-> x : Space  ⊢ ↑c * (x.ofLp 0 ^ a * x.ofLp 1 ^ (b + 1) * x.ofLp 2 ^ (c - 1)) - ↑b * (x.ofLp 0 ^ a * x.ofLp 1 ^ (b - 1) * x.ofLp 2 ^ (c + 1)) = x.ofLp 1 * (↑c * (x.ofLp 0 ^ a * x.ofLp 1 ^ b * x.ofLp 2 ^ (c - 1))) - x.ofLp 2 * (↑b * (x.ofLp 0 ^ a * x.ofLp 1 ^ (b - 1) * x.ofLp 2 ^ c)) -/ ring
lemma mo_s (a b c : ℕ) : mo a b c = mo (a+2) b c+mo a (b+2) c+mo a b (c+2) := by
  simp (disch := fun_prop) only [mo, ← Sp_add]; apply Sp_congr; intro x h
  --> x : Space;  h : ‖x‖ = 1  ⊢ mon a b c x = mon (a + 2) b c x + mon a (b + 2) c x + mon a b (c + 2) x
  have := nsq x; rw [h] at this; unfold mon; /-> this : 1 ^ 2 = x.ofLp 0 ^ 2 + x.ofLp 1 ^ 2 + x.ofLp 2 ^ 2  ⊢ x.ofLp 0 ^ a * x.ofLp 1 ^ b * x.ofLp 2 ^ c = x.ofLp 0 ^ (a + 2) * x.ofLp 1 ^ b * x.ofLp 2 ^ c + x.ofLp 0 ^ a * x.ofLp 1 ^ (b + 2) * x.ofLp 2 ^ c + x.ofLp 0 ^ a * x.ofLp 1 ^ b * x.ofLp 2 ^ (c + 2) -/ linear_combination x 0^a*x 1^b*x 2^c*this
lemma mo_2 (a b c : ℕ) : mo (a+2) b c = (a+1)*mo a b c/(a+b+c+3) ∧ mo a (b+2) c = (b+1)*mo a b c/(a+b+c+3) ∧ mo a b (c+2) = (c+1)*mo a b c/(a+b+c+3) := by
  have p := (mo_r (a+1) (b+1) c).1
  --> p : ↑(b + 1) * mo (a + 1 + 1) (b + 1 - 1) c = ↑(a + 1) * mo (a + 1 - 1) (b + 1 + 1) c
  have q := (mo_r (a+1) b (c+1)).2.1
  --> q : ↑(c + 1) * mo (a + 1 + 1) b (c + 1 - 1) = ↑(a + 1) * mo (a + 1 - 1) b (c + 1 + 1)
  have r := (mo_r a (b+1) (c+1)).2.2
  --> r : ↑(c + 1) * mo a (b + 1 + 1) (c + 1 - 1) = ↑(b + 1) * mo a (b + 1 - 1) (c + 1 + 1)
  simp only [Nat.add_sub_cancel, Nat.cast_succ, add_assoc, Nat.reduceAdd] at p q r
  --> p : (↑b + 1) * mo (a + 2) b c = (↑a + 1) * mo a (b + 2) c
  --> q : (↑c + 1) * mo (a + 2) b c = (↑a + 1) * mo a b (c + 2)
  --> r : (↑c + 1) * mo a (b + 2) c = (↑b + 1) * mo a b (c + 2)
  refine ⟨?_,?_,?_⟩ <;> rw [eq_div_iff (by positivity), mo_s a b c] <;> linarith
lemma mo_1 (a b : ℕ) : mo 1 a b=0 ∧ mo a 1 b=0 ∧ mo a b 1=0 := by
  refine ⟨?_,?_,?_⟩
  --> ⊢ mo 1 a b = 0
  · simpa [Nat.cast_add_one_ne_zero] using (mo_r 0 (a+1) b).1
  --> ⊢ mo a 1 b = 0
  · simpa [Nat.cast_add_one_ne_zero] using (mo_r (a+1) 0 b).1
  --> ⊢ mo a b 1 = 0
  · simpa [Nat.cast_add_one_ne_zero] using (mo_r (a+1) b 0).2.1
lemma mo_0 : mo 0 0 0=1 := by unfold mo mon; /-> ⊢ (Sp fun x => x.ofLp 0 ^ 0 * x.ofLp 1 ^ 0 * x.ofLp 2 ^ 0) = 1 -/ simp [Sp_const]
lemma mo_eq (a b c : ℕ) : mo a b c = dfa a*dfa b*dfa c/dfa (a+b+c+2) := by
  induction a using Nat.twoStepInduction with
  --> ⊢ mo 1 b c = dfa 1 * dfa b * dfa c / dfa (1 + b + c + 2)
  | one => simp [mo_1,dfa]
  --> h : mo a b c = dfa a * dfa b * dfa c / dfa (a + b + c + 2)
  --> a✝ : mo (a + 1) b c = dfa (a + 1) * dfa b * dfa c / dfa (a + 1 + b + c + 2)
  --> ⊢ mo (a + 2) b c = dfa (a + 2) * dfa b * dfa c / dfa (a + 2 + b + c + 2)
  | more a h _ => rw [(mo_2 _ _ _).1, h, show a+2+b+c=a+b+c+2 by ring]; simp only [dfa, div_eq_mul_inv, mul_inv]; push_cast; /-> ⊢ (↑a + 1) * (dfa a * dfa b * dfa c * ((↑a + ↑b + ↑c + 1)⁻¹ * (dfa (a + b + c))⁻¹)) * (↑a + ↑b + ↑c + 3)⁻¹ = (↑a + 1) * dfa a * dfa b * dfa c * ((↑a + ↑b + ↑c + 2 + 1)⁻¹ * ((↑a + ↑b + ↑c + 1)⁻¹ * (dfa (a + b + c))⁻¹)) -/ ring
  --> ⊢ mo 0 b c = dfa 0 * dfa b * dfa c / dfa (0 + b + c + 2)
  | zero => induction b using Nat.twoStepInduction with
    --> ⊢ mo 0 1 c = dfa 0 * dfa 1 * dfa c / dfa (0 + 1 + c + 2)
    | one => simp [mo_1,dfa]
    --> h : mo 0 b c = dfa 0 * dfa b * dfa c / dfa (0 + b + c + 2)
    --> a✝ : mo 0 (b + 1) c = dfa 0 * dfa (b + 1) * dfa c / dfa (0 + (b + 1) + c + 2)
    --> ⊢ mo 0 (b + 2) c = dfa 0 * dfa (b + 2) * dfa c / dfa (0 + (b + 2) + c + 2)
    | more b h _ => rw [(mo_2 _ _ _).2.1, h, show 0+(b+2)+c=0+b+c+2 by ring]; simp only [dfa, div_eq_mul_inv, mul_inv]; push_cast; /-> ⊢ (↑b + 1) * (1 * dfa b * dfa c * ((0 + ↑b + ↑c + 1)⁻¹ * (dfa (0 + b + c))⁻¹)) * (0 + ↑b + ↑c + 3)⁻¹ = 1 * ((↑b + 1) * dfa b) * dfa c * ((0 + ↑b + ↑c + 2 + 1)⁻¹ * ((0 + ↑b + ↑c + 1)⁻¹ * (dfa (0 + b + c))⁻¹)) -/ ring
    --> ⊢ mo 0 0 c = dfa 0 * dfa 0 * dfa c / dfa (0 + 0 + c + 2)
    | zero => induction c using Nat.twoStepInduction with
      --> ⊢ mo 0 0 1 = dfa 0 * dfa 0 * dfa 1 / dfa (0 + 0 + 1 + 2)
      | one => simp [mo_1,dfa]
      --> h : mo 0 0 c = dfa 0 * dfa 0 * dfa c / dfa (0 + 0 + c + 2)
      --> a✝ : mo 0 0 (c + 1) = dfa 0 * dfa 0 * dfa (c + 1) / dfa (0 + 0 + (c + 1) + 2)
      --> ⊢ mo 0 0 (c + 2) = dfa 0 * dfa 0 * dfa (c + 2) / dfa (0 + 0 + (c + 2) + 2)
      | more c h _ => rw [(mo_2 _ _ _).2.2, h]; simp only [Nat.add_eq, zero_add, dfa, div_eq_mul_inv, mul_inv]; push_cast; /-> ⊢ (↑c + 1) * (1 * 1 * dfa c * ((↑c + 1)⁻¹ * (dfa c)⁻¹)) * (0 + 0 + ↑c + 3)⁻¹ = 1 * 1 * ((↑c + 1) * dfa c) * ((↑c + 2 + 1)⁻¹ * ((↑c + 1)⁻¹ * (dfa c)⁻¹)) -/ ring
      --> ⊢ mo 0 0 0 = dfa 0 * dfa 0 * dfa 0 / dfa (0 + 0 + 0 + 2)
      | zero => simp [mo_0,dfa]
inductive Pl (d : ℕ) : (Space → ℝ) → Prop
  | mon (a b c) : a+b+c ≤ d → Pl d (mon a b c)
  | add {f g} : Pl d f → Pl d g → Pl d fun x => f x+g x
  | smul (c : ℝ) {f} : Pl d f → Pl d fun x => c*f x
lemma Pl.eq {d f g} (h : Pl d f) (e : ∀ x, f x=g x) : Pl d g := funext e ▸ h
lemma Pl.sm {d f} (h : Pl d f) : Smo f := by induction h <;> fun_prop
lemma Pl.c {d f} (h : Pl d f) : Continuous f := h.sm.continuous
lemma Pl.const (d) (c : ℝ) : Pl d fun _ => c := ((Pl.mon 0 0 0 (by simp)).smul c).eq (by simp [_root_.mon])
lemma Pl.mono {d e f} (h : Pl d f) (l : d ≤ e) : Pl e f := by
  induction h with
  --> a b c : ℕ;  h : a + b + c ≤ d  ⊢ Pl e (_root_.mon a b c)
  | mon a b c h => exact .mon _ _ _ (h.trans l)
  --> a✝¹ : Pl d f✝;  a✝ : Pl d g✝;  a : Pl e f✝;  b : Pl e g✝  ⊢ Pl e fun x => f✝ x + g✝ x
  | add _ _ a b => exact a.add b
  --> c : ℝ;  a✝ : Pl d f✝;  a : Pl e f✝  ⊢ Pl e fun x => c * f✝ x
  | smul c _ a => exact a.smul c
lemma Pl.mul {d e f g} (h : Pl d f) (k : Pl e g) : Pl (d+e) fun x => f x*g x := by
  induction h with
  --> a✝¹ : Pl d f✝;  a✝ : Pl d g✝;  a : Pl (d + e) fun x => f✝ x * g x;  b : Pl (d + e) fun x => g✝ x * g x
  --> ⊢ Pl (d + e) fun x => (fun x => f✝ x + g✝ x) x * g x
  | add _ _ a b => exact (a.add b).eq fun x => by ring
  --> c : ℝ;  a✝ : Pl d f✝;  a : Pl (d + e) fun x => f✝ x * g x
  --> ⊢ Pl (d + e) fun x => (fun x => c * f✝ x) x * g x
  | smul c _ a => exact (a.smul c).eq fun x => by ring
  --> a b c : ℕ;  h : a + b + c ≤ d  ⊢ Pl (d + e) fun x => _root_.mon a b c x * g x
  | mon a b c h => induction k with
    --> h : a✝² + b✝ + c ≤ d;  a✝¹ : Pl e f✝;  a✝ : Pl e g✝
    --> a : Pl (d + e) fun x => _root_.mon a✝² b✝ c x * f✝ x
    --> b : Pl (d + e) fun x => _root_.mon a✝² b✝ c x * g✝ x
    --> ⊢ Pl (d + e) fun x => _root_.mon a✝² b✝ c x * (fun x => f✝ x + g✝ x) x
    | add _ _ a b => exact (a.add b).eq fun x => by ring
    --> h : a✝¹ + b + c✝ ≤ d;  c : ℝ;  a✝ : Pl e f✝;  a : Pl (d + e) fun x => _root_.mon a✝¹ b c✝ x * f✝ x
    --> ⊢ Pl (d + e) fun x => _root_.mon a✝¹ b c✝ x * (fun x => c * f✝ x) x
    | smul c _ a => exact (a.smul c).eq fun x => by ring
    --> p q r : ℕ;  k : p + q + r ≤ e  ⊢ Pl (d + e) fun x => _root_.mon a b c x * _root_.mon p q r x
    | mon p q r k => exact (Pl.mon (a+p) (b+q) (c+r) (by omega)).eq fun x => by unfold _root_.mon; /-> x : Space  ⊢ x.ofLp 0 ^ (a + p) * x.ofLp 1 ^ (b + q) * x.ofLp 2 ^ (c + r) = x.ofLp 0 ^ a * x.ofLp 1 ^ b * x.ofLp 2 ^ c * (x.ofLp 0 ^ p * x.ofLp 1 ^ q * x.ofLp 2 ^ r) -/ ring
lemma Pl.sum {ι d} (s : Finset ι) {f : ι → Space → ℝ} (h : ∀ i∈s, Pl d (f i)) : Pl d fun x => ∑ i∈s, f i x :=
  (Finset.sum_induction f (Pl d) (fun _ _ => Pl.add) (Pl.const d 0) h).eq (by simp)
lemma Pl.co (i : Fin 3) : Pl 1 fun x => x i := by
  fin_cases i
  --> ⊢ Pl 1 fun x => x.ofLp ((fun i => i) ⟨0, ⋯⟩)
  exacts [(Pl.mon 1 0 0 le_rfl).eq (by simp [_root_.mon]), (Pl.mon 0 1 0 le_rfl).eq (by simp [_root_.mon]), (Pl.mon 0 0 1 le_rfl).eq (by simp [_root_.mon])]
lemma Pl.comp {d f} (h : Pl d f) (R : Space →ₗ[ℝ] Space) : Pl d fun x => f (R x) := by
  have l : ∀ j, Pl 1 fun x => R x j := fun j => (Pl.sum Finset.univ fun i _ => (Pl.co i).smul (R (ee i) j)).eq fun v => by
    --> j : Fin 3;  v : Space  ⊢ ∑ i, (R (ee i)).ofLp j * v.ofLp i = (R v).ofLp j
    have : v = ∑ i, v i•ee i := by ext i; fin_cases i <;> simp [ee, Fin.sum_univ_three]
    conv_rhs => rw [this]
    --> ⊢ ∑ i, (R (ee i)).ofLp j * v.ofLp i = (R (∑ i, v.ofLp i • ee i)).ofLp j
    simp [mul_comm]
  have p : ∀ j n, Pl n fun x => R x j^n := fun j n => by
    --> j : Fin 3;  n : ℕ  ⊢ Pl n fun x => (R x).ofLp j ^ n
    induction n with
    --> ⊢ Pl 0 fun x => (R x).ofLp j ^ 0
    | zero => simpa using Pl.const 0 1
    --> h : Pl n fun x => (R x).ofLp j ^ n  ⊢ Pl (n + 1) fun x => (R x).ofLp j ^ (n + 1)
    | succ n h => exact h.mul (l j)
  induction h with
  --> a b c : ℕ;  h : a + b + c ≤ d  ⊢ Pl d fun x => _root_.mon a b c (R x)
  | mon a b c h => exact (((p 0 a).mul (p 1 b)).mul (p 2 c)).mono h
  --> a✝¹ : Pl d f✝;  a✝ : Pl d g✝;  a : Pl d fun x => f✝ (R x);  b : Pl d fun x => g✝ (R x)
  --> ⊢ Pl d fun x => (fun x => f✝ x + g✝ x) (R x)
  | add _ _ a b => exact a.add b
  --> c : ℝ;  a✝ : Pl d f✝;  a : Pl d fun x => f✝ (R x)  ⊢ Pl d fun x => (fun x => c * f✝ x) (R x)
  | smul c _ a => exact a.smul c
lemma mo_d (a b c : ℕ) : ∃ s : ℕ → ℝ, ∀ k, mo a b (c+k) = ∑ i∈rg (a+b+c+1), s i*mo 0 0 (k+i) := by
  have st : ∀ (n : ℕ) (s t : ℕ → ℝ) (w : ℝ), ∃ u : ℕ → ℝ, ∀ k, w*(∑ i∈rg n, s i*mo 0 0 (k+i)-∑ i∈rg (n+2), t i*mo 0 0 (k+i)) = ∑ i∈rg (n+2), u i*mo 0 0 (k+i) := by
    intro n s t w; use fun i => w*((if i∈rg n then s i else 0)-t i); intro k
    --> n : ℕ;  s t : ℕ → ℝ;  w : ℝ;  k : ℕ
    --> ⊢ … = ∑ i ∈ rg (n + 2), (fun i => w * ((if i ∈ rg n then s i else 0) - t i)) i * mo 0 0 (k + i)
    simp only [mul_assoc, ← Finset.mul_sum, sub_mul, Finset.sum_sub_distrib, ite_mul, zero_mul, Finset.sum_ite_mem]; /-> ⊢ … = w * (∑ i ∈ rg (n + 2) ∩ rg n, s i * mo 0 0 (k + i) - ∑ x ∈ rg (n + 2), t x * mo 0 0 (k + x)) -/ simp
  induction a using Nat.twoStepInduction generalizing c with
  --> ⊢ ∃ s, ∀ (k : ℕ), mo 1 b (c + k) = ∑ i ∈ rg (1 + b + c + 1), s i * mo 0 0 (k + i)
  | one => exact ⟨0, by simp [mo_1]⟩
  | more a h _ =>
    --> h : ∀ (c : ℕ), ∃ s, ∀ (k : ℕ), mo a b (c + k) = ∑ i ∈ rg (a + b + c + 1), s i * mo 0 0 (k + i)
    --> a✝ : ∀ (c : ℕ), ∃ s, ∀ (k : ℕ), mo (a + 1) b (c + k) = ∑ i ∈ rg (a + 1 + b + c + 1), s i * mo 0 0 (k + i)
    --> ⊢ ∃ s, ∀ (k : ℕ), mo (a + 2) b (c + k) = ∑ i ∈ rg (a + 2 + b + c + 1), s i * mo 0 0 (k + i)
    obtain ⟨s,hs⟩ := h c; obtain ⟨t,ht⟩ := h (c+2); obtain ⟨u,hu⟩ := st (a+b+c+1) s t ((a+1)/(a+b+2))
    --> s : ℕ → ℝ;  hs : ∀ (k : ℕ), mo a b (c + k) = ∑ i ∈ rg (a + b + c + 1), s i * mo 0 0 (k + i)
    --> t : ℕ → ℝ;  ht : ∀ (k : ℕ), mo a b (c + 2 + k) = ∑ i ∈ rg (a + b + (c + 2) + 1), t i * mo 0 0 (k + i)
    --> u : ℕ → ℝ
    --> hu : ∀ (k : ℕ), (↑a + 1) / (↑a + ↑b + 2) * (∑ i ∈ rg (a + b + c + 1), s i * mo 0 0 (k + i) - ∑ i ∈ rg (a + b + c + 1 + 2), t i * mo 0 0 (k + i)) = ∑ i ∈ rg (a + b + c + 1 + 2), u i * mo 0 0 (k + i)
    use u; intro k; rw [show a+2+b+c+1=a+b+c+1+2 by ring, ← hu, ← hs]; erw [← ht]
    --> k : ℕ  ⊢ mo (a + 2) b (c + k) = (↑a + 1) / (↑a + ↑b + 2) * (mo a b (c + k) - mo a b (c + 2 + k))
    rw [show c+2+k=c+k+2 by ring, (mo_2 _ _ _).1, (mo_2 _ _ _).2.2]; field_simp; /-> ⊢ mo a b (c + k) * (↑a + ↑b + 2) = mo a b (c + k) * (↑a + ↑b + ↑(c + k) + 3 - (↑(c + k) + 1)) -/ ring
  --> ⊢ ∃ s, ∀ (k : ℕ), mo 0 b (c + k) = ∑ i ∈ rg (0 + b + c + 1), s i * mo 0 0 (k + i)
  | zero => induction b using Nat.twoStepInduction generalizing c with
    --> ⊢ ∃ s, ∀ (k : ℕ), mo 0 1 (c + k) = ∑ i ∈ rg (0 + 1 + c + 1), s i * mo 0 0 (k + i)
    | one => exact ⟨0, by simp [mo_1]⟩
    | more b h _ =>
      --> h : ∀ (c : ℕ), ∃ s, ∀ (k : ℕ), mo 0 b (c + k) = ∑ i ∈ rg (0 + b + c + 1), s i * mo 0 0 (k + i)
      --> a✝ : ∀ (c : ℕ), ∃ s, ∀ (k : ℕ), mo 0 (b + 1) (c + k) = ∑ i ∈ rg (0 + (b + 1) + c + 1), s i * mo 0 0 (k + i)
      --> ⊢ ∃ s, ∀ (k : ℕ), mo 0 (b + 2) (c + k) = ∑ i ∈ rg (0 + (b + 2) + c + 1), s i * mo 0 0 (k + i)
      obtain ⟨s,hs⟩ := h c; obtain ⟨t,ht⟩ := h (c+2); obtain ⟨u,hu⟩ := st (0+b+c+1) s t ((b+1)/(b+2))
      --> s : ℕ → ℝ;  hs : ∀ (k : ℕ), mo 0 b (c + k) = ∑ i ∈ rg (0 + b + c + 1), s i * mo 0 0 (k + i)
      --> t : ℕ → ℝ;  ht : ∀ (k : ℕ), mo 0 b (c + 2 + k) = ∑ i ∈ rg (0 + b + (c + 2) + 1), t i * mo 0 0 (k + i)
      --> u : ℕ → ℝ
      --> hu : ∀ (k : ℕ), (↑b + 1) / (↑b + 2) * (∑ i ∈ rg (0 + b + c + 1), s i * mo 0 0 (k + i) - ∑ i ∈ rg (0 + b + c + 1 + 2), t i * mo 0 0 (k + i)) = ∑ i ∈ rg (0 + b + c + 1 + 2), u i * mo 0 0 (k + i)
      use u; intro k; rw [show 0+(b+2)+c+1=0+b+c+1+2 by ring, ← hu, ← hs]; erw [← ht]
      --> k : ℕ  ⊢ mo 0 (b + 2) (c + k) = (↑b + 1) / (↑b + 2) * (mo 0 b (c + k) - mo 0 b (c + 2 + k))
      rw [show c+2+k=c+k+2 by ring, (mo_2 _ _ _).2.1, (mo_2 _ _ _).2.2]; push_cast; field_simp; /-> ⊢ mo 0 b (c + k) * (↑b + 2) = mo 0 b (c + k) * (0 + ↑b + (↑c + ↑k) + 3 - (↑c + ↑k + 1)) -/ ring
    --> ⊢ ∃ s, ∀ (k : ℕ), mo 0 0 (c + k) = ∑ i ∈ rg (0 + 0 + c + 1), s i * mo 0 0 (k + i)
    | zero => exact ⟨fun i => if i=c then 1 else 0, by simp [add_comm]⟩
def II (F : ℝ → ℝ) : ℝ := ∫ c in (-1)..1, F c
lemma mo_z (k : ℕ) : mo 0 0 k = II (·^k)/2 := by
  unfold II; rw [integral_pow]
  --> ⊢ mo 0 0 k = (1 ^ (k + 1) - (-1) ^ (k + 1)) / (↑k + 1) / 2
  induction k using Nat.twoStepInduction with
  --> ⊢ mo 0 0 0 = (1 ^ (0 + 1) - (-1) ^ (0 + 1)) / (↑0 + 1) / 2
  | zero => norm_num [mo_0]
  --> ⊢ mo 0 0 1 = (1 ^ (1 + 1) - (-1) ^ (1 + 1)) / (↑1 + 1) / 2
  | one => norm_num [mo_1]
  --> h : mo 0 0 k = (1 ^ (k + 1) - (-1) ^ (k + 1)) / (↑k + 1) / 2
  --> a✝ : mo 0 0 (k + 1) = (1 ^ (k + 1 + 1) - (-1) ^ (k + 1 + 1)) / (↑(k + 1) + 1) / 2
  --> ⊢ mo 0 0 (k + 2) = (1 ^ (k + 2 + 1) - (-1) ^ (k + 2 + 1)) / (↑(k + 2) + 1) / 2
  | more k h _ => rw [(mo_2 _ _ _).2.2, h]; push_cast; field_simp; /-> ⊢ (1 ^ (k + 1) - (-1) ^ (k + 1)) * (↑k + 2 + 1) = (0 * (1 + 1) + ↑k + 3) * … -/ ring
lemma Pl.dens {d q} (h : Pl d q) : ∃ s : ℕ → ℝ, ∀ k, Sp (fun x => q x*x 2^k) = ∑ i∈rg (d+1), s i*mo 0 0 (k+i) := by
  induction h with
  | mon a b c h =>
    --> a b c : ℕ;  h : a + b + c ≤ d
    --> ⊢ ∃ s, ∀ (k : ℕ), (Sp fun x => _root_.mon a b c x * x.ofLp 2 ^ k) = ∑ i ∈ rg (d + 1), s i * mo 0 0 (k + i)
    obtain ⟨s,hs⟩ := mo_d a b c
    --> s : ℕ → ℝ;  hs : ∀ (k : ℕ), mo a b (c + k) = ∑ i ∈ rg (a + b + c + 1), s i * mo 0 0 (k + i)
    use fun i => if i∈rg (a+b+c+1) then s i else 0; intro k
    --> k : ℕ
    --> ⊢ … = ∑ i ∈ rg (d + 1), (fun i => if i ∈ rg (a + b + c + 1) then s i else 0) i * mo 0 0 (k + i)
    simp only [ite_mul, zero_mul, Finset.sum_ite_mem]
    --> ⊢ (Sp fun x => _root_.mon a b c x * x.ofLp 2 ^ k) = ∑ i ∈ rg (d + 1) ∩ rg (a + b + c + 1), s i * mo 0 0 (k + i)
    rw [Finset.inter_eq_right.2 (by simpa using h), ← hs]; apply Sp_eq; intro x; unfold _root_.mon; /-> x : Space  ⊢ x.ofLp 0 ^ a * x.ofLp 1 ^ b * x.ofLp 2 ^ c * x.ofLp 2 ^ k = x.ofLp 0 ^ a * x.ofLp 1 ^ b * x.ofLp 2 ^ (c + k) -/ ring
  | add p q a b =>
    --> p : Pl d f✝;  q : Pl d g✝
    --> a : ∃ s, ∀ (k : ℕ), (Sp fun x => f✝ x * x.ofLp 2 ^ k) = ∑ i ∈ rg (d + 1), s i * mo 0 0 (k + i)
    --> b : ∃ s, ∀ (k : ℕ), (Sp fun x => g✝ x * x.ofLp 2 ^ k) = ∑ i ∈ rg (d + 1), s i * mo 0 0 (k + i)
    --> ⊢ ∃ s, ∀ (k : ℕ), (Sp fun x => (fun x => f✝ x + g✝ x) x * x.ofLp 2 ^ k) = ∑ i ∈ rg (d + 1), s i * mo 0 0 (k + i)
    obtain ⟨s,hs⟩ := a; obtain ⟨t,ht⟩ := b; have := p.c; have := q.c
    --> s : ℕ → ℝ;  hs : ∀ (k : ℕ), (Sp fun x => f✝ x * x.ofLp 2 ^ k) = ∑ i ∈ rg (d + 1), s i * mo 0 0 (k + i)
    --> t : ℕ → ℝ;  ht : ∀ (k : ℕ), (Sp fun x => g✝ x * x.ofLp 2 ^ k) = ∑ i ∈ rg (d + 1), t i * mo 0 0 (k + i)
    --> this✝ : Continuous f✝;  this : Continuous g✝
    exact ⟨fun i => s i+t i, fun k => by simp (disch := fun_prop) only [add_mul, Sp_add, hs, ht, Finset.sum_add_distrib]⟩
  --> c : ℝ;  a✝ : Pl d f✝
  --> a : ∃ s, ∀ (k : ℕ), (Sp fun x => f✝ x * x.ofLp 2 ^ k) = ∑ i ∈ rg (d + 1), s i * mo 0 0 (k + i)
  --> ⊢ ∃ s, ∀ (k : ℕ), (Sp fun x => (fun x => c * f✝ x) x * x.ofLp 2 ^ k) = ∑ i ∈ rg (d + 1), s i * mo 0 0 (k + i)
  | smul c _ a => obtain ⟨s,hs⟩ := a; /-> s : ℕ → ℝ;  hs : ∀ (k : ℕ), (Sp fun x => f✝ x * x.ofLp 2 ^ k) = ∑ i ∈ rg (d + 1), s i * mo 0 0 (k + i) -/ exact ⟨fun i => c*s i, fun k => by simp only [mul_assoc, Sp_mul, hs, Finset.mul_sum]⟩
def dot (x y : Space) : ℝ := x 0*y 0+x 1*y 1+x 2*y 2
lemma dot_eq (x y : Space) : dot x y = inner ℝ x y := by simp [dot, PiLp.inner_apply, Fin.sum_univ_three, mul_comm]
lemma dot_mem {x y : Space} (h : ‖x‖=1) (k : ‖y‖=1) : dot x y ∈ Icc (-1) 1 := by
  have := abs_real_inner_le_norm x y
  --> this : |inner ℝ x y| ≤ ‖x‖ * ‖y‖
  rw [h,k,mul_one,← dot_eq] at this; /-> this : |dot x y| ≤ 1 -/ exact abs_le.1 this
@[fun_prop] lemma dot_c (x) : Continuous (dot x) := by unfold dot; /-> ⊢ Continuous fun y => x.ofLp 0 * y.ofLp 0 + x.ofLp 1 * y.ofLp 1 + x.ofLp 2 * y.ofLp 2 -/ fun_prop
lemma II_sum {ι} (s : Finset ι) (a : ι → ℝ) {F : ι → ℝ → ℝ} (h : ∀ i, Continuous (F i)) : II (fun c => ∑ i∈s, a i*F i c) = ∑ i∈s, a i*II (F i) := by
  unfold II; rw [intervalIntegral.integral_finset_sum fun i _ => ((h i).intervalIntegrable _ _).const_mul _]; /-> ⊢ ∑ i ∈ s, ∫ (x : ℝ) in -1..1, a i * F i x = ∑ i ∈ s, a i * ∫ (c : ℝ) in -1..1, F i c -/ simp
lemma funk {d q} (h : Pl d q) {n : Space} (hn : ‖n‖=1) : ∃ s : ℕ → ℝ, ∀ F : ℝ → ℝ, Continuous F → Sp (fun x => q x*F (dot n x)) = ∑ i∈rg (d+1), s i*II fun c => c^i*F c := by
  obtain ⟨R,hR⟩ : ∃ R : Space →ₗᵢ[ℝ] Space, R (ee 2) = n := ⟨(Submodule.reflection (ℝ ∙ (ee 2-n))ᗮ).toLinearIsometry, Submodule.reflection_sub (by simp [ee,hn])⟩
  obtain ⟨s,hs⟩ := (h.comp R.toLinearMap).dens
  --> s : ℕ → ℝ
  --> hs : ∀ (k : ℕ), (Sp fun x => q (R.toLinearMap x) * x.ofLp 2 ^ k) = ∑ i ∈ rg (d + 1), s i * mo 0 0 (k + i)
  have qc := h.c
  --> qc : Continuous q
  use fun i => s i/2
  --> ⊢ ∀ (F : ℝ → ℝ), Continuous F → (Sp fun x => q x * F (dot n x)) = ∑ i ∈ rg (d + 1), (fun i => s i / 2) i * II fun c => c ^ i * F c
  have p : ∀ p : Polynomial ℝ, Sp (fun x => q x*p.eval (dot n x)) = ∑ i∈rg (d+1), s i/2*II fun c => c^i*p.eval c := by
    intro p
    --> p : Polynomial ℝ
    induction p using Polynomial.induction_on' with
    | add p r a b =>
      --> r : Polynomial ℝ
      --> a : (Sp fun x => q x * Polynomial.eval (dot n x) p) = ∑ i ∈ rg (d + 1), s i / 2 * II fun c => c ^ i * Polynomial.eval c p
      --> b : (Sp fun x => q x * Polynomial.eval (dot n x) r) = ∑ i ∈ rg (d + 1), s i / 2 * II fun c => c ^ i * Polynomial.eval c r
      --> ⊢ (Sp fun x => q x * Polynomial.eval (dot n x) (p + r)) = ∑ i ∈ rg (d + 1), s i / 2 * II fun c => c ^ i * Polynomial.eval c (p + r)
      simp only [Polynomial.eval_add, mul_add]; rw [Sp_add (by fun_prop) (by fun_prop), a, b, ← Finset.sum_add_distrib]
      --> ⊢ ∑ x ∈ rg (d + 1), ((s x / 2 * II fun c => c ^ x * Polynomial.eval c p) + s x / 2 * II fun c => c ^ x * Polynomial.eval c r) = ∑ x ∈ rg (d + 1), s x / 2 * II fun c => c ^ x * Polynomial.eval c p + c ^ x * Polynomial.eval c r
      congr 1; ext i; unfold II; /-> i : ℕ  ⊢ (s i / 2 * ∫ (c : ℝ) in -1..1, (fun c => c ^ i * Polynomial.eval c p) c) + s i / 2 * ∫ (c : ℝ) in -1..1, (fun c => c ^ i * Polynomial.eval c r) c = s i / 2 * ∫ (c : ℝ) in -1..1, (fun c => c ^ i * Polynomial.eval c p + c ^ i * Polynomial.eval c r) c -/ rw [intervalIntegral.integral_add, mul_add] <;> apply Continuous.intervalIntegrable <;> fun_prop
    | monomial k a =>
      --> k : ℕ;  a : ℝ
      --> ⊢ (Sp fun x => q x * Polynomial.eval (dot n x) ((Polynomial.monomial k) a)) = ∑ i ∈ rg (d + 1), s i / 2 * II fun c => c ^ i * Polynomial.eval c ((Polynomial.monomial k) a)
      simp only [Polynomial.eval_monomial, mul_left_comm _ a, Sp_mul, II, intervalIntegral.integral_const_mul, ← Finset.mul_sum]
      --> ⊢ (a * Sp fun x => q x * dot n x ^ k) = a * ∑ i ∈ rg (d + 1), s i / 2 * ∫ (x : ℝ) in -1..1, x ^ i * x ^ k
      congr 1; rw [← Sp_rot R (by fun_prop)]
      --> ⊢ (Sp fun x => q (R x) * dot n (R x) ^ k) = ∑ i ∈ rg (d + 1), s i / 2 * ∫ (x : ℝ) in -1..1, x ^ i * x ^ k
      have : ∀ x, dot n (R x) = x 2 := fun x => by rw [dot_eq, ← hR, R.inner_map_map, ← dot_eq]; /-> x : Space  ⊢ dot (ee 2) x = x.ofLp 2 -/ simp [dot,ee]
      simp only [this]; erw [hs]; congr 1; ext i; simp only [mo_z, II, ← pow_add, add_comm k]; /-> i : ℕ  ⊢ s i * ((∫ (c : ℝ) in -1..1, c ^ (i + k)) / 2) = s i / 2 * ∫ (x : ℝ) in -1..1, x ^ (i + k) -/ ring
  intro F hF
  --> F : ℝ → ℝ;  hF : Continuous F
  choose P hP using fun m : ℕ => exists_polynomial_near_of_continuousOn (-1) 1 F hF.continuousOn (1/(m+1)) (by positivity)
  --> P : ℕ → Polynomial ℝ
  --> hP : ∀ (m : ℕ), ∀ x ∈ Icc (-1) 1, |Polynomial.eval x (P m) - F x| < 1 / (↑m + 1)
  have t : ∀ c∈Icc (-1:ℝ) 1, Tendsto (fun m => (P m).eval c) atTop (𝓝 (F c)) := fun c h =>
    tendsto_iff_norm_sub_tendsto_zero.2 (squeeze_zero (fun _ => norm_nonneg _) (fun m => (hP m c h).le) tendsto_one_div_add_atTop_nhds_zero_nat)
  have b : ∀ m (a : ℝ), ∀ c∈Icc (-1:ℝ) 1, ‖a*(P m).eval c‖ ≤ |a| *(|F c|+1) := fun m a c h => by
    --> m : ℕ;  a c : ℝ;  h : c ∈ Icc (-1) 1  ⊢ ‖a * Polynomial.eval c (P m)‖ ≤ |a| * (|F c| + 1)
    have := hP m c h
    --> this : |Polynomial.eval c (P m) - F c| < 1 / (↑m + 1)
    have : 1/((m:ℝ)+1) ≤ 1 := by rw [div_le_one (by positivity)]; /-> ⊢ 1 ≤ ↑m + 1 -/ simp
    rw [norm_eq_abs, abs_mul]; gcongr; /-> ⊢ |Polynomial.eval c (P m)| ≤ |F c| + 1 -/ linarith [abs_sub_abs_le_abs_sub ((P m).eval c) (F c)]
  refine tendsto_nhds_unique (l:=atTop) (f:=fun m => Sp fun x => q x*(P m).eval (dot n x)) ?_ ?_
  --> ⊢ Tendsto (fun m => Sp fun x => q x * Polynomial.eval (dot n x) (P m)) atTop (𝓝 (Sp fun x => q x * F (dot n x)))
  · exact (tendsto_integral_of_dominated_convergence _ (fun m => (spI (f:=fun x => q x*(P m).eval (dot n x)) (by fun_prop)).1) (spI (f:=fun x => |q x| *(|F (dot n x)|+1)) (by fun_prop)) (fun m => .of_forall fun x => b _ _ _ (dot_mem hn (by simp))) (.of_forall fun x => (t _ (dot_mem hn (by simp))).const_mul _)).div_const _
  --> ⊢ Tendsto (fun m => Sp fun x => q x * Polynomial.eval (dot n x) (P m)) atTop (𝓝 (∑ i ∈ rg (d + 1), …))
  simp only [p]; refine tendsto_finset_sum _ fun i _ => .const_mul _ ?_
  --> i : ℕ;  x✝ : i ∈ rg (d + 1)
  --> ⊢ Tendsto (fun m => II fun c => c ^ i * Polynomial.eval c (P m)) atTop (𝓝 (II fun c => c ^ i * F c))
  have u : uIoc (-1:ℝ) 1 ⊆ Icc (-1) 1 := by rw [uIoc_of_le (by norm_num)]; /-> ⊢ Ioc (-1) 1 ⊆ Icc (-1) 1 -/ exact Ioc_subset_Icc_self
  exact intervalIntegral.tendsto_integral_filter_of_dominated_convergence (fun c => |c^i| *(|F c|+1)) (.of_forall fun m => Continuous.aestronglyMeasurable (by fun_prop)) (.of_forall fun m => .of_forall fun c h => b _ _ _ (u h)) (Continuous.intervalIntegrable (by fun_prop) _ _) (.of_forall fun c h => (t c (u h)).const_mul _)
end PartA
noncomputable section PartB
open MeasureTheory Set Filter Topology Real
def Lam (f : Space → ℝ) (x : Space) : ℝ := -(LL 0 1 (LL 0 1 f) x+LL 0 2 (LL 0 2 f) x+LL 1 2 (LL 1 2 f) x)
def Dr (f g : Space → ℝ) : ℝ := Sp fun x => LL 0 1 f x*LL 0 1 g x+LL 0 2 f x*LL 0 2 g x+LL 1 2 f x*LL 1 2 g x
@[fun_prop] lemma LL_c {f : Space → ℝ} (h : Smo f) (i j) : Continuous (LL i j f) := (LL_sm h i j).continuous
@[fun_prop] lemma DD_c {f : Space → ℝ} (h : Smo f) (i) : Continuous (DD i f) := (DD_sm h i).continuous
lemma Dr_Lam {f g : Space → ℝ} (h : Smo f) (k : Smo g) : Dr f g = Sp fun x => f x*Lam g x := by
  have := h.continuous
  --> this : Continuous f
  have e : ∀ i j, i≠j → Sp (fun x => LL i j f x*LL i j g x+f x*LL i j (LL i j g) x) = 0 := fun i j n => by
    --> i j : Fin 3;  n : i ≠ j  ⊢ (Sp fun x => LL i j f x * LL i j g x + f x * LL i j (LL i j g) x) = 0
    rw [← Sp_LL (h.mul (LL_sm k i j)) i j n]; apply Sp_eq; intro x
    --> x : Space
    --> ⊢ LL i j f x * LL i j g x + f x * LL i j (LL i j g) x = LL i j (fun x => f x * LL i j g x) x
    have l := LL_sm k i j; generalize LL i j g = u at l
    --> u : Space → ℝ;  l : ContDiff ℝ (↑⊤) u
    --> ⊢ LL i j f x * u x + f x * LL i j u x = LL i j (fun x => f x * u x) x
    simp only [LL, DD_mul h l]; /-> ⊢ (x.ofLp i * DD j f x - x.ofLp j * DD i f x) * u x + f x * (x.ofLp i * DD j u x - x.ofLp j * DD i u x) = x.ofLp i * (DD j f x * u x + f x * DD j u x) - x.ofLp j * (DD i f x * u x + f x * DD i u x) -/ ring
  have a := e 0 1 (by decide); have b := e 0 2 (by decide); have c := e 1 2 (by decide)
  --> a : (Sp fun x => LL 0 1 f x * LL 0 1 g x + f x * LL 0 1 (LL 0 1 g) x) = 0
  --> b : (Sp fun x => LL 0 2 f x * LL 0 2 g x + f x * LL 0 2 (LL 0 2 g) x) = 0
  --> c : (Sp fun x => LL 1 2 f x * LL 1 2 g x + f x * LL 1 2 (LL 1 2 g) x) = 0
  simp only [Dr, Lam, ← neg_one_mul (_+_+_:ℝ), mul_left_comm _ (-1:ℝ), Sp_mul]
  --> ⊢ (Sp fun x => LL 0 1 f x * LL 0 1 g x + LL 0 2 f x * LL 0 2 g x + LL 1 2 f x * LL 1 2 g x) = -1 * Sp fun x => f x * (LL 0 1 (LL 0 1 g) x + LL 0 2 (LL 0 2 g) x + LL 1 2 (LL 1 2 g) x)
  simp (disch := fun_prop) only [mul_add, Sp_add] at a b c ⊢; linarith
lemma Lam_mon (a b c : ℕ) (x : Space) : Lam (mon a b c) x = (a+b+c)*(a+b+c+1)*mon a b c x - ‖x‖^2*(a*(a-1)*mon (a-2) b c x+b*(b-1)*mon a (b-2) c x+c*(c-1)*mon a b (c-2) x) := by
  unfold Lam LL; simp only [DD_mon]; ddsimp; simp only [DD_mon, nsq, mon]
  rcases a with _|_|a <;> rcases b with _|_|b <;> rcases c with _|_|c <;> simp <;> ring
def SM : Submodule ℝ (Space → ℝ) := ⟨⟨⟨{f | Smo f}, fun {f g} (a : Smo f) (b : Smo g) => a.add b⟩, (contDiff_const : Smo fun _ : Space => (0:ℝ))⟩, fun c f (h : Smo f) => h.const_smul c⟩
@[fun_prop] lemma SM_s (f : SM) : Smo f.1 := f.2
@[fun_prop] lemma SM_c (f : SM) : Continuous f.1 := (SM_s f).continuous
def symB {V} [AddCommGroup V] [Module ℝ V] (B : V → V → ℝ) (s : ∀ f g, B f g=B g f) (a : ∀ f g h, B (f+g) h=B f h+B g h) (m : ∀ (c:ℝ) f g, B (c•f) g=c*B f g) : V →ₗ[ℝ] V →ₗ[ℝ] ℝ :=
  LinearMap.mk₂ ℝ B a m (fun f g h => by simp only [s f, a]) (fun c f g => by simp only [s f, m, smul_eq_mul])
def B0 := symB (fun f g : SM => Sp fun x => f.1 x*g.1 x) (by simp [mul_comm])
  (fun f g h => by rw [← Sp_add (by fun_prop) (by fun_prop)]; simp [add_mul]) (by simp [mul_assoc, Sp_mul])
lemma SM_Da (f g : SM) (i x) : DD i (f+g).1 x = DD i f.1 x+DD i g.1 x := congrFun (DD_add f.2 g.2 i) x
lemma SM_Ds (c : ℝ) (f : SM) (i x) : DD i (c•f).1 x = c*DD i f.1 x := by
  change DD i (fun x => c*f.1 x) x=_; ddsimp; /-> ⊢ 0 * ↑f x + c * DD i (↑f) x = c * DD i (↑f) x -/ ring
def B1 := symB (fun f g : SM => Dr f.1 g.1) (by simp [Dr, mul_comm])
  (fun f g h => by unfold Dr; rw [← Sp_add (by fun_prop) (by fun_prop)]; apply Sp_eq; intro x; simp only [LL, SM_Da]; /-> x : Space  ⊢ (long) -/ ring)
  (fun c f g => by unfold Dr; rw [← Sp_mul]; apply Sp_eq; intro x; simp only [LL, SM_Ds]; ring)
lemma B0_e (f g) : B0 f g = Sp fun x => f.1 x*g.1 x := rfl
lemma B1_e (f g) : B1 f g = Dr f.1 g.1 := rfl
lemma B0_s (f g) : B0 f g=B0 g f := by simp [B0_e, mul_comm]
lemma B1_s (f g) : B1 f g=B1 g f := by simp [B1_e, Dr, mul_comm]
lemma B0_n (f) : 0 ≤ B0 f f := Sp_nn fun _ _ => mul_self_nonneg _
lemma B1_n (f) : 0 ≤ B1 f f := by rw [B1_e]; /-> ⊢ 0 ≤ Dr ↑f ↑f -/ exact Sp_nn fun _ _ => by simp only [← sq]; /-> x✝¹ : Space;  x✝ : ‖x✝¹‖ = 1  ⊢ 0 ≤ LL 0 1 (↑f) x✝¹ ^ 2 + LL 0 2 (↑f) x✝¹ ^ 2 + LL 1 2 (↑f) x✝¹ ^ 2 -/ positivity
def mn (a b c : ℕ) : SM := ⟨mon a b c, mon_sm a b c⟩
lemma B1_mn (g) (a b c : ℕ) : B1 g (mn a b c) = (a+b+c)*(a+b+c+1)*B0 g (mn a b c)-B0 g ((a*(a-1):ℝ)•mn (a-2) b c+(b*(b-1):ℝ)•mn a (b-2) c+(c*(c-1):ℝ)•mn a b (c-2)) := by
  rw [B1_e, Dr_Lam (SM_s _) (SM_s _), B0_e, B0_e, ← Sp_mul, ← Sp_sub (by fun_prop) (by fun_prop)]
  --> ⊢ (Sp fun x => ↑g x * Lam (↑(mn a b c)) x) = Sp fun x => (↑a + ↑b + ↑c) * (↑a + ↑b + ↑c + 1) * (↑g x * ↑(mn a b c) x) - ↑g x * ↑… x
  apply Sp_congr; intro x h; simp [mn, Lam_mon, h]; /-> x : Space;  h : ‖x‖ = 1  ⊢ ↑g x * ((↑a + ↑b + ↑c) * (↑a + ↑b + ↑c + 1) * mon a b c x - (↑a * (↑a - 1) * mon (a - 2) b c x + ↑b * (↑b - 1) * mon a (b - 2) c x + ↑c * (↑c - 1) * mon a b (c - 2) x)) = (↑a + ↑b + ↑c) * (↑a + ↑b + ↑c + 1) * (↑g x * mon a b c x) - ↑g x * (↑a * (↑a - 1) * mon (a - 2) b c x + ↑b * (↑b - 1) * mon a (b - 2) c x + ↑c * (↑c - 1) * mon a b (c - 2) x) -/ ring
lemma poinc0 (f : SM) (o : ∀ a b c, a+b+c<2 → B0 f (mn a b c)=0) : 6*B0 f f ≤ B1 f f := by
  let E (l : ℕ) : Submodule ℝ SM := ⟨⟨⟨{p | (∀ g, B1 g p = l*(l+1)*B0 g p) ∧ (l<2 → B0 f p=0)}, fun a b => ⟨by simp [a.1,b.1,mul_add], fun h => by simp [a.2 h,b.2 h]⟩⟩, by simp⟩, fun c p a => ⟨fun g => by simp [a.1]; ring, fun h => by simp [a.2 h]⟩⟩
  let F (n : ℕ) := ⨆ l∈rg n, E l
  have EF : ∀ {l n}, l<n → E l ≤ F n := fun h => le_biSup E (by simpa using h)
  have FF : ∀ {l n}, l≤n → F l ≤ F n := fun h => biSup_mono fun i k => by simp at *; /-> l✝ n✝ : ℕ;  h : l✝ ≤ n✝;  i : ℕ;  o : ∀ (a b c : ℕ), a + b + c ≤ 1 → (B0 f) (mn a b c) = 0;  k : i < l✝  ⊢ i < n✝ -/ omega
  have m : ∀ n a b c, a+b+c<n → mn a b c∈F n := by
    intro n; induction n with
    --> ⊢ ∀ (a b c : ℕ), a + b + c < 0 → mn a b c ∈ F 0
    | zero => simp
    | succ n ih =>
      --> n : ℕ;  ih : ∀ (a b c : ℕ), a + b + c < n → mn a b c ∈ F n
      --> ⊢ ∀ (a b c : ℕ), a + b + c < n + 1 → mn a b c ∈ F (n + 1)
      intro a b c h
      --> a b c : ℕ;  h : a + b + c < n + 1
      by_cases l : a+b+c<n
      --> l : a + b + c < n
      · exact FF n.le_succ (ih _ _ _ l)
      --> l : ¬a + b + c < n
      have e : a+b+c=n := by omega
      have z : ∀ k : ℕ, k<2 → (k*(k-1):ℝ)=0 := fun k h => by interval_cases k <;> simp
      have s : ∀ (k : ℕ) v, (2≤k → v∈F n) → (k*(k-1):ℝ)•v∈F n := fun k v h => by
        --> k : ℕ;  v : ↥SM;  h : 2 ≤ k → v ∈ F n  ⊢ (↑k * (↑k - 1)) • v ∈ F n
        by_cases l : k<2
        --> l : k < 2
        · simp [z k l]
        --> l : ¬k < 2
        · exact (F n).smul_mem _ (h (by omega))
      have q := add_mem (add_mem (s a _ fun _ => ih (a-2) b c (by omega)) (s b _ fun _ => ih a (b-2) c (by omega))) (s c _ fun _ => ih a b (c-2) (by omega))
      --> q : (↑a * (↑a - 1)) • mn (a - 2) b c + (↑b * (↑b - 1)) • mn a (b - 2) c + (↑c * (↑c - 1)) • mn a b (c - 2) ∈ F n
      obtain ⟨p,hp⟩ := (Submodule.mem_iSup_finset_iff_exists_sum _ _).1 q
      --> p : (i : ℕ) → ↥(E i)
      --> hp : ∑ i ∈ rg n, ↑(p i) = (↑a * (↑a - 1)) • mn (a - 2) b c + (↑b * (↑b - 1)) • mn a (b - 2) c + (↑c * (↑c - 1)) • mn a b (c - 2)
      let u : SM := ∑ l∈rg n, (1/(n*(n+1)-l*(l+1)):ℝ)•(p l).1
      have hu : u∈F (n+1) := sum_mem fun l h => Submodule.smul_mem _ _ (EF (by simp at h; omega) (p l).2)
      refine (Submodule.sub_mem_iff_left _ hu).1 (EF n.lt_succ_self ⟨fun g => ?_, fun h => ?_⟩)
      --> g : ↥SM  ⊢ (B1 g) (mn a b c - u) = ↑n * (↑n + 1) * (B0 g) (mn a b c - u)
      · rw [map_sub, map_sub, B1_mn, ← hp, show (a+b+c:ℝ)=n by exact_mod_cast e, sub_sub, mul_sub]; congr 1
        --> ⊢ (B0 g) (∑ i ∈ rg n, ↑(p i)) + (B1 g) u = ↑n * (↑n + 1) * (B0 g) u
        simp only [u, map_sum, map_smul, Finset.mul_sum, ← Finset.sum_add_distrib, smul_eq_mul]
        --> ⊢ ∑ x ∈ rg n, ((B0 g) ↑(p x) + 1 / (↑n * (↑n + 1) - ↑x * (↑x + 1)) * (B1 g) ↑(p x)) = ∑ i ∈ rg n, ↑n * (↑n + 1) * (1 / (↑n * (↑n + 1) - ↑i * (↑i + 1)) * (B0 g) ↑(p i))
        refine Finset.sum_congr rfl fun l h => ?_
        --> l : ℕ;  h : l ∈ rg n
        --> ⊢ (B0 g) ↑(p l) + 1 / (↑n * (↑n + 1) - ↑l * (↑l + 1)) * (B1 g) ↑(p l) = ↑n * (↑n + 1) * (1 / (↑n * (↑n + 1) - ↑l * (↑l + 1)) * (B0 g) ↑(p l))
        have : (l:ℝ)<n := by simpa using h
        have : (n*(n+1)-l*(l+1):ℝ)≠0 := (sub_pos.2 (by gcongr)).ne'
        rw [(p l).2.1]; field_simp; /-> ⊢ (B0 g) ↑(p l) * (↑n * (↑n + 1) - ↑l * (↑l + 1) + ↑l * (↑l + 1)) = (B0 g) ↑(p l) * ↑n * (↑n + 1) -/ ring
      --> h : n < 2  ⊢ (B0 f) (mn a b c - u) = 0
      · rw [map_sub, o _ _ _ (by omega), map_sum, Finset.sum_eq_zero, sub_zero]
        --> ⊢ ∀ x ∈ rg n, (B0 f) ((1 / (↑n * (↑n + 1) - ↑x * (↑x + 1))) • ↑(p x)) = 0
        intro l k; /-> l : ℕ;  k : l ∈ rg n  ⊢ (B0 f) ((1 / (↑n * (↑n + 1) - ↑l * (↑l + 1))) • ↑(p l)) = 0 -/ rw [map_smul, (p l).2.2 (by simp at k; omega), smul_zero]
  have key : ∀ n, ∀ q∈F n, 6*B0 f f ≤ B1 f f+6*B0 (f-q) (f-q) := by
    intro n q h
    --> n : ℕ;  q : ↥SM;  h : q ∈ F n
    obtain ⟨p,rfl⟩ := (Submodule.mem_iSup_finset_iff_exists_sum _ _).1 h
    --> p : (i : ℕ) → ↥(E i);  h : ∑ i ∈ rg n, ↑(p i) ∈ F n
    --> ⊢ 6 * (B0 f) f ≤ (B1 f) f + 6 * (B0 (f - ∑ i ∈ rg n, ↑(p i))) (f - ∑ i ∈ rg n, ↑(p i))
    have or : ∀ l k, l≠k → B0 (p l) (p k)=0 := fun l k h => by
      --> l k : ℕ;  h : l ≠ k  ⊢ (B0 ↑(p l)) ↑(p k) = 0
      have a := (p k).2.1 (p l); rw [B1_s, (p l).2.1, B0_s] at a
      --> a : ↑l * (↑l + 1) * (B0 ↑(p l)) ↑(p k) = ↑k * (↑k + 1) * (B0 ↑(p l)) ↑(p k)
      have : (l:ℝ)-k≠0 := sub_ne_zero.2 (by exact_mod_cast h)
      apply mul_left_cancel₀ (mul_ne_zero this (by positivity : (l+k+1:ℝ)≠0)); /-> ⊢ (↑l - ↑k) * (↑l + ↑k + 1) * (B0 ↑(p l)) ↑(p k) = (↑l - ↑k) * (↑l + ↑k + 1) * 0 -/ linarith
    let t (l : ℕ) : ℝ := if l<2 then 0 else 6/(l*(l+1))
    have ex : ∀ (B : SM →ₗ[ℝ] SM →ₗ[ℝ] ℝ) (t : ℕ → ℝ), (∀ f g, B f g=B g f) → (∀ l k, l≠k → B (p l) (p k)=0) → B (f-∑ l∈rg n, t l•(p l).1) (f-∑ l∈rg n, t l•(p l).1) = B f f+∑ l∈rg n, (t l^2*B (p l) (p l)-2*t l*B f (p l)) := by
      intro B t s o
      --> B : ↥SM →ₗ[ℝ] ↥SM →ₗ[ℝ] ℝ;  s : ∀ (f g : ↥SM), (B f) g = (B g) f
      --> o : ∀ (l k : ℕ), l ≠ k → (B ↑(p l)) ↑(p k) = 0
      simp only [map_sub, LinearMap.sub_apply, map_sum, LinearMap.sum_apply, map_smul, LinearMap.smul_apply, smul_eq_mul]
      --> ⊢ (B f) f - ∑ x ∈ rg n, t x * (B ↑(p x)) f - ∑ x ∈ rg n, t x * ((B f) ↑(p x) - ∑ x_1 ∈ rg n, t x_1 * (B ↑(p x_1)) ↑(p x)) = …
      rw [sub_sub, ← Finset.sum_add_distrib, sub_eq_add_neg, ← Finset.sum_neg_distrib]; congr 1
      --> ⊢ ∑ x ∈ rg n, -(t x * (B ↑(p x)) f + …) = …
      refine Finset.sum_congr rfl fun l h => ?_
      --> l : ℕ;  h : l ∈ rg n
      --> ⊢ -(t l * (B ↑(p l)) f + t l * ((B f) ↑(p l) - ∑ x ∈ rg n, t x * (B ↑(p x)) ↑(p l))) = t l ^ 2 * (B ↑(p l)) ↑(p l) - 2 * t l * (B f) ↑(p l)
      rw [Finset.sum_eq_single_of_mem l h (fun k _ h => by simp [o k l h]), s _ f]; /-> ⊢ -(t l * (B f) ↑(p l) + t l * ((B f) ↑(p l) - t l * (B ↑(p l)) ↑(p l))) = … -/ ring
    have a := B1_n (f-∑ l∈rg n, t l•(p l).1)
    --> a : 0 ≤ (B1 (f - ∑ l ∈ rg n, t l • ↑(p l))) (f - ∑ l ∈ rg n, t l • ↑(p l))
    rw [ex B1 t B1_s (fun l k h => by rw [(p k).2.1, or l k h, mul_zero])] at a
    --> a : 0 ≤ (B1 f) f + ∑ l ∈ rg n, (t l ^ 2 * (B1 ↑(p l)) ↑(p l) - 2 * t l * (B1 f) ↑(p l))
    have b := ex B0 (fun _ => 1) B0_s or; simp only [one_smul] at b
    --> b : (B0 (f - ∑ x ∈ rg n, ↑(p x))) (f - ∑ x ∈ rg n, ↑(p x)) = (B0 f) f + ∑ l ∈ rg n, (1 ^ 2 * (B0 ↑(p l)) ↑(p l) - 2 * 1 * (B0 f) ↑(p l))
    rw [b]
    --> ⊢ 6 * (B0 f) f ≤ (B1 f) f + 6 * ((B0 f) f + ∑ l ∈ rg n, (1 ^ 2 * (B0 ↑(p l)) ↑(p l) - 2 * 1 * (B0 f) ↑(p l)))
    have : ∑ l∈rg n, (t l^2*B1 (p l) (p l)-2*t l*B1 f (p l)) ≤ 6*∑ l∈rg n, (1^2*B0 (p l) (p l)-2*1*B0 f (p l)) := by
      rw [Finset.mul_sum]; refine Finset.sum_le_sum fun l _ => ?_
      --> l : ℕ;  x✝ : l ∈ rg n  ⊢ t l ^ 2 * (B1 ↑(p l)) ↑(p l) - 2 * t l * (B1 f) ↑(p l) ≤ 6 * …
      have := B0_n (p l)
      --> this : 0 ≤ (B0 ↑(p l)) ↑(p l)
      by_cases h : l<2
      --> h : l < 2
      · simp only [t, if_pos h, (p l).2.2 h]; /-> ⊢ 0 ^ 2 * (B1 ↑(p l)) ↑(p l) - 2 * 0 * (B1 f) ↑(p l) ≤ 6 * (1 ^ 2 * (B0 ↑(p l)) ↑(p l) - 2 * 1 * 0) -/ linarith
      --> h : ¬l < 2
      have l2 : (2:ℝ) ≤ l := by exact_mod_cast not_lt.1 h
      have e : t l*(l*(l+1))=6 := by simp only [t, if_neg h]; /-> ⊢ 6 / (↑l * (↑l + 1)) * (↑l * (↑l + 1)) = 6 -/ field_simp
      have : t l ≤ 1 := by simp only [t, if_neg h]; rw [div_le_one (by positivity)]; /-> ⊢ 6 ≤ ↑l * (↑l + 1) -/ nlinarith
      simp only [(p l).2.1]
      --> ⊢ t l ^ 2 * (↑l * (↑l + 1) * (B0 ↑(p l)) ↑(p l)) - 2 * t l * (↑l * (↑l + 1) * (B0 f) ↑(p l)) ≤ …
      linear_combination (t l*B0 (p l) (p l)-2*B0 f (p l))*e+6*B0 (p l) (p l)*this
    linarith
  refine le_of_forall_pos_le_add fun ε he => ?_
  --> ε : ℝ;  he : 0 < ε  ⊢ 6 * (B0 f) f ≤ (B1 f) f + ε
  let A : Subalgebra ℝ C(S2,ℝ) := {
    carrier := {g | ∃ d p, Pl d p ∧ ∀ x, g x=p x}
    mul_mem' := fun ⟨_,_,a,e⟩ ⟨_,_,b,k⟩ => ⟨_,_,a.mul b, fun x => by simp [e,k]⟩
    add_mem' := fun ⟨d,_,a,e⟩ ⟨c,_,b,k⟩ => ⟨d+c,_,(a.mono (by omega)).add (b.mono (by omega)), fun x => by simp [e,k]⟩
    algebraMap_mem' := fun c => ⟨0,_,Pl.const 0 c, by simp⟩ }
  obtain ⟨⟨g,d,p,hp,e⟩,hg⟩ := ContinuousMap.exists_mem_subalgebra_near_continuous_of_separatesPoints A (fun x y h => by
    --> x y : ↑S2;  h : x ≠ y  ⊢ ∃ f ∈ (fun f => ⇑f) '' ↑A, f x ≠ f y
    obtain ⟨i,hi⟩ : ∃ i, x.1 i≠y.1 i := by contrapose! h; ext i; /-> h : ∀ (i : Fin 3), (↑x).ofLp i = (↑y).ofLp i;  i : Fin 3  ⊢ (↑x).ofLp i = (↑y).ofLp i -/ exact h i
    exact ⟨_,⟨⟨fun x => x.1 i, by fun_prop⟩,⟨1,_,Pl.co i,fun _ => rfl⟩,rfl⟩,hi⟩) (fun x => f.1 x) (by fun_prop) (√(ε/6)) (by positivity)
  --> g : C(↑S2, ℝ);  d : ℕ;  p : Space → ℝ;  hp : Pl d p;  e : ∀ (x : ↑S2), g x = p ↑x
  --> hg : ∀ (x : ↑S2), ‖↑⟨g, ⋯⟩ x - ↑f ↑x‖ < √(ε / 6)
  have pm : ∀ p (h : Pl d p), (⟨p,h.sm⟩:SM)∈F (d+1) := fun p h => by
    --> hp : Pl d p✝;  e : ∀ (x : ↑S2), g x = p✝ ↑x;  h : Pl d p  ⊢ ⟨p, ⋯⟩ ∈ F (d + 1)
    induction h with
    --> a b c : ℕ;  h : a + b + c ≤ d  ⊢ ⟨mon a b c, ⋯⟩ ∈ F (d + 1)
    | mon a b c h => exact m _ _ _ _ (by omega)
    --> a✝¹ : Pl d f✝;  a✝ : Pl d g✝;  a : ⟨f✝, ⋯⟩ ∈ F (d + 1);  b : ⟨g✝, ⋯⟩ ∈ F (d + 1)
    --> ⊢ ⟨fun x => f✝ x + g✝ x, ⋯⟩ ∈ F (d + 1)
    | add _ _ a b => exact add_mem a b
    --> c : ℝ;  a✝ : Pl d f✝;  a : ⟨f✝, ⋯⟩ ∈ F (d + 1)  ⊢ ⟨fun x => c * f✝ x, ⋯⟩ ∈ F (d + 1)
    | smul c _ a => exact (F _).smul_mem c a
  have := key _ _ (pm p hp)
  --> this : 6 * (B0 f) f ≤ (B1 f) f + 6 * (B0 (f - ⟨p, ⋯⟩)) (f - ⟨p, ⋯⟩)
  have : B0 (f-⟨p,hp.sm⟩) (f-⟨p,hp.sm⟩) ≤ ε/6 := by
    rw [B0_e]; refine Sp_le ((SM_c _).mul (SM_c _)) fun x h => ?_
    --> x : Space;  h : ‖x‖ = 1  ⊢ ↑(f - ⟨p, ⋯⟩) x * ↑(f - ⟨p, ⋯⟩) x ≤ ε / 6
    have := hg ⟨x, by simpa⟩
    --> this : ‖↑⟨g, ⋯⟩ ⟨x, ⋯⟩ - ↑f ↑⟨x, ⋯⟩‖ < √(ε / 6)
    rw [lt_sqrt (norm_nonneg _)] at this
    --> this : ‖↑⟨g, ⋯⟩ ⟨x, ⋯⟩ - ↑f ↑⟨x, ⋯⟩‖ ^ 2 < ε / 6
    simp [e] at this; change (f.1 x-p x)*(f.1 x-p x) ≤ _; /-> this : (p x - ↑f x) ^ 2 < ε / 6  ⊢ (↑f x - p x) * (↑f x - p x) ≤ ε / 6 -/ linarith
  linarith
def pj (f : Space → ℝ) (a b c : ℕ) := Sp fun x => f x*mon a b c x
lemma poinc {f : Space → ℝ} (h : Smo f) : pj f 0 0 0^2+3*(pj f 1 0 0^2+pj f 0 1 0^2+pj f 0 0 1^2) ≤ Sp (fun x => f x*f x) ∧
    6*Sp (fun x => f x*f x) ≤ Dr f f+6*pj f 0 0 0^2+12*(pj f 1 0 0^2+pj f 0 1 0^2+pj f 0 0 1^2) := by
  obtain ⟨F,rfl⟩ : ∃ F : SM, F.1=f := ⟨⟨f,h⟩,rfl⟩
  --> ⊢ (pj (↑F) 0 0 0 ^ 2 + 3 * (pj (↑F) 1 0 0 ^ 2 + pj (↑F) 0 1 0 ^ 2 + pj (↑F) 0 0 1 ^ 2) ≤ Sp fun x => ↑F x * ↑F x) ∧ (6 * Sp fun x => ↑F x * ↑F x) ≤ Dr ↑F ↑F + 6 * pj (↑F) 0 0 0 ^ 2 + 12 * (pj (↑F) 1 0 0 ^ 2 + pj (↑F) 0 1 0 ^ 2 + pj (↑F) 0 0 1 ^ 2)
  have p : ∀ a b c, pj F.1 a b c=B0 F (mn a b c) := fun _ _ _ => rfl
  have mm : ∀ a b c p q r, B0 (mn a b c) (mn p q r)=mo (a+p) (b+q) (c+r) := fun a b c p q r => by
    --> a b c p q r : ℕ  ⊢ (B0 (mn a b c)) (mn p q r) = mo (a + p) (b + q) (c + r)
    rw [B0_e]; apply Sp_eq; intro x; simp only [mn,mon]; /-> x : Space  ⊢ x.ofLp 0 ^ a * x.ofLp 1 ^ b * x.ofLp 2 ^ c * (x.ofLp 0 ^ p * x.ofLp 1 ^ q * x.ofLp 2 ^ r) = x.ofLp 0 ^ (a + p) * x.ofLp 1 ^ (b + q) * x.ofLp 2 ^ (c + r) -/ ring
  let g := F-(B0 F (mn 0 0 0)•mn 0 0 0+(3*B0 F (mn 1 0 0))•mn 1 0 0+(3*B0 F (mn 0 1 0))•mn 0 1 0+(3*B0 F (mn 0 0 1))•mn 0 0 1)
  have a := B0_n g
  --> a : 0 ≤ (B0 g) g
  have b := poinc0 g fun a b c h => by
    --> a b c : ℕ;  h : a + b + c < 2  ⊢ (B0 g) (mn a b c) = 0
    obtain ⟨rfl,rfl,rfl⟩|⟨rfl,rfl,rfl⟩|⟨rfl,rfl,rfl⟩|⟨rfl,rfl,rfl⟩ : a=0∧b=0∧c=0 ∨ a=1∧b=0∧c=0 ∨ a=0∧b=1∧c=0 ∨ a=0∧b=0∧c=1 := by omega
    --> ⊢ (B0 g) (mn 0 0 0) = 0
    all_goals (norm_num [g,mm,mo_eq,dfa] <;> ring)
  --> b : 6 * (B0 g) g ≤ (B1 g) g
  have s0 := fun a b c => B0_s (mn a b c) F
  --> s0 : ∀ (a b c : ℕ), (B0 (mn a b c)) F = (B0 F) (mn a b c)
  have s1 := fun a b c => B1_s (mn a b c) F
  --> s1 : ∀ (a b c : ℕ), (B1 (mn a b c)) F = (B1 F) (mn a b c)
  norm_num [g,s0,s1,B1_mn,mm,mo_eq,dfa] at a b
  simp only [p, ← B0_e, ← B1_e]; /-> ⊢ (B0 F) (mn 0 0 0) ^ 2 + 3 * ((B0 F) (mn 1 0 0) ^ 2 + (B0 F) (mn 0 1 0) ^ 2 + (B0 F) (mn 0 0 1) ^ 2) ≤ (B0 F) F ∧ 6 * (B0 F) F ≤ (B1 F) F + 6 * (B0 F) (mn 0 0 0) ^ 2 + 12 * ((B0 F) (mn 1 0 0) ^ 2 + (B0 F) (mn 0 1 0) ^ 2 + (B0 F) (mn 0 0 1) ^ 2) -/ constructor <;> linarith
def Ric (l a b : ℝ) : Prop := ∃ P Q R : ℝ → ℝ, (∀ r, HasDerivAt P (Q r) r) ∧ (∀ r, HasDerivAt Q (R r) r) ∧ ∀ r∈Icc a b, 0<P r ∧ r*R r+2*(l+1-25/3*r)*Q r+(50/3*(2-l)-5/9*r)*P r ≤ 0
macro "pder" : tactic => `(tactic| (refine (DifferentiableAt.hasDerivAt (by fun_prop)).congr_deriv ?_; simp (disch := fun_prop) only [deriv_fun_add, deriv_fun_sub, deriv_div_const, deriv_const_mul_field', deriv_pow_field, deriv_const', deriv_id'']; try (norm_num <;> ring)))
lemma ric_a : Ric 0 (0) (19/250) := by
  refine ⟨fun r => 23427500000*r^2/3 - 8433890000*r/3 + 168652800, fun r => 46855000000*r/3 - 8433890000/3, fun r => 46855000000/3, fun r => ?_, fun r => ?_, fun r h => ?_⟩
  --> r : ℝ
  --> ⊢ HasDerivAt (fun r => 23427500000 * r ^ 2 / 3 - 8433890000 * r / 3 + 168652800) ((fun r => 46855000000 * r / 3 - 8433890000 / 3) r) r
  · pder
  --> r : ℝ  ⊢ HasDerivAt (fun r => 46855000000 * r / 3 - 8433890000 / 3) ((fun r => 46855000000 / 3) r) r
  · pder
  --> r : ℝ;  h : r ∈ Icc 0 (19 / 250)
  --> ⊢ 0 < (fun r => 23427500000 * r ^ 2 / 3 - 8433890000 * r / 3 + 168652800) r ∧ r * (fun r => 46855000000 / 3) r + 2 * (0 + 1 - 25 / 3 * r) * (fun r => 46855000000 * r / 3 - 8433890000 / 3) r + (50 / 3 * (2 - 0) - 5 / 9 * r) * (fun r => 23427500000 * r ^ 2 / 3 - 8433890000 * r / 3 + 168652800) r ≤ 0
  have p := sub_nonneg.2 h.1; have q := sub_nonneg.2 h.2
  --> p : 0 ≤ r - 0;  q : 0 ≤ 19 / 250 - r
  constructor <;> linarith [mul_nonneg (pow_nonneg p 0) (pow_nonneg q 3), mul_nonneg (pow_nonneg p 1) (pow_nonneg q 2), mul_nonneg (pow_nonneg p 2) (pow_nonneg q 1), mul_nonneg (pow_nonneg p 3) (pow_nonneg q 0)]
lemma ric_b : Ric 0 (19/250) (3549/12500) := by
  refine ⟨fun r => -81403906250*r^4/81 + 23547312500*r^3/27 - 137537358125*r^2/9 + 16312082375*r/3 - 325220313, fun r => -325615625000*r^3/81 + 23547312500*r^2/9 - 275074716250*r/9 + 16312082375/3, fun r => -325615625000*r^2/27 + 47094625000*r/9 - 275074716250/9, fun r => ?_, fun r => ?_, fun r h => ?_⟩
  --> r : ℝ
  --> ⊢ HasDerivAt (fun r => -81403906250 * r ^ 4 / 81 + 23547312500 * r ^ 3 / 27 - 137537358125 * r ^ 2 / 9 + 16312082375 * r / 3 - 325220313) ((fun r => -325615625000 * r ^ 3 / 81 + 23547312500 * r ^ 2 / 9 - 275074716250 * r / 9 + 16312082375 / 3) r) r
  · pder
  --> r : ℝ
  --> ⊢ HasDerivAt (fun r => -325615625000 * r ^ 3 / 81 + 23547312500 * r ^ 2 / 9 - 275074716250 * r / 9 + 16312082375 / 3) ((fun r => -325615625000 * r ^ 2 / 27 + 47094625000 * r / 9 - 275074716250 / 9) r) r
  · pder
  --> r : ℝ;  h : r ∈ Icc (19 / 250) (3549 / 12500)  ⊢ (long)
  have p := sub_nonneg.2 h.1; have q := sub_nonneg.2 h.2
  --> p : 0 ≤ r - 19 / 250;  q : 0 ≤ 3549 / 12500 - r  ⊢ (long)
  constructor <;> linarith [mul_nonneg (pow_nonneg p 0) (pow_nonneg q 5), mul_nonneg (pow_nonneg p 1) (pow_nonneg q 4), mul_nonneg (pow_nonneg p 2) (pow_nonneg q 3), mul_nonneg (pow_nonneg p 3) (pow_nonneg q 2), mul_nonneg (pow_nonneg p 4) (pow_nonneg q 1), mul_nonneg (pow_nonneg p 5) (pow_nonneg q 0)]
lemma ric_c (b : ℝ) : Ric 0 (3549/12500) (b) := by
  refine ⟨fun r => 8811553750*r^2/9 - 350935225*r + 20814824, fun r => 17623107500*r/9 - 350935225, fun r => 17623107500/9, fun r => ?_, fun r => ?_, fun r h => ?_⟩
  --> r : ℝ
  --> ⊢ HasDerivAt (fun r => 8811553750 * r ^ 2 / 9 - 350935225 * r + 20814824) ((fun r => 17623107500 * r / 9 - 350935225) r) r
  · pder
  --> r : ℝ  ⊢ HasDerivAt (fun r => 17623107500 * r / 9 - 350935225) ((fun r => 17623107500 / 9) r) r
  · pder
  --> r : ℝ;  h : r ∈ Icc (3549 / 12500) b
  --> ⊢ 0 < (fun r => 8811553750 * r ^ 2 / 9 - 350935225 * r + 20814824) r ∧ r * (fun r => 17623107500 / 9) r + 2 * (0 + 1 - 25 / 3 * r) * (fun r => 17623107500 * r / 9 - 350935225) r + (50 / 3 * (2 - 0) - 5 / 9 * r) * (fun r => 8811553750 * r ^ 2 / 9 - 350935225 * r + 20814824) r ≤ 0
  have p := sub_nonneg.2 h.1; have q := sub_nonneg.2 h.2
  --> p : 0 ≤ r - 3549 / 12500;  q : 0 ≤ b - r
  constructor <;> linarith [pow_nonneg p 0, pow_nonneg p 1, pow_nonneg p 2, pow_nonneg p 3]
lemma ric_d : Ric 1 0 (3003/12500) := by
  refine ⟨fun r => -19355468750*r^5/243 + 1019140625*r^4/81 - 553765625*r^3/27 + 96321875*r^2/9 - 2018433425*r/3 + 161424674, fun r => -96777343750*r^4/243 + 4076562500*r^3/81 - 553765625*r^2/9 + 192643750*r/9 - 2018433425/3, fun r => -387109375000*r^3/243 + 4076562500*r^2/27 - 1107531250*r/9 + 192643750/9, fun r => ?_, fun r => ?_, fun r h => ?_⟩
  --> r : ℝ
  --> ⊢ HasDerivAt (fun r => -19355468750 * r ^ 5 / 243 + 1019140625 * r ^ 4 / 81 - 553765625 * r ^ 3 / 27 + 96321875 * r ^ 2 / 9 - 2018433425 * r / 3 + 161424674) ((fun r => -96777343750 * r ^ 4 / 243 + 4076562500 * r ^ 3 / 81 - 553765625 * r ^ 2 / 9 + 192643750 * r / 9 - 2018433425 / 3) r) r
  · pder
  --> r : ℝ
  --> ⊢ HasDerivAt (fun r => -96777343750 * r ^ 4 / 243 + 4076562500 * r ^ 3 / 81 - 553765625 * r ^ 2 / 9 + 192643750 * r / 9 - 2018433425 / 3) ((fun r => -387109375000 * r ^ 3 / 243 + 4076562500 * r ^ 2 / 27 - 1107531250 * r / 9 + 192643750 / 9) r) r
  · pder
  --> r : ℝ;  h : r ∈ Icc 0 (3003 / 12500)  ⊢ (long)
  have p := sub_nonneg.2 h.1; have q := sub_nonneg.2 h.2
  --> p : 0 ≤ r - 0;  q : 0 ≤ 3003 / 12500 - r  ⊢ (long)
  constructor <;> linarith [mul_nonneg (pow_nonneg p 0) (pow_nonneg q 6), mul_nonneg (pow_nonneg p 1) (pow_nonneg q 5), mul_nonneg (pow_nonneg p 2) (pow_nonneg q 4), mul_nonneg (pow_nonneg p 3) (pow_nonneg q 3), mul_nonneg (pow_nonneg p 4) (pow_nonneg q 2), mul_nonneg (pow_nonneg p 5) (pow_nonneg q 1), mul_nonneg (pow_nonneg p 6) (pow_nonneg q 0)]
lemma ric_e (b : ℝ) : Ric 1 (3003/12500) b := by
  refine ⟨fun r => r-6/25, fun _ => 1, fun _ => 0, fun r => (hasDerivAt_id r).sub_const _, fun r => hasDerivAt_const _ _, fun r h => ?_⟩
  --> r : ℝ;  h : r ∈ Icc (3003 / 12500) b
  --> ⊢ 0 < (fun r => r - 6 / 25) r ∧ r * (fun x => 0) r + 2 * (1 + 1 - 25 / 3 * r) * (fun x => 1) r + (50 / 3 * (2 - 1) - 5 / 9 * r) * (fun r => r - 6 / 25) r ≤ 0
  have := h.1; /-> this : 3003 / 12500 ≤ r -/ constructor <;> nlinarith
def GG (l : ℝ) (u v : ℝ → ℝ) (r : ℝ) := r^2*v r^2+(l*(l+1)-50*r+70*r^2)*u r^2
lemma Ric.int {l a b} (h : Ric l a b) {u v : ℝ → ℝ} (d : ∀ r, HasDerivAt u (v r) r) (c : Continuous v) (a0 : 0≤a) (ab : a≤b) (ha : a=0 ∨ u a=0) (hb : u b=0) : 0 ≤ ∫ r in a..b, GG l u v r := by
  obtain ⟨P,Q,R,p,q,h⟩ := h
  --> P Q R : ℝ → ℝ;  p : ∀ (r : ℝ), HasDerivAt P (Q r) r;  q : ∀ (r : ℝ), HasDerivAt Q (R r) r
  --> h : ∀ r ∈ Icc a b, 0 < P r ∧ r * R r + 2 * (l + 1 - 25 / 3 * r) * Q r + (50 / 3 * (2 - l) - 5 / 9 * r) * P r ≤ 0
  have cu : Continuous u := continuous_iff_continuousAt.2 fun r => (d r).continuousAt
  have D := fun r (k : r∈Icc a b) => ((hasDerivAt_id' r).fun_mul ((((hasDerivAt_id' r).const_mul (25/3)).const_sub l).fun_add ((hasDerivAt_id' r).fun_mul ((q r).fun_div (p r) (h r k).1.ne')))).fun_mul ((d r).fun_mul (d r))
  --> D : ∀ r ∈ Icc a b, HasDerivAt (fun i => i * (l - 25 / 3 * i + i * (Q i / P i)) * (u i * u i)) ((1 * (l - 25 / 3 * r + r * (Q r / P r)) + r * (-(25 / 3 * 1) + (1 * (Q r / P r) + r * ((R r * P r - Q r * Q r) / P r ^ 2)))) * (u r * u r) + r * (l - 25 / 3 * r + r * (Q r / P r)) * (v r * u r + u r * v r)) r
  refine le_trans ?_ (intervalIntegral.sub_le_integral_of_hasDeriv_right_of_le ab (fun r k => (D r k).continuousAt.continuousWithinAt) (fun r k => (D r (Ioo_subset_Icc_self k)).hasDerivWithinAt) (Continuous.integrableOn_Icc (by unfold GG; fun_prop)) fun r k => ?_)
  --> ⊢ 0 ≤ b * (l - 25 / 3 * b + b * (Q b / P b)) * (u b * u b) - a * (l - 25 / 3 * a + a * (Q a / P a)) * (u a * u a)
  · rcases ha with e|e <;> simp [e,hb]
  --> r : ℝ;  k : r ∈ Ioo a b
  --> ⊢ (1 * (l - 25 / 3 * r + r * (Q r / P r)) + r * (-(25 / 3 * 1) + (1 * (Q r / P r) + r * ((R r * P r - Q r * Q r) / P r ^ 2)))) * (u r * u r) + r * (l - 25 / 3 * r + r * (Q r / P r)) * (v r * u r + u r * v r) ≤ GG l u v r
  obtain ⟨x,y⟩ := h r (Ioo_subset_Icc_self k)
  --> x : 0 < P r;  y : r * R r + 2 * (l + 1 - 25 / 3 * r) * Q r + (50 / 3 * (2 - l) - 5 / 9 * r) * P r ≤ 0
  have r0 : 0≤r := a0.trans k.1.le
  have := add_nonneg (sq_nonneg (r*v r-(l-25/3*r+r*Q r/P r)*u r)) (mul_nonneg (neg_nonneg.2 y) (by positivity : 0≤r*u r^2/P r))
  --> this : 0 ≤ (r * v r - (l - 25 / 3 * r + r * Q r / P r) * u r) ^ 2 + -(r * R r + 2 * (l + 1 - 25 / 3 * r) * Q r + (50 / 3 * (2 - l) - 5 / 9 * r) * P r) * (r * u r ^ 2 / P r)
  rw [← sub_nonneg]; refine this.trans_eq ?_; unfold GG; field_simp; ring
def qd (f g : Space → ℝ) (x : Space) : ℝ := (∑ i, DD i f x*DD i g x)/2+(35-25/‖x‖)*(f x*g x)
def nod (f : Space → ℝ) : Fin 5 → ℝ := ![pj (fun x => f ((19/250:ℝ)•x)) 0 0 0, pj (fun x => f ((3549/12500:ℝ)•x)) 0 0 0, pj (fun x => f ((3003/12500:ℝ)•x)) 1 0 0, pj (fun x => f ((3003/12500:ℝ)•x)) 0 1 0, pj (fun x => f ((3003/12500:ℝ)•x)) 0 0 1]
lemma hyd {f : Space → ℝ} (h : Smo f) (cs : HasCompactSupport f) (z : nod f=0) : 0 ≤ ∫ x, qd f f x := by
  by_cases i : Integrable (qd f f); swap
  --> i : ¬Integrable (qd f f) volume
  · rw [integral_undef i]
  --> i : Integrable (qd f f) volume
  have hc := h.continuous
  --> hc : Continuous f
  obtain ⟨R,R1,hR⟩ := cs.isBounded.subset_ball_lt 1 0
  --> R : ℝ;  R1 : 1 < R;  hR : tsupport f ⊆ Metric.ball 0 R
  have Z : ∀ r, R≤r → ∀ x : Space, ‖x‖=1 → r•x∉tsupport f := fun r k x e m => by
    --> r : ℝ;  k : R ≤ r;  x : Space;  e : ‖x‖ = 1;  m : r • x ∈ tsupport f  ⊢ False
    have := hR m; simp [norm_smul,e] at this; /-> this : |r| < R -/ linarith [le_abs_self r]
  have Zf := fun r k x e => image_eq_zero_of_notMem_tsupport (Z r k x e)
  --> Zf : ∀ (r : ℝ), R ≤ r → ∀ (x : Space), ‖x‖ = 1 → f (r • x) = 0
  rw [(polar i).2]; refine mul_nonneg (by positivity) ?_
  --> ⊢ 0 ≤ ∫ (r : ℝ) in Ioi 0, r ^ 2 * Sp fun n => qd f f (r • n)
  rw [setIntegral_eq_of_subset_of_forall_diff_eq_zero (s:=Ioc 0 R) measurableSet_Ioi Ioc_subset_Ioi_self (fun r k => by
    --> r : ℝ;  k : r ∈ Ioi 0 \ Ioc 0 R  ⊢ (r ^ 2 * Sp fun n => qd f f (r • n)) = 0
    have k : R≤r := (not_le.1 fun l => k.2 ⟨k.1,l⟩).le
    rw [Sp_congr (g:=fun _ => 0), Sp_const, mul_zero]; intro x e
    --> x : Space;  e : ‖x‖ = 1  ⊢ qd f f (r • x) = 0
    simp [qd, DD, Zf r k x e, fderiv_of_notMem_tsupport ℝ (Z r k x e)])]
  --> ⊢ 0 ≤ ∫ (x : ℝ) in Ioc 0 R, x ^ 2 * Sp fun n => qd f f (x • n) ∂volume
  let g (r : ℝ) (x : Space) := ∑ i, x i*DD i f (r•x)
  have gs : ∀ r, Smo (g r) := fun r => by simp only [g]; /-> r : ℝ  ⊢ ContDiff ℝ ↑⊤ fun x => ∑ x_1, x.ofLp x_1 * DD x_1 f (r • x) -/ fun_prop
  have gc : Continuous fun p : ℝ × Space => g p.1 p.2 := by simp only [g]; /-> ⊢ Continuous fun p => ∑ x, p.2.ofLp x * DD x f (p.1 • p.2) -/ fun_prop
  have dg : ∀ r x, HasDerivAt (fun r : ℝ => f (r•x)) (g r x) r := fun r x => ((sdif h _).hasFDerivAt.comp_hasDerivAt r ((hasDerivAt_id' r).smul_const x)).congr_deriv (by rw [one_smul, fdv])
  let u a b c (r : ℝ) := pj (fun x => f (r•x)) a b c
  let v a b c (r : ℝ) := pj (g r) a b c
  have du : ∀ a b c r, HasDerivAt (u a b c) (v a b c r) r := fun a b c => Sp_der (fun r x => (dg r x).mul_const (mon a b c x)) (by fun_prop) (gc.mul (by fun_prop))
  have cv : ∀ a b c, Continuous (v a b c) := fun a b c => Sp_cont (gc.mul (by fun_prop))
  have cG : ∀ l a b c, Continuous (GG l (u a b c) (v a b c)) := fun l a b c => by
    --> l : ℝ;  a b c : ℕ  ⊢ Continuous (GG l (u a b c) (v a b c))
    have := cv a b c; have := continuous_iff_continuousAt.2 fun r => (du a b c r).continuousAt
    --> this✝ : Continuous (v a b c);  this : Continuous (u a b c)
    clear_value u v; unfold GG; /-> ⊢ Continuous fun r => r ^ 2 * v a b c r ^ 2 + (l * (l + 1) - 50 * r + 70 * r ^ 2) * u a b c r ^ 2 -/ fun_prop
  have iG := fun l a b c => (cG l a b c).intervalIntegrable (μ:=volume)
  --> iG : ∀ (l : ℝ) (a b c : ℕ) (a_1 b_1 : ℝ), IntervalIntegrable (GG l (u a b c) (v a b c)) volume a_1 b_1
  have uR : ∀ a b c, u a b c R=0 := fun a b c => (Sp_congr fun x e => by simp [Zf R le_rfl x e]).trans (Sp_const 0)
  have AR : Sp (fun x => f (R•x)*f (R•x))=0 := (Sp_congr fun x e => by simp [Zf R le_rfl x e]).trans (Sp_const 0)
  have dA := Sp_der (fun r x => (dg r x).fun_mul (dg r x)) (by fun_prop) ((gc.mul (by fun_prop)).add (.mul (by fun_prop) gc))
  --> dA : ∀ (r : ℝ), HasDerivAt (fun r => Sp fun x => f (r • x) * f (r • x)) (Sp fun x => g r x * f (r • x) + f (r • x) * g r x) r
  have d2 := fun a b c r => (du a b c r).fun_mul (du a b c r)
  --> d2 : ∀ (a b c : ℕ) (r : ℝ), HasDerivAt (fun i => u a b c i * u a b c i) (v a b c r * u a b c r + u a b c r * v a b c r) r
  have dT := fun l a b c r => ((cG l a b c).integral_hasStrictDerivAt 0 r).hasDerivAt
  --> dT : ∀ (l : ℝ) (a b c : ℕ) (r : ℝ), HasDerivAt (fun u_1 => ∫ (x : ℝ) in 0..u_1, GG l (u a b c) (v a b c) x) (GG l (u a b c) (v a b c) r) r
  have D := fun r : ℝ => ((((hasDerivAt_id' r).fun_mul (((hasDerivAt_id' r).const_mul (25/3)).const_sub 2)).fun_mul (((dA r).fun_sub (d2 0 0 0 r)).fun_sub ((((d2 1 0 0 r).fun_add (d2 0 1 0 r)).fun_add (d2 0 0 1 r)).const_mul 3))).fun_add ((dT 0 0 0 0 r).fun_add ((((dT 1 1 0 0 r).fun_add (dT 1 0 1 0 r)).fun_add (dT 1 0 0 1 r)).const_mul 3))).div_const 2
  rw [← intervalIntegral.integral_of_le (by linarith)]
  --> ⊢ 0 ≤ ∫ (x : ℝ) in 0..R, x ^ 2 * Sp fun n => qd f f (x • n)
  refine le_trans ?_ (intervalIntegral.sub_le_integral_of_hasDeriv_right_of_le (by linarith) (fun r _ => (D r).continuousAt.continuousWithinAt) (fun r _ => (D r).hasDerivWithinAt) ((integrableOn_Icc_iff_integrableOn_Ioc).2 ((polar i).1.mono_set Ioc_subset_Ioi_self)) fun r k => ?_)
  · have p : ∀ a b c, u a b c (3003/12500)=0 → 0 ≤ ∫ r in 0..R, GG 1 (u a b c) (v a b c) r := fun a b c e => by
      --> a b c : ℕ;  e : u a b c (3003 / 12500) = 0  ⊢ 0 ≤ ∫ (r : ℝ) in 0..R, GG 1 (u a b c) (v a b c) r
      rw [← intervalIntegral.integral_add_adjacent_intervals (iG _ _ _ _ _ (3003/12500)) (iG ..)]
      --> ⊢ 0 ≤ (∫ (x : ℝ) in 0..3003 / 12500, GG 1 (u a b c) (v a b c) x) + ∫ (x : ℝ) in 3003 / 12500..R, GG 1 (u a b c) (v a b c) x
      exact add_nonneg (ric_d.int (du a b c) (cv ..) le_rfl (by norm_num) (.inl rfl) e) ((ric_e R).int (du a b c) (cv ..) (by norm_num) (by linarith) (.inr e) (uR ..))
    have := add_nonneg (add_nonneg (ric_a.int (du 0 0 0) (cv ..) le_rfl (by norm_num) (.inl rfl) (congrFun z 0)) (ric_b.int (du 0 0 0) (cv ..) (by norm_num) (by norm_num) (.inr (congrFun z 0)) (congrFun z 1))) ((ric_c R).int (du 0 0 0) (cv ..) (by norm_num) (by linarith) (.inr (congrFun z 1)) (uR ..))
    --> this : 0 ≤ ((∫ (r : ℝ) in 0..19 / 250, GG 0 (u 0 0 0) (v 0 0 0) r) + ∫ (r : ℝ) in 19 / 250..3549 / 12500, GG 0 (u 0 0 0) (v 0 0 0) r) + ∫ (r : ℝ) in 3549 / 12500..R, GG 0 (u 0 0 0) (v 0 0 0) r
    --> ⊢ (long)
    rw [intervalIntegral.integral_add_adjacent_intervals (iG ..) (iG ..), intervalIntegral.integral_add_adjacent_intervals (iG ..) (iG ..)] at this
    --> this : 0 ≤ ∫ (x : ℝ) in 0..R, GG 0 (u 0 0 0) (v 0 0 0) x  ⊢ (long)
    simp only [uR, AR, intervalIntegral.integral_same]
    linarith [p 1 0 0 (congrFun z 2), p 0 1 0 (congrFun z 3), p 0 0 1 (congrFun z 4)]
  --> r : ℝ;  k : r ∈ Ioo 0 R  ⊢ (long)
  have r0 := k.1
  --> r0 : 0 < r  ⊢ (long)
  have g1 := gs r; have g2 := g1.continuous
  --> g1 : ContDiff ℝ (↑⊤) (g r);  g2 : Continuous (g r)  ⊢ (long)
  have fs : Smo fun x => f (r•x) := by fun_prop
  obtain ⟨p1,p2⟩ := poinc fs
  --> p1 : pj (fun x => f (r • x)) 0 0 0 ^ 2 + 3 * (pj (fun x => f (r • x)) 1 0 0 ^ 2 + pj (fun x => f (r • x)) 0 1 0 ^ 2 + pj (fun x => f (r • x)) 0 0 1 ^ 2) ≤ Sp fun x => f (r • x) * f (r • x)
  --> p2 : (6 * Sp fun x => f (r • x) * f (r • x)) ≤ (Dr (fun x => f (r • x)) fun x => f (r • x)) + 6 * pj (fun x => f (r • x)) 0 0 0 ^ 2 + 12 * (pj (fun x => f (r • x)) 1 0 0 ^ 2 + pj (fun x => f (r • x)) 0 1 0 ^ 2 + pj (fun x => f (r • x)) 0 0 1 ^ 2)
  --> ⊢ (long)
  have p3 := (poinc (f:=fun x => r*g r x+(25/3*r-2)*f (r•x)) (by fun_prop)).1
  --> p3 : pj (fun x => r * g r x + (25 / 3 * r - 2) * f (r • x)) 0 0 0 ^ 2 + 3 * (pj (fun x => r * g r x + (25 / 3 * r - 2) * f (r • x)) 1 0 0 ^ 2 + pj (fun x => r * g r x + (25 / 3 * r - 2) * f (r • x)) 0 1 0 ^ 2 + pj (fun x => r * g r x + (25 / 3 * r - 2) * f (r • x)) 0 0 1 ^ 2) ≤ Sp fun x => (r * g r x + (25 / 3 * r - 2) * f (r • x)) * (r * g r x + (25 / 3 * r - 2) * f (r • x))
  --> ⊢ (long)
  have e : ∀ a b c, pj (fun x => r*g r x+(25/3*r-2)*f (r•x)) a b c = r*v a b c r+(25/3*r-2)*u a b c r := fun a b c => by
    --> a b c : ℕ
    --> ⊢ pj (fun x => r * g r x + (25 / 3 * r - 2) * f (r • x)) a b c = r * v a b c r + (25 / 3 * r - 2) * u a b c r
    simp (disch := fun_prop) only [u,v,pj,add_mul,mul_assoc,Sp_add,Sp_mul]
  have e2 : 2*(r^2*Sp fun n => qd f f (r•n)) = Sp (fun x => (r*g r x+(25/3*r-2)*f (r•x))*(r*g r x+(25/3*r-2)*f (r•x)))+Dr (fun x => f (r•x)) (fun x => f (r•x))+r*(2-25/3*r)*Sp (fun x => g r x*f (r•x)+f (r•x)*g r x)+(70*r^2-50*r-(25/3*r-2)^2)*Sp fun x => f (r•x)*f (r•x) := by
    simp only [Dr, ← Sp_mul]; simp (disch := fun_prop) only [← Sp_add]
    --> ⊢ (Sp fun x => 2 * (r ^ 2 * qd f f (r • x))) = Sp fun x => … + (LL 0 1 (fun x => f (r • x)) x * LL 0 1 (fun x => f (r • x)) x + LL 0 2 (fun x => f (r • x)) x * LL 0 2 (fun x => f (r • x)) x + LL 1 2 (fun x => f (r • x)) x * LL 1 2 (fun x => f (r • x)) x) + r * (2 - 25 / 3 * r) * (g r x * f (r • x) + f (r • x) * g r x) + … * (f (r • x) * f (r • x))
    apply Sp_congr; intro x e
    --> x : Space;  e : ‖x‖ = 1  ⊢ 2 * (r ^ 2 * qd f f (r • x)) = …
    have d : ∀ i, DD i (fun x => f (r•x)) x=r*DD i f (r•x) := fun i => by simp [DD, fderiv_comp_smul]
    have n := nsq x; rw [e] at n
    --> n : 1 ^ 2 = x.ofLp 0 ^ 2 + x.ofLp 1 ^ 2 + x.ofLp 2 ^ 2
    simp only [qd,LL,d,g,Fin.sum_univ_three,norm_smul,e,norm_of_nonneg r0.le,mul_one]
    linear_combination (r^2*(DD 0 f (r•x)^2+DD 1 f (r•x)^2+DD 2 f (r•x)^2))*n-50*r*f (r•x)^2*mul_inv_cancel₀ r0.ne'
  simp only [e] at p3
  --> p3 : (r * v 0 0 0 r + (25 / 3 * r - 2) * u 0 0 0 r) ^ 2 + 3 * ((r * v 1 0 0 r + (25 / 3 * r - 2) * u 1 0 0 r) ^ 2 + (r * v 0 1 0 r + (25 / 3 * r - 2) * u 0 1 0 r) ^ 2 + (r * v 0 0 1 r + (25 / 3 * r - 2) * u 0 0 1 r) ^ 2) ≤ …
  --> ⊢ (long)
  simp only [GG,u] at p3 ⊢
  --> p3 : (r * v 0 0 0 r + (25 / 3 * r - 2) * pj (fun x => f (r • x)) 0 0 0) ^ 2 + 3 * ((r * v 1 0 0 r + (25 / 3 * r - 2) * pj (fun x => f (r • x)) 1 0 0) ^ 2 + (r * v 0 1 0 r + (25 / 3 * r - 2) * pj (fun x => f (r • x)) 0 1 0) ^ 2 + (r * v 0 0 1 r + (25 / 3 * r - 2) * pj (fun x => f (r • x)) 0 0 1) ^ 2) ≤ …
  --> ⊢ (long)
  linarith [mul_le_mul_of_nonneg_left p1 (sq_nonneg r)]
end PartB
noncomputable section PartC
open MeasureTheory Set Filter Topology Real
def lap (f : Space → ℝ) (x : Space) := ∑ i, DD i (DD i f) x
@[fun_prop] lemma lap_c {f : Space → ℝ} (h : Smo f) : Continuous (lap f) := by unfold lap; fun_prop
lemma lap_add {f g : Space → ℝ} (h : Smo f) (k : Smo g) (x) : lap (fun x => f x+g x) x=lap f x+lap g x := by
  unfold lap; ddsimp; /-> ⊢ ∑ x_1, (DD x_1 (DD x_1 f) x + DD x_1 (DD x_1 g) x) = ∑ i, DD i (DD i f) x + ∑ i, DD i (DD i g) x -/ exact Finset.sum_add_distrib
lemma lap_mul {f g : Space → ℝ} (h : Smo f) (k : Smo g) (x) : lap (fun x => f x*g x) x=lap f x*g x+f x*lap g x+2*∑ i, DD i f x*DD i g x := by
  unfold lap; ddsimp; simp only [Fin.sum_univ_three]; ring
def Cv (y : Space) (w : Space → ℝ) (s : ℝ) (F : ℕ → Space → ℝ) (f : Space → ℝ) : Prop :=
  ∃ C ≥ 0, ∀ x, x≠0 → x≠y → (∀ n, |F n x| ≤ C*w x*exp (s*‖x‖)) ∧ Tendsto (F · x) atTop (𝓝 (f x))
def ww (y x : Space) : ℝ := 1+1/‖x‖+1/‖x-y‖
section
variable {y : Space} {w f g f2 g2 : Space → ℝ} {s t : ℝ} {F G : ℕ → Space → ℝ} {f1 g1 : Fin 3 → Space → ℝ}
lemma Cv.eq (h : Cv y w s F f) (E : ∀ n x, G n x=F n x) (e : ∀ x, x≠0 → x≠y → f x=g x) : Cv y w s G g := by
  obtain ⟨C,c,h⟩ := h; /-> C : ℝ;  c : C ≥ 0;  h : ∀ (x : Space), x ≠ 0 → x ≠ y → (∀ (n : ℕ), |F n x| ≤ C * w x * rexp (s * ‖x‖)) ∧ Tendsto (fun x_1 => F x_1 x) atTop (𝓝 (f x)) -/ exact ⟨C,c,fun x a b => by simpa only [E,e x a b] using h x a b⟩
lemma Cv.add (h : Cv y w s F f) (k : Cv y w s G g) : Cv y w s (fun n x => F n x+G n x) fun x => f x+g x := by
  obtain ⟨C,c,h⟩ := h; obtain ⟨D,d,k⟩ := k
  --> C : ℝ;  c : C ≥ 0
  --> h : ∀ (x : Space), x ≠ 0 → x ≠ y → (∀ (n : ℕ), |F n x| ≤ C * w x * rexp (s * ‖x‖)) ∧ Tendsto (fun x_1 => F x_1 x) atTop (𝓝 (f x))
  --> D : ℝ;  d : D ≥ 0
  --> k : ∀ (x : Space), x ≠ 0 → x ≠ y → (∀ (n : ℕ), |G n x| ≤ D * w x * rexp (s * ‖x‖)) ∧ Tendsto (fun x_1 => G x_1 x) atTop (𝓝 (g x))
  exact ⟨C+D,by positivity,fun x a b => ⟨fun n => by linarith [abs_add_le (F n x) (G n x), (h x a b).1 n, (k x a b).1 n], (h x a b).2.add (k x a b).2⟩⟩
lemma Cv.mul (h : Cv y w s F f) (k : Cv y 1 t G g) : Cv y w (s+t) (fun n x => F n x*G n x) fun x => f x*g x := by
  obtain ⟨C,c,h⟩ := h; obtain ⟨D,d,k⟩ := k
  --> C : ℝ;  c : C ≥ 0
  --> h : ∀ (x : Space), x ≠ 0 → x ≠ y → (∀ (n : ℕ), |F n x| ≤ C * w x * rexp (s * ‖x‖)) ∧ Tendsto (fun x_1 => F x_1 x) atTop (𝓝 (f x))
  --> D : ℝ;  d : D ≥ 0
  --> k : ∀ (x : Space), x ≠ 0 → x ≠ y → (∀ (n : ℕ), |G n x| ≤ D * 1 x * rexp (t * ‖x‖)) ∧ Tendsto (fun x_1 => G x_1 x) atTop (𝓝 (g x))
  refine ⟨C*D,by positivity,fun x a b => ⟨fun n => ?_, (h x a b).2.mul (k x a b).2⟩⟩
  --> x : Space;  a : x ≠ 0;  b : x ≠ y;  n : ℕ
  --> ⊢ |(fun n x => F n x * G n x) n x| ≤ C * D * w x * rexp ((s + t) * ‖x‖)
  rw [abs_mul]; refine (mul_le_mul_of_nonneg ((h x a b).1 n) ((k x a b).1 n) (abs_nonneg _) ((abs_nonneg _).trans ((k x a b).1 n))).trans_eq ?_
  --> ⊢ C * w x * rexp (s * ‖x‖) * (D * 1 x * rexp (t * ‖x‖)) = C * D * w x * rexp ((s + t) * ‖x‖)
  simp [add_mul,exp_add]; /-> ⊢ C * w x * rexp (s * ‖x‖) * (D * rexp (t * ‖x‖)) = C * D * w x * (rexp (s * ‖x‖) * rexp (t * ‖x‖)) -/ ring
lemma Cv.const (y) (c : ℝ) : Cv y 1 0 (fun _ _ => c) fun _ => c := ⟨|c|,abs_nonneg _,by simp⟩
lemma Cv.sm (h : Cv y w s F f) (c : ℝ) : Cv y w s (fun n x => c*F n x) fun x => c*f x := by
  simpa [mul_comm] using h.mul (Cv.const y c)
lemma Cv.mono (h : Cv y w s F f) (l : s≤t) (p : ∀ x, 0≤w x) : Cv y w t F f := by
  obtain ⟨C,c,h⟩ := h; exact ⟨C,c,fun x a b => ⟨fun n => ((h x a b).1 n).trans (by have := p x; gcongr),(h x a b).2⟩⟩
lemma Cv.up (h : Cv y 1 s F f) : Cv y (ww y) s F f := by
  obtain ⟨C,c,h⟩ := h; /-> C : ℝ;  c : C ≥ 0;  h : ∀ (x : Space), x ≠ 0 → x ≠ y → (∀ (n : ℕ), |F n x| ≤ C * 1 x * rexp (s * ‖x‖)) ∧ Tendsto (fun x_1 => F x_1 x) atTop (𝓝 (f x)) -/ exact ⟨C,c,fun x a b => ⟨fun n => ((h x a b).1 n).trans (by gcongr; simp [ww,add_assoc]; positivity),(h x a b).2⟩⟩
structure Jt (y : Space) (s : ℝ) (F : ℕ → Space → ℝ) (f : Space → ℝ) (f1 : Fin 3 → Space → ℝ) (f2 : Space → ℝ) : Prop where
  sm : ∀ n, Smo (F n)
  a : Cv y 1 s F f
  b : ∀ i, Cv y 1 s (fun n => DD i (F n)) (f1 i)
  c : Cv y (ww y) s (fun n => lap (F n)) f2
lemma Jt.add (h : Jt y s F f f1 f2) (k : Jt y s G g g1 g2) : Jt y s (fun n x => F n x+G n x) (fun x => f x+g x) (fun i x => f1 i x+g1 i x) fun x => f2 x+g2 x :=
  ⟨fun n => (h.sm n).add (k.sm n), h.a.add k.a, fun i => ((h.b i).add (k.b i)).eq (by simp [DD_add (h.sm _) (k.sm _)]) (by simp), (h.c.add k.c).eq (fun n => lap_add (h.sm _) (k.sm _)) (by simp)⟩
lemma Jt.mul (h : Jt y s F f f1 f2) (k : Jt y t G g g1 g2) : Jt y (s+t) (fun n x => F n x*G n x) (fun x => f x*g x) (fun i x => f1 i x*g x+f x*g1 i x) fun x => f2 x*g x+g2 x*f x+2*(f1 0 x*g1 0 x+f1 1 x*g1 1 x+f1 2 x*g1 2 x) := by
  have m := fun i => (h.b i).mul (k.b i)
  --> m : ∀ (i : Fin 3), Cv y 1 (s + t) (fun n x => DD i (F n) x * DD i (G n) x) fun x => f1 i x * g1 i x
  exact ⟨fun n => (h.sm n).mul (k.sm n), h.a.mul k.a, fun i => (((h.b i).mul k.a).add (h.a.mul (k.b i))).eq (by simp [DD_mul (h.sm _) (k.sm _)]) (by simp), (((h.c.mul k.a).add (add_comm t s ▸ k.c.mul h.a)).add ((((m 0).add (m 1)).add (m 2)).sm 2).up).eq (fun n x => by rw [lap_mul (h.sm _) (k.sm _), Fin.sum_univ_three]; ring) (by simp)⟩
lemma Jt.mono (h : Jt y s F f f1 f2) (l : s≤t) : Jt y t F f f1 f2 :=
  ⟨h.sm,h.a.mono l (by simp),fun i => (h.b i).mono l (by simp),h.c.mono l fun x => by unfold ww; /-> ⊢ 0 ≤ 1 + 1 / ‖x‖ + 1 / ‖x - y‖ -/ positivity⟩
lemma Jt.eq (h : Jt y s F f f1 f2) (a : ∀ x, x≠0 → x≠y → f x=g x ∧ (∀ i, f1 i x=g1 i x) ∧ f2 x=g2 x) : Jt y s F g g1 g2 :=
  ⟨h.sm,h.a.eq (by simp) fun x p q => (a x p q).1,fun i => (h.b i).eq (by simp) fun x p q => (a x p q).2.1 i,h.c.eq (by simp) fun x p q => (a x p q).2.2⟩
lemma Jt.const (y) (c : ℝ) : Jt y 0 (fun _ _ => c) (fun _ => c) (fun _ _ => 0) fun _ => 0 :=
  ⟨by fun_prop, .const y c, fun i => by simpa [DD_const] using Cv.const y 0, (Cv.const y 0).up.eq (by simp [lap,DD_const]) (by simp)⟩
def Pj (y : Space) (f : Space → ℝ) (f1 : Fin 3 → Space → ℝ) (f2 : Space → ℝ) := ∃ F, ∀ s>0, Jt y s F f f1 f2
lemma Pj.mul (h : Pj y f f1 f2) (k : Pj y g g1 g2) : Pj y (fun x => f x*g x) (fun i x => f1 i x*g x+f x*g1 i x) fun x => f2 x*g x+g2 x*f x+2*(f1 0 x*g1 0 x+f1 1 x*g1 1 x+f1 2 x*g1 2 x) := by
  obtain ⟨F,h⟩ := h; obtain ⟨G,k⟩ := k
  --> F : ℕ → Space → ℝ;  h : ∀ s > 0, Jt y s F f f1 f2;  G : ℕ → Space → ℝ;  k : ∀ s > 0, Jt y s G g g1 g2
  exact ⟨_,fun s p => ((h _ (half_pos p)).mul (k _ (half_pos p))).mono (by simp)⟩
lemma Pj.eq (h : Pj y f f1 f2) (a : ∀ x, x≠0 → x≠y → f x=g x ∧ (∀ i, f1 i x=g1 i x) ∧ f2 x=g2 x) : Pj y g g1 g2 := by
  obtain ⟨F,h⟩ := h; /-> F : ℕ → Space → ℝ;  h : ∀ s > 0, Jt y s F f f1 f2 -/ exact ⟨F,fun s p => (h s p).eq a⟩
lemma linb {c : ℝ} (p : 0<s) (q : 0≤c) (x : Space) : ‖x‖+c ≤ (1/s+c)*exp (s*‖x‖) := by
  rw [add_mul]; gcongr
  --> ⊢ ‖x‖ ≤ 1 / s * rexp (s * ‖x‖)
  · rw [one_div, le_inv_mul_iff₀ p]; /-> ⊢ s * ‖x‖ ≤ rexp (s * ‖x‖) -/ linarith [add_one_le_exp (s*‖x‖)]
  --> ⊢ c ≤ c * rexp (s * ‖x‖)
  · exact le_mul_of_one_le_right q (one_le_exp (by positivity))
lemma Pl.dd {d} (h : Pl d f) (i) : Pl d (DD i f) := by
  induction h with
  | mon a b c h =>
    --> a b c : ℕ;  h : a + b + c ≤ d  ⊢ Pl d (DD i (_root_.mon a b c))
    obtain rfl|rfl|rfl : i=0∨i=1∨i=2 := by omega
    --> ⊢ Pl d (DD 0 (_root_.mon a b c))
    all_goals (simp only [DD_mon]; exact .smul _ (.mon _ _ _ (by omega)))
  --> p : Pl d f✝;  q : Pl d g✝;  a : Pl d (DD i f✝);  b : Pl d (DD i g✝)
  --> ⊢ Pl d (DD i fun x => f✝ x + g✝ x)
  | add p q a b => rw [DD_add p.sm q.sm]; /-> ⊢ Pl d fun x => DD i f✝ x + DD i g✝ x -/ exact a.add b
  --> c : ℝ;  p : Pl d f✝;  a : Pl d (DD i f✝)  ⊢ Pl d (DD i fun x => c * f✝ x)
  | smul c p a => rw [DD_mul contDiff_const p.sm, DD_const]; /-> ⊢ Pl d fun x => (fun x => 0) x * f✝ x + c * DD i f✝ x -/ simpa using a.smul c
lemma powb (n : ℕ) (p : 0<s) {r : ℝ} (h : 0≤r) : r^n ≤ n.factorial/s^n*exp (s*r) := by
  have := pow_div_factorial_le_exp (s*r) (by positivity) n
  --> this : (s * r) ^ n / ↑n.factorial ≤ rexp (s * r)
  refine le_trans (le_of_eq ?_) (mul_le_mul_of_nonneg_left this (by positivity)); rw [mul_pow]; /-> ⊢ r ^ n = ↑n.factorial / s ^ n * (s ^ n * r ^ n / ↑n.factorial) -/ field_simp
lemma Pl.bd {d} (h : Pl d f) (p : 0<s) : ∃ C≥0, ∀ x, |f x| ≤ C*exp (s*‖x‖) := by
  induction h with
  | mon a b c h =>
    --> a b c : ℕ;  h : a + b + c ≤ d  ⊢ ∃ C ≥ 0, ∀ (x : Space), |_root_.mon a b c x| ≤ C * rexp (s * ‖x‖)
    refine ⟨_,?_,fun x => le_trans ?_ (powb (a+b+c) p (norm_nonneg x))⟩; /-> ⊢ ↑(a + b + c).factorial / s ^ (a + b + c) ≥ 0 -/ positivity
    --> x : Space  ⊢ |_root_.mon a b c x| ≤ ‖x‖ ^ (a + b + c)
    simp only [_root_.mon,abs_mul,abs_pow,pow_add]; /-> ⊢ |x.ofLp 0| ^ a * |x.ofLp 1| ^ b * |x.ofLp 2| ^ c ≤ ‖x‖ ^ a * ‖x‖ ^ b * ‖x‖ ^ c -/ gcongr <;> exact PiLp.norm_apply_le x _
  --> a✝¹ : Pl d f✝;  a✝ : Pl d g✝;  a : ∃ C ≥ 0, ∀ (x : Space), |f✝ x| ≤ C * rexp (s * ‖x‖)
  --> b : ∃ C ≥ 0, ∀ (x : Space), |g✝ x| ≤ C * rexp (s * ‖x‖)
  --> ⊢ ∃ C ≥ 0, ∀ (x : Space), |(fun x => f✝ x + g✝ x) x| ≤ C * rexp (s * ‖x‖)
  | add _ _ a b => obtain ⟨C,c,a⟩ := a; obtain ⟨D,d,b⟩ := b; /-> a✝¹ : Pl d✝ f✝;  a✝ : Pl d✝ g✝;  C : ℝ;  c : C ≥ 0;  a : ∀ (x : Space), |f✝ x| ≤ C * rexp (s * ‖x‖);  D : ℝ;  d : D ≥ 0;  b : ∀ (x : Space), |g✝ x| ≤ D * rexp (s * ‖x‖) -/ exact ⟨C+D,by positivity,fun x => (abs_add_le _ _).trans (by linarith [a x,b x])⟩
  --> c : ℝ;  a✝ : Pl d f✝;  a : ∃ C ≥ 0, ∀ (x : Space), |f✝ x| ≤ C * rexp (s * ‖x‖)
  --> ⊢ ∃ C ≥ 0, ∀ (x : Space), |(fun x => c * f✝ x) x| ≤ C * rexp (s * ‖x‖)
  | smul c _ a => obtain ⟨C,_,a⟩ := a; /-> C : ℝ;  left✝ : C ≥ 0;  a : ∀ (x : Space), |f✝ x| ≤ C * rexp (s * ‖x‖) -/ exact ⟨|c| *C,by positivity,fun x => by rw [abs_mul,mul_assoc]; gcongr; /-> x : Space  ⊢ |f✝ x| ≤ C * rexp (s * ‖x‖) -/ exact a x⟩
lemma Pl.pj {d} (h : Pl d f) (y) : Pj y f (DD · f) (lap f) := by
  refine ⟨fun _ => f, fun s p => ?_⟩
  --> s : ℝ;  p : s > 0  ⊢ Jt y s (fun x => f) f (fun x => DD x f) (lap f)
  have k : ∀ {f}, Pl d f → Cv y 1 s (fun _ => f) f := fun h => by
    --> h : Pl d f✝  ⊢ Cv y 1 s (fun x => f✝) f✝
    obtain ⟨C,c,h⟩ := h.bd p; /-> C : ℝ;  c : C ≥ 0;  h : ∀ (x : Space), |f✝ x| ≤ C * rexp (s * ‖x‖) -/ exact ⟨C,c,fun x _ _ => by simp [h]⟩
  --> k : ∀ {f : Space → ℝ}, Pl d f → Cv y 1 s (fun x => f) f
  exact ⟨fun _ => h.sm,k h,fun i => k (h.dd i),(k (Pl.sum _ fun i _ => (h.dd i).dd i)).up⟩
def ep (n : ℕ) : ℝ := 1/(n+1)
lemma ep_p (n) : 0<ep n := by unfold ep; positivity
lemma ep_l (n) : ep n≤1 := by unfold ep; rw [div_le_one (by positivity)]; simp
lemma ep_t : Tendsto ep atTop (𝓝 0) := tendsto_one_div_add_atTop_nhds_zero_nat
def rr (z : Space) (n : ℕ) (x : Space) := √(‖x-z‖^2+ep n)
lemma rr_p (z n x) : 0<rr z n x := by have := ep_p n; unfold rr; /-> this : 0 < ep n  ⊢ 0 < √(‖x - z‖ ^ 2 + ep n) -/ positivity
lemma rr_g (z n x) : ‖x-z‖≤rr z n x := le_sqrt_of_sq_le (by linarith [ep_p n])
@[fun_prop] lemma rr_s (z n) : Smo (rr z n) := (((contDiff_id.sub contDiff_const).norm_sq ℝ).add contDiff_const).sqrt fun x => by have := ep_p n; /-> this : 0 < ep n  ⊢ ‖id x - z‖ ^ 2 + ep n ≠ 0 -/ positivity
lemma rr_t (z x : Space) : Tendsto (rr z · x) atTop (𝓝 ‖x-z‖) := by have := (ep_t.const_add (‖x-z‖^2)).sqrt; /-> this : Tendsto (fun x_1 => √(‖x - z‖ ^ 2 + ep x_1)) atTop (𝓝 √(‖x - z‖ ^ 2 + 0)) -/ rwa [add_zero,sqrt_sq (norm_nonneg _)] at this
lemma rr_d (z n x i) : DD i (rr z n) x=(x i-z i)/rr z n x ∧ DD i (DD i (rr z n)) x=(1-((x i-z i)/rr z n x)^2)/rr z n x := by
  have e : (fun x => rr z n x*rr z n x)=fun x => (x 0-z 0)^2+(x 1-z 1)^2+(x 2-z 2)^2+ep n := by
    ext x; have := ep_p n; rw [rr, mul_self_sqrt (by positivity), nsq]; /-> this : 0 < ep n  ⊢ (x - z).ofLp 0 ^ 2 + (x - z).ofLp 1 ^ 2 + (x - z).ofLp 2 ^ 2 + ep n = … -/ rfl
  have a : DD i (fun x => rr z n x*rr z n x)=fun x => 2*(x i-z i) := by
    rw [e]; ddsimp; ext x; /-> ⊢ ↑2 * (x.ofLp 0 - z.ofLp 0) ^ (2 - 1) * ((if 0 = i then 1 else 0) - 0) + ↑2 * (x.ofLp 1 - z.ofLp 1) ^ (2 - 1) * ((if 1 = i then 1 else 0) - 0) + ↑2 * (x.ofLp 2 - z.ofLp 2) ^ (2 - 1) * ((if 2 = i then 1 else 0) - 0) + 0 = 2 * (x.ofLp i - z.ofLp i) -/ fin_cases i <;> simp
  have p := (rr_p z n x).ne'
  --> p : rr z n x ≠ 0
  have d : DD i (rr z n) x=(x i-z i)/rr z n x := by
    have := congrFun a x; revert this; ddsimp; intro h; rw [eq_div_iff p]; /-> h : DD i (rr z n) x * rr z n x + rr z n x * DD i (rr z n) x = 2 * (x.ofLp i - z.ofLp i)  ⊢ DD i (rr z n) x * rr z n x = x.ofLp i - z.ofLp i -/ linarith
  refine ⟨d,?_⟩
  --> ⊢ DD i (DD i (rr z n)) x = (1 - ((x.ofLp i - z.ofLp i) / rr z n x) ^ 2) / rr z n x
  have := congrArg (DD i · x) a; revert this; ddsimp; rw [← d, eq_div_iff p]; simp only [if_true]; intro h; /-> h : DD i (DD i (rr z n)) x * rr z n x + DD i (rr z n) x * DD i (rr z n) x + (DD i (rr z n) x * DD i (rr z n) x + rr z n x * DD i (DD i (rr z n)) x) = 0 * (x.ofLp i - z.ofLp i) + 2 * (1 - 0)  ⊢ DD i (DD i (rr z n)) x * rr z n x = 1 - DD i (rr z n) x ^ 2 -/ linarith
lemma rr_b (z : Space) (n x i) : |(x i-z i)/rr z n x| ≤ 1 := by
  rw [abs_div, abs_of_pos (rr_p ..), div_le_one (rr_p ..)]; /-> ⊢ |x.ofLp i - z.ofLp i| ≤ rr z n x -/ exact (PiLp.norm_apply_le (x-z) i).trans (rr_g ..)
lemma rr_cv {z} (h : z=0∨z=y) : (∀ i, Cv y 1 0 (fun n => DD i (rr z n)) fun x => (x i-z i)/‖x-z‖) ∧ Cv y (ww y) 0 (fun n => lap (rr z n)) fun x => 2/‖x-z‖ := by
  have N : ∀ x, x≠0 → x≠y → 0<‖x-z‖ := fun x a b => by rcases h with rfl|rfl <;> simpa [sub_eq_zero]
  have A : ∀ i, Cv y 1 0 (fun n => DD i (rr z n)) fun x => (x i-z i)/‖x-z‖ := fun i => ⟨1,by simp,fun x a b => by
    --> i : Fin 3;  x : Space;  a : x ≠ 0;  b : x ≠ y
    --> ⊢ (∀ (n : ℕ), |(fun n => DD i (rr z n)) n x| ≤ 1 * 1 x * rexp (0 * ‖x‖)) ∧ Tendsto (fun x_1 => (fun n => DD i (rr z n)) x_1 x) atTop (𝓝 ((fun x => (x.ofLp i - z.ofLp i) / ‖x - z‖) x))
    simp only [rr_d]; /-> ⊢ (∀ (n : ℕ), |(x.ofLp i - z.ofLp i) / rr z n x| ≤ 1 * 1 x * rexp (0 * ‖x‖)) ∧ Tendsto (fun x_1 => (x.ofLp i - z.ofLp i) / rr z x_1 x) atTop (𝓝 ((x.ofLp i - z.ofLp i) / ‖x - z‖)) -/ exact ⟨by simpa using fun n => rr_b z n x i, tendsto_const_nhds.div (rr_t ..) (N x a b).ne'⟩⟩
  have I : Cv y (ww y) 0 (fun n x => 1/rr z n x) fun x => 1/‖x-z‖ := ⟨1,by simp,fun x a b => ⟨fun n => by
    --> x : Space;  a : x ≠ 0;  b : x ≠ y;  n : ℕ
    --> ⊢ |(fun n x => 1 / rr z n x) n x| ≤ 1 * ww y x * rexp (0 * ‖x‖)
    rw [abs_of_pos (one_div_pos.2 (rr_p ..))]; refine (one_div_le_one_div_of_le (N x a b) (rr_g ..)).trans ?_
    --> ⊢ 1 / ‖x - z‖ ≤ 1 * ww y x * rexp (0 * ‖x‖)
    have : 0≤1/‖x‖ := by positivity
    have : 0≤1/‖x-y‖ := by positivity
    rcases h with rfl|rfl <;> simp only [ww,zero_mul,exp_zero,sub_zero] <;> linarith, tendsto_const_nhds.div (rr_t ..) (N x a b).ne'⟩⟩
  have m := fun i => ((I.mul (A i)).mul (A i)).sm (-1)
  --> m : ∀ (i : Fin 3), Cv y (ww y) (0 + 0 + 0) (fun n x => -1 * (1 / rr z n x * DD i (rr z n) x * DD i (rr z n) x)) fun x => -1 * (1 / ‖x - z‖ * ((x.ofLp i - z.ofLp i) / ‖x - z‖) * ((x.ofLp i - z.ofLp i) / ‖x - z‖))
  simp only [add_zero] at m
  --> m : ∀ (i : Fin 3), Cv y (ww y) 0 … …
  refine ⟨A,((((I.sm 3).add (m 0)).add (m 1)).add (m 2)).eq (fun n x => by simp only [lap,rr_d,Fin.sum_univ_three]; ring) fun x a b => ?_⟩
  --> x : Space;  a : x ≠ 0;  b : x ≠ y
  --> ⊢ 3 * (1 / ‖x - z‖) + -1 * (1 / ‖x - z‖ * ((x.ofLp 0 - z.ofLp 0) / ‖x - z‖) * ((x.ofLp 0 - z.ofLp 0) / ‖x - z‖)) + -1 * (1 / ‖x - z‖ * ((x.ofLp 1 - z.ofLp 1) / ‖x - z‖) * ((x.ofLp 1 - z.ofLp 1) / ‖x - z‖)) + -1 * (1 / ‖x - z‖ * ((x.ofLp 2 - z.ofLp 2) / ‖x - z‖) * ((x.ofLp 2 - z.ofLp 2) / ‖x - z‖)) = 2 / ‖x - z‖
  have := N x a b; have e := nsq (x-z); simp only [PiLp.sub_apply] at e; field_simp; /-> this : 0 < ‖x - z‖;  e : ‖x - z‖ ^ 2 = (x.ofLp 0 - z.ofLp 0) ^ 2 + (x.ofLp 1 - z.ofLp 1) ^ 2 + (x.ofLp 2 - z.ofLp 2) ^ 2  ⊢ 3 * ‖x - z‖ ^ 2 + -(x.ofLp 0 - z.ofLp 0) ^ 2 + -(x.ofLp 1 - z.ofLp 1) ^ 2 + -(x.ofLp 2 - z.ofLp 2) ^ 2 = ‖x - z‖ ^ 2 * 2 -/ linarith
lemma pj_pow {z} (h : z=0∨z=y) (k : ℕ) : Pj y (fun x => ‖x-z‖^k) (fun i x => k*‖x-z‖^k/‖x-z‖^2*(x i-z i)) fun x => k*(k+1)*‖x-z‖^k/‖x-z‖^2 := by
  have b : Pj y (fun x => ‖x-z‖) (fun i x => (x i-z i)/‖x-z‖) fun x => 2/‖x-z‖ := by
    refine ⟨rr z,fun s p => ⟨rr_s z,⟨1/s+(‖z‖+1),by positivity,fun x _ _ => ⟨fun n => ?_,rr_t ..⟩⟩,fun i => ((rr_cv h).1 i).mono p.le (by simp),(rr_cv h).2.mono p.le fun x => by unfold ww; /-> s : ℝ;  p : s > 0;  x : Space  ⊢ 0 ≤ 1 + 1 / ‖x‖ + 1 / ‖x - y‖ -/ positivity⟩⟩
    --> s : ℝ;  p : s > 0;  x : Space;  x✝¹ : x ≠ 0;  x✝ : x ≠ y;  n : ℕ
    --> ⊢ |rr z n x| ≤ (1 / s + (‖z‖ + 1)) * 1 x * rexp (s * ‖x‖)
    rw [abs_of_pos (rr_p ..), Pi.one_apply, mul_one]; refine le_trans ?_ (linb p (by positivity) x)
    --> ⊢ rr z n x ≤ ‖x‖ + (‖z‖ + 1)
    have : rr z n x ≤ ‖x-z‖+1 := sqrt_le_iff.2 ⟨by positivity, by linarith [ep_l n, norm_nonneg (x-z)]⟩
    linarith [norm_sub_le x z]
  induction k with
  --> ⊢ Pj y (fun x => ‖x - z‖ ^ 0) (fun i x => ↑0 * ‖x - z‖ ^ 0 / ‖x - z‖ ^ 2 * (x.ofLp i - z.ofLp i)) fun x => ↑0 * (↑0 + 1) * ‖x - z‖ ^ 0 / ‖x - z‖ ^ 2
  | zero => exact ⟨_,fun s p => ((Jt.const y 1).mono p.le).eq (by simp)⟩
  | succ k ih =>
    --> ih : Pj y (fun x => ‖x - z‖ ^ k) (fun i x => ↑k * ‖x - z‖ ^ k / ‖x - z‖ ^ 2 * (x.ofLp i - z.ofLp i)) fun x => ↑k * (↑k + 1) * ‖x - z‖ ^ k / ‖x - z‖ ^ 2
    --> ⊢ Pj y (fun x => ‖x - z‖ ^ (k + 1)) (fun i x => ↑(k + 1) * ‖x - z‖ ^ (k + 1) / ‖x - z‖ ^ 2 * (x.ofLp i - z.ofLp i)) fun x => ↑(k + 1) * (↑(k + 1) + 1) * ‖x - z‖ ^ (k + 1) / ‖x - z‖ ^ 2
    refine (ih.mul b).eq fun x a b => ?_
    --> x : Space;  a : x ≠ 0;  b : x ≠ y  ⊢ (long)
    have : 0<‖x-z‖ := by rcases h with rfl|rfl <;> simpa [sub_eq_zero]
    have e := nsq (x-z); simp only [PiLp.sub_apply] at e
    --> e : ‖x - z‖ ^ 2 = (x.ofLp 0 - z.ofLp 0) ^ 2 + (x.ofLp 1 - z.ofLp 1) ^ 2 + (x.ofLp 2 - z.ofLp 2) ^ 2
    --> ⊢ (long)
    simp only [pow_succ _ k]; push_cast
    refine ⟨trivial,fun i => by field_simp,?_⟩; field_simp; /-> ⊢ ‖x - z‖ ^ 2 * (↑k * (↑k + 1) + 2) + ↑k * 2 * ((x.ofLp 0 - z.ofLp 0) ^ 2 + (x.ofLp 1 - z.ofLp 1) ^ 2 + (x.ofLp 2 - z.ofLp 2) ^ 2) = (↑k + 1) * ‖x - z‖ ^ 2 * (↑k + 1 + 1) -/ linear_combination -2*k*e
lemma DD_exp (h : Smo f) (i) : DD i (fun x => exp (f x))=fun x => DD i f x*exp (f x) := by
  ext x; /-> x : Space  ⊢ DD i (fun x => rexp (f x)) x = DD i f x * rexp (f x) -/ simp [DD, fderiv_exp (sdif h x), mul_comm]
lemma jt_exp (y) {k : ℝ} (h : 0≤k) : ∃ F, Jt y (-k) F (fun x => exp (-k*‖x‖)) (fun i x => -k*(x i/‖x‖*exp (-k*‖x‖))) fun x => (k^2-2*k/‖x‖)*exp (-k*‖x‖) := by
  obtain ⟨A,B⟩ := rr_cv (y:=y) (.inl rfl)
  --> A : ∀ (i : Fin 3), Cv y 1 0 (fun n => DD i (rr 0 n)) fun x => (x.ofLp i - WithLp.ofLp 0 i) / ‖x - 0‖
  --> B : Cv y (ww y) 0 (fun n => lap (rr 0 n)) fun x => 2 / ‖x - 0‖
  have E : Cv y 1 (-k) (fun n x => exp (-k*rr 0 n x)) fun x => exp (-k*‖x‖) := ⟨1,by simp,fun x _ _ => ⟨fun n => by
    --> x : Space;  x✝¹ : x ≠ 0;  x✝ : x ≠ y;  n : ℕ
    --> ⊢ |(fun n x => rexp (-k * rr 0 n x)) n x| ≤ 1 * 1 x * rexp (-k * ‖x‖)
    simpa using mul_le_mul_of_nonneg_left (rr_g 0 n x) h, by simpa using ((rr_t 0 x).const_mul (-k)).rexp⟩⟩
  have a := fun i => ((A i).mul E).sm (-k)
  --> a : ∀ (i : Fin 3), Cv y 1 (0 + -k) (fun n x => -k * (DD i (rr 0 n) x * rexp (-k * rr 0 n x))) fun x => -k * ((x.ofLp i - WithLp.ofLp 0 i) / ‖x - 0‖ * rexp (-k * ‖x‖))
  have b := fun i => (((A i).mul (a i)).sm (-k)).up
  --> b : ∀ (i : Fin 3), Cv y (ww y) (0 + (0 + -k)) (fun n x => -k * (DD i (rr 0 n) x * (-k * (DD i (rr 0 n) x * rexp (-k * rr 0 n x))))) fun x => -k * ((x.ofLp i - WithLp.ofLp 0 i) / ‖x - 0‖ * (-k * ((x.ofLp i - WithLp.ofLp 0 i) / ‖x - 0‖ * rexp (-k * ‖x‖))))
  have c := (B.mul E).sm (-k)
  --> c : Cv y (ww y) (0 + -k) (fun n x => -k * (lap (rr 0 n) x * rexp (-k * rr 0 n x))) fun x => -k * (2 / ‖x - 0‖ * rexp (-k * ‖x‖))
  simp only [zero_add] at a b c
  --> a : ∀ (i : Fin 3), Cv y 1 (-k) … …;  b : ∀ (i : Fin 3), Cv y (ww y) (-k) … …
  --> c : Cv y (ww y) (-k) … …
  refine ⟨_,by fun_prop,E,fun i => (a i).eq (fun n x => ?_) (by simp),(((c.add (b 0)).add (b 1)).add (b 2)).eq (fun n x => ?_) fun x p _ => ?_⟩
  --> i : Fin 3;  n : ℕ;  x : Space
  --> ⊢ DD i (fun x => rexp (-k * rr 0 n x)) x = -k * (DD i (rr 0 n) x * rexp (-k * rr 0 n x))
  · rw [DD_exp (by fun_prop)]; ddsimp; /-> ⊢ (0 * rr 0 n x + -k * DD i (rr 0 n) x) * rexp (-k * rr 0 n x) = -k * (DD i (rr 0 n) x * rexp (-k * rr 0 n x)) -/ ring
  --> n : ℕ;  x : Space
  --> ⊢ lap (fun x => rexp (-k * rr 0 n x)) x = -k * (lap (rr 0 n) x * rexp (-k * rr 0 n x)) + -k * (DD 0 (rr 0 n) x * (-k * (DD 0 (rr 0 n) x * rexp (-k * rr 0 n x)))) + -k * (DD 1 (rr 0 n) x * (-k * (DD 1 (rr 0 n) x * rexp (-k * rr 0 n x)))) + -k * (DD 2 (rr 0 n) x * (-k * (DD 2 (rr 0 n) x * rexp (-k * rr 0 n x))))
  · simp (disch := fun_prop) only [lap,DD_exp,DD_mul,DD_const,zero_mul,zero_add,Fin.sum_univ_three]; ring
  --> x : Space;  p : x ≠ 0;  x✝ : x ≠ y
  --> ⊢ -k * (2 / ‖x - 0‖ * rexp (-k * ‖x‖)) + -k * ((x.ofLp 0 - WithLp.ofLp 0 0) / ‖x - 0‖ * (-k * ((x.ofLp 0 - WithLp.ofLp 0 0) / ‖x - 0‖ * rexp (-k * ‖x‖)))) + -k * ((x.ofLp 1 - WithLp.ofLp 0 1) / ‖x - 0‖ * (-k * ((x.ofLp 1 - WithLp.ofLp 0 1) / ‖x - 0‖ * rexp (-k * ‖x‖)))) + -k * ((x.ofLp 2 - WithLp.ofLp 0 2) / ‖x - 0‖ * (-k * ((x.ofLp 2 - WithLp.ofLp 0 2) / ‖x - 0‖ * rexp (-k * ‖x‖)))) = …
  · have := norm_pos_iff.2 p; simp only [sub_zero, PiLp.zero_apply]; field_simp; /-> this : 0 < ‖x‖  ⊢ k * (-(2 * ‖x‖) + k * x.ofLp 0 ^ 2 + k * x.ofLp 1 ^ 2 + k * x.ofLp 2 ^ 2) = k * ‖x‖ * (k * ‖x‖ - 2) -/ linear_combination -k^2*nsq x
lemma cs_DD (h : HasCompactSupport f) (i) : HasCompactSupport (DD i f) := h.fderiv_apply ℝ _
lemma cs_lap (h : HasCompactSupport f) : HasCompactSupport (lap f) := by
  have := fun i => cs_DD (cs_DD h i) i
  --> this : ∀ (i : Fin 3), HasCompactSupport (DD i (DD i f))
  unfold lap; simp only [Fin.sum_univ_three]; /-> ⊢ HasCompactSupport fun x => DD 0 (DD 0 f) x + DD 1 (DD 1 f) x + DD 2 (DD 2 f) x -/ exact ((this 0).add (this 1)).add (this 2)
lemma cutoff (y) : ∃ F : ℕ → Space → ℝ, (∀ n, HasCompactSupport (F n)) ∧ Jt y 0 F (fun _ => 1) (fun _ _ => 0) fun _ => 0 := by
  let b : ContDiffBump (0:Space) := ⟨1,2,by simp,by simp⟩
  have s : Smo b := b.contDiff
  have c := b.hasCompactSupport
  --> c : HasCompactSupport ↑b
  have k : ∀ {f : Space → ℝ}, Continuous f → HasCompactSupport f → Cv y 1 0 (fun n x => f (ep n•x)) fun _ => f 0 := fun h c => by
    --> f✝ : Space → ℝ;  h : Continuous f✝;  c : HasCompactSupport f✝
    --> ⊢ Cv y 1 0 (fun n x => f✝ (ep n • x)) fun x => f✝ 0
    obtain ⟨C,l⟩ := c.exists_bound_of_continuous h
    --> C : ℝ;  l : ∀ (x : Space), ‖f✝ x‖ ≤ C
    exact ⟨C,(norm_nonneg _).trans (l 0),fun x _ _ => ⟨fun n => by simpa using l _,(h.tendsto 0).comp (by simpa using ep_t.smul_const x)⟩⟩
  --> k : ∀ {f : Space → ℝ}, Continuous f → HasCompactSupport f → Cv y 1 0 (fun n x => f (ep n • x)) fun x => f 0
  have e : Cv y 1 0 (fun n _ => ep n) fun _ => 0 := ⟨1,by simp,fun x _ _ => ⟨by simp [abs_of_pos (ep_p _), ep_l],ep_t⟩⟩
  --> e : Cv y 1 0 (fun n x => ep n) fun x => 0
  have d : ∀ (f : Space → ℝ) (r : ℝ) i, DD i (fun x => f (r•x))=fun x => r*DD i f (r•x) := fun f r i => by ext; /-> f : Space → ℝ;  r : ℝ;  i : Fin 3  ⊢ DD i (fun x => f (r • x)) x✝ = r * DD i f (r • x✝) -/ simp [DD, fderiv_comp_smul]
  have u := fun i => e.mul (k (DD_c s i) (cs_DD c i))
  --> u : ∀ (i : Fin 3), Cv y 1 (0 + 0) (fun n x => ep n * DD i (↑b) (ep n • x)) fun x => 0 * DD i (↑b) 0
  have v := e.mul (e.mul (k (lap_c s) (cs_lap c)))
  --> v : Cv y 1 (0 + (0 + 0)) (fun n x => ep n * (ep n * lap (↑b) (ep n • x))) fun x => 0 * (0 * lap (↑b) 0)
  simp only [add_zero,zero_mul] at u v
  --> u : ∀ (i : Fin 3), Cv y 1 0 (fun n x => ep n * DD i (↑b) (ep n • x)) fun x => 0
  --> v : Cv y 1 0 (fun n x => ep n * (ep n * lap (↑b) (ep n • x))) fun x => 0
  have b0 : b 0=1 := b.one_of_mem_closedBall (by simp [b])
  generalize (b : Space → ℝ)=f at *
  --> f : Space → ℝ;  s : ContDiff ℝ (↑⊤) f;  c : HasCompactSupport f
  --> u : ∀ (i : Fin 3), Cv y 1 0 (fun n x => ep n * DD i f (ep n • x)) fun x => 0
  --> v : Cv y 1 0 (fun n x => ep n * (ep n * lap f (ep n • x))) fun x => 0;  b0 : f 0 = 1
  refine ⟨fun n x => f (ep n•x),fun n => c.comp_smul (ep_p n).ne',by fun_prop,b0 ▸ k s.continuous c,by simpa only [d] using u,v.up.eq (fun n x => ?_) (by simp)⟩
  --> n : ℕ;  x : Space  ⊢ lap (fun x => f (ep n • x)) x = ep n * (ep n * lap f (ep n • x))
  simp only [lap,d]; ddsimp; /-> ⊢ ∑ x_1, (0 * DD x_1 f (ep n • x) + ep n * DD x_1 (fun x => DD x_1 f (ep n • x)) x) = ep n * (ep n * ∑ i, DD i (DD i f) (ep n • x)) -/ simp [d, Finset.mul_sum]
lemma Pl.hom0 : True := trivial
def Gd (f g : Space → ℝ) : Prop := ∃ y F f1, (∀ n, HasCompactSupport (F n)) ∧ Jt y (-1) F f f1 g
lemma gamI (n : ℕ) (p : 0<s) : IntegrableOn (fun r : ℝ => r^n*exp (-s*r)) (Ioi 0) := by
  simpa using integrableOn_rpow_mul_exp_neg_mul_rpow (s:=n) (p:=1) (by linarith [n.cast_nonneg (α:=ℝ)]) (by norm_num) p
lemma radI (n : ℕ) (p : 0<s) : Integrable fun x : Space => ‖x‖^n/‖x‖^2*exp (-s*‖x‖) := by
  rw [integrable_fun_norm_addHaar volume (f:=fun r => r^n/r^2*exp (-s*r))]
  --> ⊢ IntegrableOn (fun y => y ^ (Module.finrank ℝ Space - 1) • (y ^ n / y ^ 2 * rexp (-s * y))) (Ioi 0) volume
  refine (gamI n p).congr_fun (fun r (h:0<r) => ?_) measurableSet_Ioi
  --> r : ℝ;  h : 0 < r
  --> ⊢ (fun r => r ^ n * rexp (-s * r)) r = r ^ (Module.finrank ℝ Space - 1) • (r ^ n / r ^ 2 * rexp (-s * r))
  simp; /-> ⊢ r ^ n * rexp (-(s * r)) = r ^ 2 * (r ^ n / r ^ 2 * rexp (-(s * r))) -/ field_simp
lemma ane (y : Space) : ∀ᵐ x : Space, x≠y := Measure.ae_ne _ _
lemma invI (n : ℕ) (h : n≤2) (p : 0<s) (y : Space) : Integrable fun x : Space => 1/‖x-y‖^n*exp (-s*‖x‖) := by
  refine (((radI (2-n) p).comp_sub_right y).mul_const (exp (s*‖y‖))).mono' (Measurable.aestronglyMeasurable (by fun_prop)) ?_
  --> ⊢ ∀ᵐ (a : Space), ‖1 / ‖a - y‖ ^ n * rexp (-s * ‖a‖)‖ ≤ ‖a - y‖ ^ (2 - n) / ‖a - y‖ ^ 2 * rexp (-s * ‖a - y‖) * rexp (s * ‖y‖)
  filter_upwards [ane y] with x e
  --> x : Space;  e : x ≠ y
  --> ⊢ ‖1 / ‖x - y‖ ^ n * rexp (-s * ‖x‖)‖ ≤ ‖x - y‖ ^ (2 - n) / ‖x - y‖ ^ 2 * rexp (-s * ‖x - y‖) * rexp (s * ‖y‖)
  have := norm_pos_iff.2 (sub_ne_zero.2 e)
  --> this : 0 < ‖x - y‖
  rw [norm_of_nonneg (by positivity), mul_assoc, ← exp_add, show ‖x-y‖^(2-n)/‖x-y‖^2=1/‖x-y‖^n by rw [pow_sub₀ _ this.ne' h]; /-> ⊢ ‖x - y‖ ^ 2 * (‖x - y‖ ^ n)⁻¹ / ‖x - y‖ ^ 2 = 1 / ‖x - y‖ ^ n -/ field_simp]
  --> ⊢ 1 / ‖x - y‖ ^ n * rexp (-s * ‖x‖) ≤ 1 / ‖x - y‖ ^ n * rexp (-s * ‖x - y‖ + s * ‖y‖)
  gcongr; /-> ⊢ -s * ‖x‖ ≤ -s * ‖x - y‖ + s * ‖y‖ -/ nlinarith [norm_sub_le x y]
def Wk (f g : Space → ℝ) : Prop := ∃ F : ℕ → Space → ℝ, (∀ n, Smo (F n) ∧ HasCompactSupport (F n)) ∧ ∃ b : Space → ℝ, MemLp b 2 ∧ ∀ᵐ x, (∀ n, |F n x| ≤ b x ∧ |-lap (F n) x/2+(35-25/‖x‖)*F n x| ≤ b x) ∧ Tendsto (F · x) atTop (𝓝 (f x)) ∧ Tendsto (fun n => -lap (F n) x/2+(35-25/‖x‖)*F n x) atTop (𝓝 (g x))
lemma Jt.wk (h : Jt y (-1) F f f1 f2) (c : ∀ n, HasCompactSupport (F n)) (e : ∀ x, x≠0 → x≠y → -f2 x/2+(35-25/‖x‖)*f x=g x) : Wk f g := by
  have I : Cv y (ww y) 0 (fun _ x => 1/‖x‖) fun x => 1/‖x‖ := ⟨1,by simp,fun x _ _ => by simp [ww, add_right_comm 1 ‖x‖⁻¹]; /-> x : Space;  x✝¹ : x ≠ 0;  x✝ : x ≠ y  ⊢ 0 ≤ 1 + ‖x - y‖⁻¹ -/ positivity⟩
  --> I : Cv y (ww y) 0 (fun x x_1 => 1 / ‖x_1‖) fun x => 1 / ‖x‖
  have m := (I.mul h.a).sm (-25); rw [zero_add] at m
  --> m : Cv y (ww y) (-1) (fun n x => -25 * (1 / ‖x‖ * F n x)) fun x => -25 * (1 / ‖x‖ * f x)
  obtain ⟨C,_,a⟩ := h.a.up
  --> C : ℝ;  left✝ : C ≥ 0
  --> a : ∀ (x : Space), x ≠ 0 → x ≠ y → (∀ (n : ℕ), |F n x| ≤ C * ww y x * rexp (-1 * ‖x‖)) ∧ Tendsto (fun x_1 => F x_1 x) atTop (𝓝 (f x))
  obtain ⟨D,_,b⟩ := (((h.c.sm (-1/2)).add (h.a.up.sm 35)).add m).eq (G:=fun n x => -lap (F n) x/2+(35-25/‖x‖)*F n x) (g:=g) (fun n x => by ring) fun x p q => by rw [← e x p q]; /-> x : Space;  p : x ≠ 0;  q : x ≠ y  ⊢ -1 / 2 * f2 x + 35 * f x + -25 * (1 / ‖x‖ * f x) = -f2 x / 2 + (35 - 25 / ‖x‖) * f x -/ ring
  --> D : ℝ;  left✝ : D ≥ 0
  --> b : ∀ (x : Space), x ≠ 0 → x ≠ y → (∀ (n : ℕ), |(fun n x => -lap (F n) x / 2 + (35 - 25 / ‖x‖) * F n x) n x| ≤ D * ww y x * rexp (-1 * ‖x‖)) ∧ Tendsto (fun x_1 => (fun n x => -lap (F n) x / 2 + (35 - 25 / ‖x‖) * F n x) x_1 x) atTop (𝓝 (g x))
  have L : ∀ n ≤ 1, ∀ z : Space, MemLp (fun x : Space => 1/‖x-z‖^n*exp (-1*‖x‖)) 2 := fun n h z => by
    --> n : ℕ;  h : n ≤ 1;  z : Space  ⊢ MemLp (fun x => 1 / ‖x - z‖ ^ n * rexp (-1 * ‖x‖)) 2 volume
    rw [memLp_two_iff_integrable_sq (Measurable.aestronglyMeasurable (by fun_prop))]
    --> ⊢ Integrable (fun x => (1 / ‖x - z‖ ^ n * rexp (-1 * ‖x‖)) ^ 2) volume
    refine (invI (n*2) (by omega) two_pos z).congr (.of_forall fun x => ?_)
    --> x : Space
    --> ⊢ (fun x => 1 / ‖x - z‖ ^ (n * 2) * rexp (-2 * ‖x‖)) x = (fun x => (1 / ‖x - z‖ ^ n * rexp (-1 * ‖x‖)) ^ 2) x
    simp [mul_pow, ← exp_nat_mul, pow_mul]
  refine ⟨F,fun n => ⟨h.sm n,c n⟩,fun x => (C+D)*ww y x*exp (-1*‖x‖),((((L 0 (by simp) 0).add (L 1 le_rfl 0)).add (L 1 le_rfl y)).const_mul (C+D)).ae_eq (.of_forall fun x => by simp [ww]; ring),?_⟩
  --> ⊢ ∀ᵐ (x : Space), (∀ (n : ℕ), |F n x| ≤ (fun x => (C + D) * ww y x * rexp (-1 * ‖x‖)) x ∧ |-lap (F n) x / 2 + (35 - 25 / ‖x‖) * F n x| ≤ (fun x => (C + D) * ww y x * rexp (-1 * ‖x‖)) x) ∧ Tendsto (fun x_1 => F x_1 x) atTop (𝓝 (f x)) ∧ Tendsto (fun n => -lap (F n) x / 2 + (35 - 25 / ‖x‖) * F n x) atTop (𝓝 (g x))
  filter_upwards [ane 0,ane y] with x p q
  --> x : Space;  p : x ≠ 0;  q : x ≠ y
  --> ⊢ (∀ (n : ℕ), |F n x| ≤ (C + D) * ww y x * rexp (-1 * ‖x‖) ∧ … ≤ (C + D) * ww y x * rexp (-1 * ‖x‖)) ∧ …
  have : 0≤ww y x := by unfold ww; positivity
  exact ⟨fun n => ⟨((a x p q).1 n).trans (by gcongr; linarith),((b x p q).1 n).trans (by gcongr; linarith)⟩,(a x p q).2,(b x p q).2⟩
def hq (f : Space → ℝ) (x : Space) := -lap f x/2+(35-25/‖x‖)*f x
lemma wk_test (h : Smo f) (c : HasCompactSupport f) : Wk f (hq f) := by
  have k : ∀ {f : Space → ℝ}, Continuous f → HasCompactSupport f → Cv 0 1 (-1) (fun _ => f) f := fun {f} h c => by
    --> h✝ : ContDiff ℝ (↑⊤) f✝;  c✝ : HasCompactSupport f✝;  h : Continuous f  ⊢ Cv 0 1 (-1) (fun x => f) f
    obtain ⟨C,l⟩ := (c.mul_right (f':=fun x => exp ‖x‖)).exists_bound_of_continuous (h.mul (by fun_prop))
    --> C : ℝ;  l : ∀ (x : Space), ‖(f * fun x => rexp ‖x‖) x‖ ≤ C
    exact ⟨C,(norm_nonneg _).trans (l 0),fun x _ _ => by simpa [exp_neg, le_mul_inv_iff₀ (exp_pos _)] using l x⟩
  --> k : ∀ {f : Space → ℝ}, Continuous f → HasCompactSupport f → Cv 0 1 (-1) (fun x => f) f
  exact Jt.wk ⟨fun _ => h,k h.continuous c,fun i => k (DD_c h i) (cs_DD c i),(k (lap_c h) (cs_lap c)).up⟩ (fun _ => c) fun _ _ _ => rfl
lemma wk_atom {d} {Y : Space → ℝ} (h : Pl d Y) (l : ℝ) (H : ∀ x, lap Y x=0) (Eu : ∀ x : Space, ∑ i, x i*DD i Y x=l*Y x) {κ : ℝ} (hk : 2≤κ) (y : Space) (a k : ℕ) :
    Wk (fun x => Y x*‖x‖^a*‖x-y‖^k*exp (-κ*‖x‖)) fun x => ‖x‖^a*‖x-y‖^k*exp (-κ*‖x‖)*(k*(∑ i, y i*DD i Y x)/‖x-y‖^2+Y x*(35-κ^2/2+(κ*(a+1+l+k/2)-25)/‖x‖-a*(a+1+2*l+k)/2/‖x‖^2+k/2*(a*‖y‖^2/‖x‖^2-(k+1+2*l+a)+κ*‖x‖-κ*‖y‖^2/‖x‖)/‖x-y‖^2)) := by
  obtain ⟨F,p⟩ := ((h.pj y).mul (pj_pow (.inl rfl) a)).mul (pj_pow (.inr rfl) k)
  --> F : ℕ → Space → ℝ
  obtain ⟨G,e⟩ := jt_exp y (k:=κ) (by linarith)
  --> G : ℕ → Space → ℝ
  --> e : Jt y (-κ) G (fun x => rexp (-κ * ‖x‖)) (fun i x => -κ * (x.ofLp i / ‖x‖ * rexp (-κ * ‖x‖))) fun x => (κ ^ 2 - 2 * κ / ‖x‖) * rexp (-κ * ‖x‖)
  obtain ⟨K,c,o⟩ := cutoff y
  --> K : ℕ → Space → ℝ;  c : ∀ (n : ℕ), HasCompactSupport (K n)
  --> o : Jt y 0 K (fun x => 1) (fun x x_1 => 0) fun x => 0
  have j := (((p 1 one_pos).mul e).mul o).mono (t:=-1) (by linarith)
  simp only [sub_zero,mul_one,PiLp.zero_apply,mul_zero,zero_mul,add_zero,H] at j
  refine j.wk (fun n => (c n).mul_left) fun x p q => ?_
  --> x : Space;  p : x ≠ 0;  q : x ≠ y  ⊢ (long)
  have p := norm_pos_iff.2 p; have q := norm_pos_iff.2 (sub_ne_zero.2 q)
  --> p : 0 < ‖x‖;  q : 0 < ‖x - y‖  ⊢ (long)
  have e := Eu x; have n := nsq x; have m := nsq (x-y)
  --> e : ∑ i, x.ofLp i * DD i Y x = l * Y x;  n : ‖x‖ ^ 2 = x.ofLp 0 ^ 2 + x.ofLp 1 ^ 2 + x.ofLp 2 ^ 2
  --> m : ‖x - y‖ ^ 2 = (x - y).ofLp 0 ^ 2 + (x - y).ofLp 1 ^ 2 + (x - y).ofLp 2 ^ 2  ⊢ (long)
  simp only [Fin.sum_univ_three,PiLp.sub_apply] at e m ⊢
  --> m : ‖x - y‖ ^ 2 = (x.ofLp 0 - y.ofLp 0) ^ 2 + (x.ofLp 1 - y.ofLp 1) ^ 2 + (x.ofLp 2 - y.ofLp 2) ^ 2
  --> e : x.ofLp 0 * DD 0 Y x + x.ofLp 1 * DD 1 Y x + x.ofLp 2 * DD 2 Y x = l * Y x  ⊢ (long)
  have ny := nsq y
  --> ny : ‖y‖ ^ 2 = y.ofLp 0 ^ 2 + y.ofLp 1 ^ 2 + y.ofLp 2 ^ 2  ⊢ (long)
  generalize ‖x‖^a=A; generalize ‖x-y‖^k=B; generalize exp (-κ*‖x‖)=E
  --> A B E : ℝ  ⊢ (long)
  linear_combination (norm := skip) A*B*E*(-(a/‖x‖^2+k/‖x-y‖^2-κ/‖x‖)*e-Y x*a*κ/‖x‖^3*n+Y x*(a/‖x‖^2-κ/‖x‖)*k/‖x-y‖^2/2*(n+m-ny))
  field_simp; ring
lemma Wk.eq (h : Wk f f2) (a : ∀ x, f x=g x) (b : ∀ᵐ x, f2 x=g2 x) : Wk g g2 := by
  obtain ⟨F,s,B,l,h⟩ := h; refine ⟨F,s,B,l,?_⟩
  --> F : ℕ → Space → ℝ;  s : ∀ (n : ℕ), ContDiff ℝ (↑⊤) (F n) ∧ HasCompactSupport (F n);  B : Space → ℝ
  --> l : MemLp B 2 volume
  --> h : ∀ᵐ (x : Space), (∀ (n : ℕ), |F n x| ≤ B x ∧ |-lap (F n) x / 2 + (35 - 25 / ‖x‖) * F n x| ≤ B x) ∧ Tendsto (fun x_1 => F x_1 x) atTop (𝓝 (f x)) ∧ Tendsto (fun n => -lap (F n) x / 2 + (35 - 25 / ‖x‖) * F n x) atTop (𝓝 (f2 x))
  --> ⊢ ∀ᵐ (x : Space), (∀ (n : ℕ), |F n x| ≤ B x ∧ |-lap (F n) x / 2 + (35 - 25 / ‖x‖) * F n x| ≤ B x) ∧ Tendsto (fun x_1 => F x_1 x) atTop (𝓝 (g x)) ∧ Tendsto (fun n => -lap (F n) x / 2 + (35 - 25 / ‖x‖) * F n x) atTop (𝓝 (g2 x))
  filter_upwards [h,b] with x h b; /-> x : Space;  h : (∀ (n : ℕ), |F n x| ≤ B x ∧ |-lap (F n) x / 2 + (35 - 25 / ‖x‖) * F n x| ≤ B x) ∧ Tendsto (fun x_1 => F x_1 x) atTop (𝓝 (f x)) ∧ Tendsto (fun n => -lap (F n) x / 2 + (35 - 25 / ‖x‖) * F n x) atTop (𝓝 (f2 x));  b : f2 x = g2 x -/ rwa [← a, ← b]
lemma Wk.add (h : Wk f f2) (k : Wk g g2) : Wk (fun x => f x+g x) fun x => f2 x+g2 x := by
  obtain ⟨F,s,B,l,h⟩ := h; obtain ⟨G,t,C,m,k⟩ := k
  --> F : ℕ → Space → ℝ;  s : ∀ (n : ℕ), ContDiff ℝ (↑⊤) (F n) ∧ HasCompactSupport (F n);  B : Space → ℝ
  --> l : MemLp B 2 volume
  --> h : ∀ᵐ (x : Space), (∀ (n : ℕ), |F n x| ≤ B x ∧ |-lap (F n) x / 2 + (35 - 25 / ‖x‖) * F n x| ≤ B x) ∧ Tendsto (fun x_1 => F x_1 x) atTop (𝓝 (f x)) ∧ Tendsto (fun n => -lap (F n) x / 2 + (35 - 25 / ‖x‖) * F n x) atTop (𝓝 (f2 x))
  --> G : ℕ → Space → ℝ;  t : ∀ (n : ℕ), ContDiff ℝ (↑⊤) (G n) ∧ HasCompactSupport (G n);  C : Space → ℝ
  --> m : MemLp C 2 volume
  --> k : ∀ᵐ (x : Space), (∀ (n : ℕ), |G n x| ≤ C x ∧ |-lap (G n) x / 2 + (35 - 25 / ‖x‖) * G n x| ≤ C x) ∧ Tendsto (fun x_1 => G x_1 x) atTop (𝓝 (g x)) ∧ Tendsto (fun n => -lap (G n) x / 2 + (35 - 25 / ‖x‖) * G n x) atTop (𝓝 (g2 x))
  refine ⟨fun n x => F n x+G n x,fun n => ⟨(s n).1.add (t n).1,(s n).2.add (t n).2⟩,_,l.add m,?_⟩
  filter_upwards [h,k] with x h k
  --> x : Space
  --> h : (∀ (n : ℕ), |F n x| ≤ B x ∧ |-lap (F n) x / 2 + (35 - 25 / ‖x‖) * F n x| ≤ B x) ∧ Tendsto (fun x_1 => F x_1 x) atTop (𝓝 (f x)) ∧ Tendsto (fun n => -lap (F n) x / 2 + (35 - 25 / ‖x‖) * F n x) atTop (𝓝 (f2 x))
  --> k : (∀ (n : ℕ), |G n x| ≤ C x ∧ |-lap (G n) x / 2 + (35 - 25 / ‖x‖) * G n x| ≤ C x) ∧ Tendsto (fun x_1 => G x_1 x) atTop (𝓝 (g x)) ∧ Tendsto (fun n => -lap (G n) x / 2 + (35 - 25 / ‖x‖) * G n x) atTop (𝓝 (g2 x))
  --> ⊢ (∀ (n : ℕ), |F n x + G n x| ≤ (B + C) x ∧ |-lap (fun x => F n x + G n x) x / 2 + (35 - 25 / ‖x‖) * (F n x + G n x)| ≤ (B + C) x) ∧ Tendsto (fun x_1 => F x_1 x + G x_1 x) atTop (𝓝 (f x + g x)) ∧ Tendsto (fun n => -lap (fun x => F n x + G n x) x / 2 + (35 - 25 / ‖x‖) * (F n x + G n x)) atTop (𝓝 (f2 x + g2 x))
  have : ∀ n, -lap (fun x => F n x+G n x) x/2+(35-25/‖x‖)*(F n x+G n x)=hq (F n) x+hq (G n) x := fun n => by rw [lap_add (s n).1 (t n).1,hq,hq]; /-> n : ℕ  ⊢ -(lap (F n) x + lap (G n) x) / 2 + (35 - 25 / ‖x‖) * (F n x + G n x) = -lap (F n) x / 2 + (35 - 25 / ‖x‖) * F n x + (-lap (G n) x / 2 + (35 - 25 / ‖x‖) * G n x) -/ ring
  simp only [this]
  --> ⊢ (∀ (n : ℕ), |F n x + G n x| ≤ (B + C) x ∧ |hq (F n) x + hq (G n) x| ≤ (B + C) x) ∧ … ∧ Tendsto (fun n => hq (F n) x + hq (G n) x) atTop (𝓝 (f2 x + g2 x))
  exact ⟨fun n => ⟨(abs_add_le _ _).trans (add_le_add (h.1 n).1 (k.1 n).1),(abs_add_le _ _).trans (add_le_add (h.1 n).2 (k.1 n).2)⟩,h.2.1.add k.2.1,h.2.2.add k.2.2⟩
lemma hq_sm (h : Smo f) (c : ℝ) (x) : hq (fun x => c*f x) x=c*hq f x := by
  simp only [hq,lap]; ddsimp; simp only [Fin.sum_univ_three]; /-> ⊢ -(0 * f x + 0 * DD 0 f x + (0 * DD 0 f x + c * DD 0 (DD 0 f) x) + (0 * f x + 0 * DD 1 f x + (0 * DD 1 f x + c * DD 1 (DD 1 f) x)) + (0 * f x + 0 * DD 2 f x + (0 * DD 2 f x + c * DD 2 (DD 2 f) x))) / 2 + (35 - 25 / ‖x‖) * (c * f x) = c * (-(DD 0 (DD 0 f) x + DD 1 (DD 1 f) x + DD 2 (DD 2 f) x) / 2 + (35 - 25 / ‖x‖) * f x) -/ ring
lemma Wk.sm (h : Wk f f2) (c : ℝ) : Wk (fun x => c*f x) fun x => c*f2 x := by
  obtain ⟨F,s,B,l,h⟩ := h
  --> F : ℕ → Space → ℝ;  s : ∀ (n : ℕ), ContDiff ℝ (↑⊤) (F n) ∧ HasCompactSupport (F n);  B : Space → ℝ
  --> l : MemLp B 2 volume
  --> h : ∀ᵐ (x : Space), (∀ (n : ℕ), |F n x| ≤ B x ∧ |-lap (F n) x / 2 + (35 - 25 / ‖x‖) * F n x| ≤ B x) ∧ Tendsto (fun x_1 => F x_1 x) atTop (𝓝 (f x)) ∧ Tendsto (fun n => -lap (F n) x / 2 + (35 - 25 / ‖x‖) * F n x) atTop (𝓝 (f2 x))
  refine ⟨fun n x => c*F n x,fun n => ⟨contDiff_const.mul (s n).1,(s n).2.mul_left⟩,_,l.const_mul |c|,?_⟩
  --> ⊢ ∀ᵐ (x : Space), (∀ (n : ℕ), |(fun n x => c * F n x) n x| ≤ |c| * B x ∧ |-lap ((fun n x => c * F n x) n) x / 2 + (35 - 25 / ‖x‖) * (fun n x => c * F n x) n x| ≤ |c| * B x) ∧ Tendsto (fun x_1 => (fun n x => c * F n x) x_1 x) atTop (𝓝 ((fun x => c * f x) x)) ∧ Tendsto (fun n => -lap ((fun n x => c * F n x) n) x / 2 + (35 - 25 / ‖x‖) * (fun n x => c * F n x) n x) atTop (𝓝 ((fun x => c * f2 x) x))
  filter_upwards [h] with x h
  --> x : Space
  --> h : (∀ (n : ℕ), |F n x| ≤ B x ∧ |-lap (F n) x / 2 + (35 - 25 / ‖x‖) * F n x| ≤ B x) ∧ Tendsto (fun x_1 => F x_1 x) atTop (𝓝 (f x)) ∧ Tendsto (fun n => -lap (F n) x / 2 + (35 - 25 / ‖x‖) * F n x) atTop (𝓝 (f2 x))
  --> ⊢ (∀ (n : ℕ), |c * F n x| ≤ |c| * B x ∧ |-lap (fun x => c * F n x) x / 2 + (35 - 25 / ‖x‖) * (c * F n x)| ≤ |c| * B x) ∧ Tendsto (fun x_1 => c * F x_1 x) atTop (𝓝 (c * f x)) ∧ Tendsto (fun n => -lap (fun x => c * F n x) x / 2 + (35 - 25 / ‖x‖) * (c * F n x)) atTop (𝓝 (c * f2 x))
  have := fun n => hq_sm (s n).1 c x; unfold hq at this
  --> this : ∀ (n : ℕ), -lap (fun x => c * F n x) x / 2 + (35 - 25 / ‖x‖) * (fun x => c * F n x) x = c * (-lap (F n) x / 2 + (35 - 25 / ‖x‖) * F n x)
  simp only [this,abs_mul]
  --> ⊢ (∀ (n : ℕ), |c| * |F n x| ≤ |c| * B x ∧ |c| * |-lap (F n) x / 2 + (35 - 25 / ‖x‖) * F n x| ≤ |c| * B x) ∧ … ∧ Tendsto (fun n => c * (-lap (F n) x / 2 + (35 - 25 / ‖x‖) * F n x)) atTop (𝓝 (c * f2 x))
  exact ⟨fun n => ⟨by gcongr; exact (h.1 n).1,by gcongr; exact (h.1 n).2⟩,h.2.1.const_mul c,h.2.2.const_mul c⟩
lemma Wk.sum {ι} (s : Finset ι) {f g : ι → Space → ℝ} (h : ∀ i∈s, Wk (f i) (g i)) : Wk (fun x => ∑ i∈s, f i x) fun x => ∑ i∈s, g i x := by
  classical
  induction s using Finset.induction_on with
  --> h : ∀ i ∈ ∅, Wk (f i) (g i)  ⊢ Wk (fun x => ∑ i ∈ ∅, f i x) fun x => ∑ i ∈ ∅, g i x
  | empty => simpa using (wk_test (f:=0) contDiff_const .zero).sm 0
  --> a : ι;  n : a ∉ s
  --> ih : (∀ i ∈ s, Wk (f i) (g i)) → Wk (fun x => ∑ i ∈ s, f i x) fun x => ∑ i ∈ s, g i x
  --> h : ∀ i ∈ insert a s, Wk (f i) (g i)
  --> ⊢ Wk (fun x => ∑ i ∈ insert a s, f i x) fun x => ∑ i ∈ insert a s, g i x
  | insert a s n ih => simp only [Finset.sum_insert n]; /-> ⊢ Wk (fun x => f a x + ∑ i ∈ s, f i x) fun x => g a x + ∑ i ∈ s, g i x -/ exact (h a (by simp)).add (ih fun i k => h i (by simp [k]))
lemma hq_m (h : Smo f) : AEStronglyMeasurable (hq f) := by
  have := h.continuous.measurable; have := (lap_c h).measurable
  --> this✝ : Measurable f;  this : Measurable (lap f)
  exact Measurable.aestronglyMeasurable (by unfold hq; /-> ⊢ Measurable fun x => -lap f x / 2 + (35 - 25 / ‖x‖) * f x -/ fun_prop)
lemma Wk.l2 (h : Wk f g) : MemLp f 2 ∧ MemLp g 2 := by
  obtain ⟨F,s,B,l,h⟩ := h
  --> F : ℕ → Space → ℝ;  s : ∀ (n : ℕ), ContDiff ℝ (↑⊤) (F n) ∧ HasCompactSupport (F n);  B : Space → ℝ
  --> l : MemLp B 2 volume
  --> h : ∀ᵐ (x : Space), (∀ (n : ℕ), |F n x| ≤ B x ∧ |-lap (F n) x / 2 + (35 - 25 / ‖x‖) * F n x| ≤ B x) ∧ Tendsto (fun x_1 => F x_1 x) atTop (𝓝 (f x)) ∧ Tendsto (fun n => -lap (F n) x / 2 + (35 - 25 / ‖x‖) * F n x) atTop (𝓝 (g x))
  exact ⟨l.mono' (aestronglyMeasurable_of_tendsto_ae _ (fun n => (s n).1.continuous.aestronglyMeasurable) (h.mono fun x h => h.2.1)) (h.mono fun x h => le_of_tendsto' h.2.1.abs fun n => (h.1 n).1),
    l.mono' (aestronglyMeasurable_of_tendsto_ae _ (fun n => hq_m (s n).1) (h.mono fun x h => h.2.2)) (h.mono fun x h => le_of_tendsto' h.2.2.abs fun n => (h.1 n).2)⟩
end
lemma l2m {α} [MeasurableSpace α] {μ : Measure α} {f g : α → ℝ} (h : MemLp f 2 μ) (k : MemLp g 2 μ) : Integrable (fun x => f x*g x) μ := h.integrable_mul k
lemma csI {α} [MeasurableSpace α] [TopologicalSpace α] [OpensMeasurableSpace α] {μ : Measure α} [IsFiniteMeasureOnCompacts μ] {f g : α → ℝ} (h : Continuous f) (k : Continuous g) (c : HasCompactSupport g) : Integrable (fun x => f x*g x) μ := (h.mul k).integrable_of_hasCompactSupport c.mul_left
lemma qd_int {f g : Space → ℝ} (h : Smo f) (c : HasCompactSupport f) (k : Smo g) (d : HasCompactSupport g) : Integrable (qd f g) ∧ ∫ x, qd f g x=∫ x, hq f x*g x := by
  have A := fun i => csI (μ:=volume) (DD_c h i) (DD_c k i) (cs_DD d i)
  --> A : ∀ (i : Fin 3), Integrable (fun x => DD i f x * DD i g x) volume
  have B := fun i => csI (μ:=volume) (DD_c (DD_sm h i) i) k.continuous d
  --> B : ∀ (i : Fin 3), Integrable (fun x => DD i (DD i f) x * g x) volume
  have C := l2m (wk_test h c).l2.2 (wk_test k d).l2.1
  --> C : Integrable (fun x => hq f x * g x) volume
  have S := (integrable_finset_sum Finset.univ fun i _ => (A i).fun_add (B i)).div_const 2
  --> S : Integrable (fun x => (∑ i, (DD i f x * DD i g x + DD i (DD i f) x * g x)) / 2) volume
  have e : qd f g=fun x => hq f x*g x+(∑ i, (DD i f x*DD i g x+DD i (DD i f) x*g x))/2 := by ext x; simp only [qd,hq,lap,Fin.sum_univ_three]; /-> x : Space  ⊢ (DD 0 f x * DD 0 g x + DD 1 f x * DD 1 g x + DD 2 f x * DD 2 g x) / 2 + (35 - 25 / ‖x‖) * (f x * g x) = (-(DD 0 (DD 0 f) x + DD 1 (DD 1 f) x + DD 2 (DD 2 f) x) / 2 + (35 - 25 / ‖x‖) * f x) * g x + (DD 0 f x * DD 0 g x + DD 0 (DD 0 f) x * g x + (DD 1 f x * DD 1 g x + DD 1 (DD 1 f) x * g x) + (DD 2 f x * DD 2 g x + DD 2 (DD 2 f) x * g x)) / 2 -/ ring
  rw [e]; refine ⟨C.add S,?_⟩
  --> ⊢ ∫ (x : Space), (fun x => hq f x * g x + (∑ i, (DD i f x * DD i g x + DD i (DD i f) x * g x)) / 2) x = ∫ (x : Space), hq f x * g x
  rw [integral_add C S, integral_div, integral_finset_sum _ fun i _ => (A i).fun_add (B i), Finset.sum_eq_zero]; /-> ⊢ (∫ (a : Space), hq f a * g a) + 0 / 2 = ∫ (x : Space), hq f x * g x -/ simp
  --> ⊢ ∀ x ∈ Finset.univ, ∫ (a : Space), DD x f a * DD x g a + DD x (DD x f) a * g a = 0
  intro i _; rw [integral_add (A i) (B i), add_eq_zero_iff_eq_neg]
  --> i : Fin 3;  a✝ : i ∈ Finset.univ
  --> ⊢ ∫ (a : Space), DD i f a * DD i g a = -∫ (a : Space), DD i (DD i f) a * g a
  exact integral_mul_fderiv_eq_neg_fderiv_mul_of_integrable (B i) (A i) (csI (DD_c h i) k.continuous d) (fun x _ => sdif (DD_sm h i) x) fun x _ => sdif k x
def ip {α} [MeasureSpace α] (f g : α → ℝ) : ℝ := ∫ x, f x*g x
lemma ip_c {α} [MeasureSpace α] (f g : α → ℝ) : ip f g=ip g f := by simp [ip,mul_comm]
lemma wk_lim {ι} {f g : ι → Space → ℝ} (h : ∀ i, Wk (f i) (g i)) : ∃ F : ι → ℕ → Space → ℝ, (∀ i n, Smo (F i n) ∧ HasCompactSupport (F i n)) ∧ ∀ i j, Tendsto (fun n => ∫ x, qd (F i n) (F j n) x) atTop (𝓝 (ip (g i) (f j))) := by
  choose F s B l h using h
  --> F : ι → ℕ → Space → ℝ;  s : ∀ (i : ι) (n : ℕ), ContDiff ℝ (↑⊤) (F i n) ∧ HasCompactSupport (F i n)
  --> B : ι → Space → ℝ;  l : ∀ (i : ι), MemLp (B i) 2 volume
  --> h : ∀ (i : ι), ∀ᵐ (x : Space), (∀ (n : ℕ), |F i n x| ≤ B i x ∧ |-lap (F i n) x / 2 + (35 - 25 / ‖x‖) * F i n x| ≤ B i x) ∧ Tendsto (fun x_1 => F i x_1 x) atTop (𝓝 (f i x)) ∧ Tendsto (fun n => -lap (F i n) x / 2 + (35 - 25 / ‖x‖) * F i n x) atTop (𝓝 (g i x))
  refine ⟨F,s,fun i j => ?_⟩
  --> i j : ι
  simp only [(qd_int (s _ _).1 (s _ _).2 (s _ _).1 (s _ _).2).2]
  --> ⊢ Tendsto (fun n => ∫ (x : Space), hq (F i n) x * F j n x) atTop (𝓝 (ip (g i) (f j)))
  refine tendsto_integral_of_dominated_convergence _ (fun n => (hq_m (s i n).1).mul (s j n).1.continuous.aestronglyMeasurable) (l2m (l i) (l j)) (fun n => ?_) ?_ <;> filter_upwards [h i,h j] with x a b
  --> n : ℕ;  x : Space
  --> a : (∀ (n : ℕ), |F i n x| ≤ B i x ∧ |-lap (F i n) x / 2 + (35 - 25 / ‖x‖) * F i n x| ≤ B i x) ∧ Tendsto (fun x_1 => F i x_1 x) atTop (𝓝 (f i x)) ∧ Tendsto (fun n => -lap (F i n) x / 2 + (35 - 25 / ‖x‖) * F i n x) atTop (𝓝 (g i x))
  --> b : (∀ (n : ℕ), |F j n x| ≤ B j x ∧ |-lap (F j n) x / 2 + (35 - 25 / ‖x‖) * F j n x| ≤ B j x) ∧ Tendsto (fun x_1 => F j x_1 x) atTop (𝓝 (f j x)) ∧ Tendsto (fun n => -lap (F j n) x / 2 + (35 - 25 / ‖x‖) * F j n x) atTop (𝓝 (g j x))
  --> ⊢ ‖hq (F i n) x * F j n x‖ ≤ B i x * B j x
  exacts [norm_mul_le_of_le (a.1 n).2 (b.1 n).1, a.2.2.mul b.2.1]
lemma Wk.symm {f g u v} (h : Wk f g) (k : Wk u v) : ip g u=ip v f := by
  obtain ⟨F,_,t⟩ := wk_lim (f:=![f,u]) (g:=![g,v]) (Fin.forall_fin_two.2 ⟨h,k⟩)
  --> F : Fin (Nat.succ 0).succ → ℕ → Space → ℝ
  --> left✝ : ∀ (i : Fin (Nat.succ 0).succ) (n : ℕ), ContDiff ℝ (↑⊤) (F i n) ∧ HasCompactSupport (F i n)
  --> t : ∀ (i j : Fin (Nat.succ 0).succ), Tendsto (fun n => ∫ (x : Space), qd (F i n) (F j n) x) atTop (𝓝 (ip (![g, v] i) (![f, u] j)))
  exact tendsto_nhds_unique (t 0 1) ((t 1 0).congr fun n => by simp [qd,mul_comm])
lemma wk_six {f g : Fin 6 → Space → ℝ} (h : ∀ i, Wk (f i) (g i)) : ∃ a : Fin 6 → ℝ, a≠0 ∧ 0 ≤ ∑ i, ∑ j, a i*a j*ip (g i) (f j) := by
  obtain ⟨F,s,t⟩ := wk_lim h
  --> F : Fin 6 → ℕ → Space → ℝ
  --> s : ∀ (i : Fin 6) (n : ℕ), ContDiff ℝ (↑⊤) (F i n) ∧ HasCompactSupport (F i n)
  --> t : ∀ (i j : Fin 6), Tendsto (fun n => ∫ (x : Space), qd (F i n) (F j n) x) atTop (𝓝 (ip (g i) (f j)))
  have : ∀ n, ∃ a∈Metric.sphere (0:Fin 6 → ℝ) 1, 0 ≤ ∑ i, ∑ j, a i*a j*∫ x, qd (F i n) (F j n) x := by
    intro n
    --> n : ℕ
    obtain ⟨b,e,i,ne⟩ := (Fintype.not_linearIndependent_iff (R:=ℝ) (v:=fun i => nod (F i n))).1 fun l => by simpa using l.fintype_card_le_finrank
    --> b : Fin 6 → ℝ;  e : ∑ i, b i • nod (F i n) = 0;  i : Fin 6;  ne : b i ≠ 0
    have b0 : b≠0 := fun h => ne (by simp [h])
    obtain ⟨a,m,e⟩ : ∃ a∈Metric.sphere (0:Fin 6 → ℝ) 1, ∑ i, a i•nod (F i n)=0 := ⟨‖b‖⁻¹•b,by simp [norm_smul,b0],by simp [mul_smul, ← Finset.smul_sum, e]⟩
    refine ⟨a,m,?_⟩
    --> ⊢ 0 ≤ ∑ i, ∑ j, a i * a j * ∫ (x : Space), qd (F i n) (F j n) x
    have sm := fun i => (s i n).1
    --> sm : ∀ (i : Fin 6), ContDiff ℝ (↑⊤) (F i n)
    have I := fun i j => (qd_int (sm i) (s i n).2 (sm j) (s j n).2).1.const_mul (a i*a j)
    --> I : ∀ (i j : Fin 6), Integrable (fun x => a i * a j * qd (F i n) (F j n) x) volume
    refine (hyd (f:=fun x => ∑ i, a i*F i n x) (by fun_prop) ?_ ?_).trans_eq ?_
    --> ⊢ HasCompactSupport fun x => ∑ i, a i * F i n x
    · have := Finset.sum_induction (s:=Finset.univ) (fun i x => a i*F i n x) HasCompactSupport (fun _ _ => .add) .zero fun i _ => (s i n).2.mul_left
      --> this : HasCompactSupport (∑ x, fun x_1 => a x * F x n x_1)
      rwa [Finset.sum_fn] at this
    --> ⊢ (nod fun x => ∑ i, a i * F i n x) = 0
    · have c := fun i => (sm i).continuous
      --> c : ∀ (i : Fin 6), Continuous (F i n)
      have : ∀ (r : ℝ) p q w, pj (fun x => ∑ i, a i*F i n (r•x)) p q w=∑ i, a i*pj (fun x => F i n (r•x)) p q w := fun r p q w => by
        --> r : ℝ;  p q w : ℕ
        --> ⊢ pj (fun x => ∑ i, a i * F i n (r • x)) p q w = ∑ i, a i * pj (fun x => F i n (r • x)) p q w
        simp only [pj,Finset.sum_mul,mul_assoc]; rw [Sp_sum _ (by fun_prop)]; /-> ⊢ (∑ i, Sp fun x => a i * (F i n (r • x) * mon p q w x)) = ∑ i, a i * Sp fun x => F i n (r • x) * mon p q w x -/ simp only [Sp_mul]
      rw [← e]; ext k; /-> k : Fin 5  ⊢ nod (fun x => ∑ i, a i * F i n x) k = (∑ i, a i • nod (F i n)) k -/ fin_cases k <;> simp [nod,this]
    --> ⊢ ∫ (x : Space), qd (fun x => ∑ i, a i * F i n x) (fun x => ∑ i, a i * F i n x) x = …
    · simp only [← integral_const_mul, ← integral_finset_sum _ fun j _ => I _ j]
      --> ⊢ … = ∑ x, ∫ (a_1 : Space), ∑ i, a x * a i * qd (F x n) (F i n) a_1
      rw [← integral_finset_sum _ fun i _ => integrable_finset_sum _ fun j _ => I i j]
      --> ⊢ … = ∫ (a_1 : Space), ∑ i, ∑ i_1, a i * a i_1 * qd (F i n) (F i_1 n) a_1
      congr 1; ext x; simp only [qd,Fin.sum_univ_six]; ddsimp; simp only [Fin.sum_univ_three]; ring
  choose a m p using this
  --> a : ℕ → Fin 6 → ℝ;  m : ∀ (n : ℕ), a n ∈ Metric.sphere 0 1
  --> p : ∀ (n : ℕ), 0 ≤ ∑ i, ∑ j, a n i * a n j * ∫ (x : Space), qd (F i n) (F j n) x
  obtain ⟨b,mb,φ,mo,l⟩ := (isCompact_sphere _ _).tendsto_subseq m
  --> b : Fin 6 → ℝ;  mb : b ∈ Metric.sphere 0 1;  φ : ℕ → ℕ;  mo : StrictMono φ
  --> l : Tendsto (a ∘ φ) atTop (𝓝 b)
  have l := tendsto_pi_nhds.1 l
  --> l : ∀ (x : Fin 6), Tendsto (fun i => (a ∘ φ) i x) atTop (𝓝 (b x))
  exact ⟨b,by rintro rfl; simp at mb,ge_of_tendsto' (tendsto_finset_sum _ fun i _ => tendsto_finset_sum _ fun j _ => ((l i).mul (l j)).mul ((t i j).comp mo.tendsto_atTop)) fun n => p (φ n)⟩
lemma wk_pos {φ f : ℕ → Space → ℝ} (h : ∀ i<5, Wk (φ i) (f i)) (c : ℕ → ℝ) (cp : ∀ i<5, 0<c i)
    (N : ∀ x : ℕ → ℝ, 0 ≤ ∑ i∈rg 5, ∑ j∈rg 5, x i*(-ip (f i) (φ j)-if i=j then 1/c i+1/10^12 else 0)*x j) {u v} (k : Wk u v) : 0 ≤ ip v u+∑ i∈rg 5, c i*ip (f i) u^2 := by
  obtain ⟨a,n,p⟩ := wk_six (f:=Fin.cons u fun i : Fin 5 => φ i) (g:=Fin.cons v fun i : Fin 5 => f i) (Fin.cases k fun i => h i i.2)
  --> a : Fin 6 → ℝ;  n : a ≠ 0
  --> p : 0 ≤ ∑ i, ∑ j, a i * a j * ip (Fin.cons v (fun i => f ↑i) i) (Fin.cons u (fun i => φ ↑i) j)
  have N := N fun i => if h : i<5 then a (Fin.succ ⟨i,h⟩) else 0
  --> N : 0 ≤ ∑ i ∈ rg 5, ∑ j ∈ rg 5, (if h : i < 5 then a ⟨i, h⟩.succ else 0) * … * if h : j < 5 then a ⟨j, h⟩.succ else 0
  simp only [Finset.sum_range, Fin.is_lt, dite_true, Fin.eta, Fin.val_inj] at N ⊢
  --> N : 0 ≤ ∑ x, ∑ x_1, a x.succ * (-ip (f ↑x) (φ ↑x_1) - if x = x_1 then 1 / c ↑x + 1 / 10 ^ 12 else 0) * a x_1.succ
  --> ⊢ 0 ≤ ip v u + ∑ i, c ↑i * ip (f ↑i) u ^ 2
  simp only [Fin.sum_univ_succ (n:=5), Fin.cons_zero, Fin.cons_succ, fun i : Fin 5 => k.symm (h i i.2)] at p
  --> p : 0 ≤ a 0 * a 0 * ip v u + ∑ x, a 0 * a x.succ * ip (f ↑x) u + ∑ x, (a x.succ * a 0 * ip (f ↑x) u + ∑ x_1, a x.succ * a x_1.succ * ip (f ↑x) (φ ↑x_1))
  have q : ∀ i : Fin 5, 2*a 0*a i.succ*ip (f i) u ≤ a 0^2*(c i*ip (f i) u^2)+a i.succ^2*(1/c i) := fun i => by
    --> i : Fin 5
    --> ⊢ 2 * a 0 * a i.succ * ip (f ↑i) u ≤ a 0 ^ 2 * (c ↑i * ip (f ↑i) u ^ 2) + a i.succ ^ 2 * (1 / c ↑i)
    have := cp i i.2; field_simp; /-> this : 0 < c ↑i  ⊢ 2 * a 0 * a i.succ * ip (f ↑i) u * c ↑i ≤ a 0 ^ 2 * ip (f ↑i) u ^ 2 * c ↑i ^ 2 + a i.succ ^ 2 -/ linarith [sq_nonneg (a 0*c i*ip (f i) u-a i.succ)]
  have key : (∑ i : Fin 5, a i.succ^2)/10^12 ≤ a 0^2*(ip v u+∑ i : Fin 5, c i*ip (f i) u^2) := by
    simp only [Fin.sum_univ_five, Fin.reduceEq, if_true, if_false] at N p ⊢
    --> ⊢ (a (Fin.succ 0) ^ 2 + a (Fin.succ 1) ^ 2 + a (Fin.succ 2) ^ 2 + a (Fin.succ 3) ^ 2 + a (Fin.succ 4) ^ 2) / 10 ^ 12 ≤ a 0 ^ 2 * (ip v u + (c ↑0 * ip (f ↑0) u ^ 2 + c ↑1 * ip (f ↑1) u ^ 2 + c ↑2 * ip (f ↑2) u ^ 2 + c ↑3 * ip (f ↑3) u ^ 2 + c ↑4 * ip (f ↑4) u ^ 2))
    linarith [q 0,q 1,q 2,q 3,q 4]
  by_cases z : a 0=0
  --> z : a 0 = 0
  · refine (n ?_).elim; rw [z] at key
    --> key : (∑ i, a i.succ ^ 2) / 10 ^ 12 ≤ 0 ^ 2 * (ip v u + ∑ i, c ↑i * ip (f ↑i) u ^ 2)  ⊢ a = 0
    have := (Finset.sum_eq_zero_iff_of_nonneg (s:=.univ) fun (i : Fin 5) _ => sq_nonneg (a i.succ)).1 (le_antisymm (by linarith) (by positivity))
    --> this : ∀ i ∈ Finset.univ, a i.succ ^ 2 = 0
    exact funext (Fin.cases z fun i => by simpa using this i)
  --> z : ¬a 0 = 0
  · exact nonneg_of_mul_nonneg_right (le_trans (by positivity) key) (by positivity)
end PartC
noncomputable section PartD
open MeasureTheory Set Filter Topology Real
abbrev L2 {α} [MeasureSpace α] (f : α → ℝ) := MemLp f 2 volume
def Bq {ι} (s : Finset ι) (K : ι → ι → ℝ) (a b : ι → ℝ) := ∑ i∈s, ∑ j∈s, a i*K i j*b j
section
variable {α β ι κ : Type} [MeasureSpace α] [MeasureSpace β] {f g h : α → ℝ}
lemma l2a (a : L2 f) (b : L2 g) : L2 fun x => f x+g x := a.add b
lemma l2s (s : Finset ι) {f : ι → α → ℝ} (a : ∀ i∈s, L2 (f i)) : L2 fun x => ∑ i∈s, f i x := memLp_finset_sum s a
lemma ip_add (c : L2 h) (a : L2 f) (b : L2 g) : ip h (fun x => f x+g x)=ip h f+ip h g := by
  simp only [ip,mul_add]; /-> ⊢ ∫ (x : α), h x * f x + h x * g x = (∫ (x : α), h x * f x) + ∫ (x : α), h x * g x -/ exact integral_add (l2m c a) (l2m c b)
lemma ip_sm (c : ℝ) : ip h (fun x => c*f x)=c*ip h f := by simp only [ip,mul_left_comm _ c,integral_const_mul]
lemma ip_sm' (c : ℝ) : ip (fun x => c*f x) h=c*ip f h := by simp only [ip_c _ h,ip_sm]
lemma ip_add' (c : L2 h) (a : L2 f) (b : L2 g) : ip (fun x => f x+g x) h=ip f h+ip g h := by simp only [ip_c _ h,ip_add c a b]
lemma ip_sum (c : L2 h) (s : Finset ι) {f : ι → α → ℝ} (a : ∀ i∈s, L2 (f i)) : ip h (fun x => ∑ i∈s, f i x)=∑ i∈s, ip h (f i) := by
  simp only [ip,Finset.mul_sum]; /-> ⊢ ∫ (x : α), ∑ i ∈ s, h x * f i x = ∑ i ∈ s, ∫ (x : α), h x * f i x -/ exact integral_finset_sum _ fun i m => l2m c (a i m)
def lc {α} (s : Finset ι) (z : ι → ℝ) (f : ι → α → ℝ) (x : α) := ∑ i∈s, z i*f i x
lemma l2c {s : Finset ι} (z) {f : ι → α → ℝ} (a : ∀ i∈s, L2 (f i)) : L2 (lc s z f) := l2s s fun i m => (a i m).const_mul _
lemma ip_lc (c : L2 h) {s : Finset ι} (z) {f : ι → α → ℝ} (a : ∀ i∈s, L2 (f i)) : ip h (lc s z f)=∑ i∈s, z i*ip h (f i) := by
  unfold lc; rw [ip_sum c s fun i m => (a i m).const_mul _]; /-> ⊢ (∑ i ∈ s, ip h fun x => z i * f i x) = ∑ i ∈ s, z i * ip h (f i) -/ simp only [ip_sm]
lemma ip_lc' (c : L2 h) {s : Finset ι} (z) {f : ι → α → ℝ} (a : ∀ i∈s, L2 (f i)) : ip (lc s z f) h=∑ i∈s, z i*ip (f i) h := by simp only [ip_c _ h,ip_lc c z a]
lemma ip_ll {s : Finset ι} {t : Finset κ} (z w) {f : ι → α → ℝ} {g : κ → α → ℝ} (a : ∀ i∈s, L2 (f i)) (b : ∀ i∈t, L2 (g i)) : ip (lc s z f) (lc t w g)=∑ i∈s, ∑ j∈t, z i*ip (f i) (g j)*w j := by
  rw [ip_lc' (l2c _ b) _ a]; refine Finset.sum_congr rfl fun i m => ?_
  --> i : ι;  m : i ∈ s  ⊢ z i * ip (f i) (lc t w g) = ∑ j ∈ t, z i * ip (f i) (g j) * w j
  rw [ip_lc (a i m) _ b,Finset.mul_sum]; congr 1; ext; /-> x✝ : κ  ⊢ z i * (w x✝ * ip (f i) (g x✝)) = z i * ip (f i) (g x✝) * w x✝ -/ ring
lemma ip_lp (a : L2 f) (b : L2 g) : inner ℝ (a.toLp f) (b.toLp g)=ip f g := …  -- left out, as it's much like another proof
lemma ip_cs (a : L2 f) (b : L2 g) : ip f g*ip f g ≤ ip f f*ip g g := by
  rw [← ip_lp a b,← ip_lp a a,← ip_lp b b]; /-> ⊢ inner ℝ (MemLp.toLp f a) (MemLp.toLp g b) * inner ℝ (MemLp.toLp f a) (MemLp.toLp g b) ≤ inner ℝ (MemLp.toLp f a) (MemLp.toLp f a) * inner ℝ (MemLp.toLp g b) (MemLp.toLp g b) -/ exact real_inner_mul_inner_self_le _ _
def tn {α β} (f : α → ℝ) (g : β → ℝ) (v : α × β) := f v.1*g v.2
def sw {α β} (F : α × β → ℝ) (v : β × α) := F v.swap
def con {α} (b : β → ℝ) (F : α × β → ℝ) (x : α) := ip b fun y => F (x,y)
structure Par (e : ι → α → ℝ) : Prop where
  l : ∀ i, L2 (e i)
  s : ∀ {f g}, L2 f → L2 g → HasSum (fun i => ip (e i) f*ip (e i) g) (ip f g)
def LS (e : ι → α → ℝ) (f : α → ℝ) (c : ι → ℝ) := L2 f ∧ ∀ i, ip (e i) f=c i
def QS (f : α → ℝ) (c : ι → ℝ) := Integrable f ∧ HasSum c (∫ x, f x)
variable {e : ι → α → ℝ} {c d : ι → ℝ}
lemma Par.add (p : Par e) (a : LS e f c) (b : LS e g d) : LS e (fun x => f x+g x) fun i => c i+d i := ⟨a.1.add b.1,fun i => by rw [ip_add (p.l i) a.1 b.1,a.2,b.2]⟩
lemma LS.sm (a : LS e f c) (r : ℝ) : LS e (fun x => r*f x) fun i => r*c i := ⟨a.1.const_mul r,fun i => by rw [ip_sm,a.2]⟩
lemma LS.ms (a : LS e f c) (r : ℝ) : LS e (fun x => f x*r) fun i => c i*r := by simpa only [mul_comm] using a.sm r
lemma Par.sub (p : Par e) (a : LS e f c) (b : LS e g d) : LS e (fun x => f x-g x) fun i => c i-d i := by simpa [sub_eq_add_neg] using p.add a (b.sm (-1))
lemma Par.sum (p : Par e) (s : Finset κ) {f : κ → α → ℝ} {c : κ → ι → ℝ} (a : ∀ k∈s, LS e (f k) (c k)) : LS e (fun x => ∑ k∈s, f k x) fun i => ∑ k∈s, c k i :=
  ⟨l2s s fun k m => (a k m).1,fun i => by rw [ip_sum (p.l i) s fun k m => (a k m).1]; /-> ⊢ ∑ i_1 ∈ s, ip (e i) (f i_1) = (fun i => ∑ k ∈ s, c k i) i -/ exact Finset.sum_congr rfl fun k m => (a k m).2 i⟩
lemma Par.mul (p : Par e) (a : LS e f c) (b : LS e g d) : QS (fun x => f x*g x) fun i => c i*d i := ⟨l2m a.1 b.1,by have := p.s a.1 b.1; simp only [a.2,b.2] at this; /-> this : HasSum (fun i => c i * d i) (ip f g)  ⊢ HasSum (fun i => c i * d i) (∫ (x : α), (fun x => f x * g x) x) -/ exact this⟩
lemma QS.add (a : QS f c) (b : QS g d) : QS (fun x => f x+g x) fun i => c i+d i := ⟨a.1.add b.1,integral_add a.1 b.1 ▸ a.2.add b.2⟩
lemma QS.sub (a : QS f c) (b : QS g d) : QS (fun x => f x-g x) fun i => c i-d i := ⟨a.1.sub b.1,integral_sub a.1 b.1 ▸ a.2.sub b.2⟩
lemma QS.sm (a : QS f c) (r : ℝ) : QS (fun x => r*f x) fun i => r*c i := ⟨a.1.const_mul r,by rw [integral_const_mul]; /-> ⊢ HasSum (fun i => r * c i) (r * ∫ (a : α), f a) -/ exact a.2.mul_left r⟩
lemma QS.sum (s : Finset κ) {f : κ → α → ℝ} {c : κ → ι → ℝ} (a : ∀ k∈s, QS (f k) (c k)) : QS (fun x => ∑ k∈s, f k x) fun i => ∑ k∈s, c k i :=
  ⟨integrable_finset_sum s fun k m => (a k m).1,by rw [integral_finset_sum s fun k m => (a k m).1]; /-> ⊢ HasSum (fun i => ∑ k ∈ s, c k i) (∑ i ∈ s, ∫ (a : α), f i a) -/ exact hasSum_sum fun k m => (a k m).2⟩
lemma Par.bq (p : Par e) (s : Finset κ) (K) {f : κ → α → ℝ} {c : κ → ι → ℝ} (a : ∀ k∈s, LS e (f k) (c k)) : QS (fun x => Bq s K (f · x) (f · x)) fun i => Bq s K (c · i) (c · i) :=
  QS.sum s fun i m => QS.sum s fun j n => p.mul ((a i m).ms _) (a j n)
lemma ip_mp {T : β ≃ᵐ α} (m : MeasurePreserving T) (f g : α → ℝ) : ip (fun x => f (T x)) (fun x => g (T x))=ip f g := m.integral_comp' fun x => f x*g x
lemma Par.map (p : Par e) {T : β ≃ᵐ α} (m : MeasurePreserving T) (σ : κ ≃ ι) : Par fun k x => e (σ k) (T x) := by
  refine ⟨fun k => (p.l _).comp_measurePreserving m,fun a b => ?_⟩
  --> f✝ g✝ : β → ℝ;  a : L2 f✝;  b : L2 g✝
  --> ⊢ HasSum (fun i => ip (fun x => e (σ i) (T x)) f✝ * ip (fun x => e (σ i) (T x)) g✝) (ip f✝ g✝)
  have := σ.hasSum_iff.2 (p.s (a.comp_measurePreserving m.symm) (b.comp_measurePreserving m.symm))
  --> this : HasSum ((fun i => ip (e i) (f✝ ∘ ⇑T.symm) * ip (e i) (g✝ ∘ ⇑T.symm)) ∘ ⇑σ) (ip (f✝ ∘ ⇑T.symm) (g✝ ∘ ⇑T.symm))
  simpa [← ip_mp m,Function.comp_def] using this
variable [SigmaFinite (volume : Measure α)] [SigmaFinite (volume : Measure β)] {F G : α × β → ℝ} {b b' : β → ℝ}
lemma l2t (p : L2 f) (q : L2 b) : L2 (tn f b) := by
  refine (memLp_two_iff_integrable_sq (p.1.comp_fst.mul q.1.comp_snd)).2 ?_
  --> ⊢ Integrable (fun x => ((fun z => f z.1) * fun z => b z.2) x ^ 2) (volume.prod volume)
  simpa only [Pi.mul_apply,mul_pow] using p.integrable_sq.mul_prod q.integrable_sq
lemma l2w (p : L2 F) : L2 (sw F) := p.comp_measurePreserving Measure.measurePreserving_swap
lemma ip_sw (F G : α × β → ℝ) : ip (sw F) (sw G)=ip F G := integral_prod_swap fun v => F v*G v
lemma sw_tn {α β} (f : α → ℝ) (b : β → ℝ) : sw (tn f b)=tn b f := by ext; /-> x✝ : β × α  ⊢ sw (tn f b) x✝ = tn b f x✝ -/ simp [sw,tn,mul_comm]
lemma ip_tt : ip (tn f b) (tn g b')=ip f g*ip b b' := by
  unfold ip; rw [← integral_prod_mul]; congr 1; ext; unfold tn; /-> x✝ : α × β  ⊢ f x✝.1 * b x✝.2 * (g x✝.1 * b' x✝.2) = f x✝.1 * g x✝.1 * (b x✝.2 * b' x✝.2) -/ ring
lemma l2sl (p : L2 F) : ∀ᵐ x, L2 fun y => F (x,y) := by
  filter_upwards [p.1.prodMk_left,Integrable.prod_right_ae p.integrable_sq] with x a b
  --> x : α;  a : AEStronglyMeasurable (fun y => F (x, y)) volume
  --> b : Integrable (fun y => F (x, y) ^ 2) volume
  exact (memLp_two_iff_integrable_sq a).2 b
lemma l2con (q : L2 b) (p : L2 F) : L2 (con b F) := by
  have m : AEStronglyMeasurable (con b F) := (q.1.comp_snd.mul p.1).integral_prod_right'
  refine (memLp_two_iff_integrable_sq m).2 (((Integrable.integral_prod_left (l2m p p)).const_mul (ip b b)).mono' (m.pow 2) ?_)
  --> ⊢ ∀ᵐ (a : α), ‖con b F a ^ 2‖ ≤ ip b b * ∫ (y : β), F (a, y) * F (a, y)
  filter_upwards [l2sl p] with x h; rw [norm_of_nonneg (sq_nonneg _),sq]; /-> x : α;  h : L2 fun y => F (x, y)  ⊢ con b F x * con b F x ≤ ip b b * ∫ (y : β), F (x, y) * F (x, y) -/ exact ip_cs q h
lemma ip_con (a : L2 f) (q : L2 b) (p : L2 F) : ip f (con b F)=ip (tn f b) F := by
  refine Eq.trans ?_ (integral_prod _ (l2m (l2t a q) p)).symm
  --> ⊢ ip f (con b F) = ∫ (x : α) (y : β), tn f b (x, y) * F (x, y)
  simp only [con,ip,tn,mul_assoc,integral_const_mul]
lemma ip_cons (a : L2 f) (q : L2 b) (p : L2 F) : ip b (con f (sw F))=ip f (con b F) := by
  rw [ip_con q a (l2w p),ip_con a q p,← sw_tn,ip_sw]
lemma Par.con [Countable κ] {e : κ → β → ℝ} (P : Par e) (p : L2 F) (q : L2 G) : HasSum (fun k => ip (con (e k) F) (con (e k) G)) (ip F G) := by
  rw [show ip F G=_ from integral_prod _ (l2m p q)]
  --> ⊢ HasSum (fun k => ip (_root_.con (e k) F) (_root_.con (e k) G)) (∫ (x : α) (y : β), F (x, y) * G (x, y))
  have S : ∀ᵐ x, HasSum (fun k => _root_.con (e k) F x*_root_.con (e k) F x+_root_.con (e k) G x*_root_.con (e k) G x) ((∫ y, F (x,y)*F (x,y))+∫ y, G (x,y)*G (x,y)) := by
    filter_upwards [l2sl p,l2sl q] with x a b; /-> x : α;  a : L2 fun y => F (x, y);  b : L2 fun y => G (x, y) -/ exact (P.s a a).add (P.s b b)
  refine hasSum_integral_of_dominated_convergence _ (fun k => (l2m (l2con (P.l k) p) (l2con (P.l k) q)).1) (fun k => .of_forall fun x => ?_) (S.mono fun x h => h.summable) (((Integrable.integral_prod_left (l2m p p)).add (Integrable.integral_prod_left (l2m q q))).congr (S.mono fun x h => h.tsum_eq.symm)) ?_
  --> k : κ;  x : α
  --> ⊢ ‖_root_.con (e k) F x * _root_.con (e k) G x‖ ≤ _root_.con (e k) F x * _root_.con (e k) F x + _root_.con (e k) G x * _root_.con (e k) G x
  · generalize _root_.con (e k) F x=a; generalize _root_.con (e k) G x=b; /-> a b : ℝ  ⊢ ‖a * b‖ ≤ a * a + b * b -/ exact abs_le.2 ⟨by nlinarith [sq_nonneg (a+b)],by nlinarith [sq_nonneg (a-b)]⟩
  --> ⊢ ∀ᵐ (a : α), HasSum (fun n => _root_.con (e n) F a * _root_.con (e n) G a) (∫ (y : β), F (a, y) * G (a, y))
  · filter_upwards [l2sl p,l2sl q] with x a b; /-> x : α;  a : L2 fun y => F (x, y);  b : L2 fun y => G (x, y)  ⊢ HasSum (fun n => _root_.con (e n) F x * _root_.con (e n) G x) (∫ (y : β), F (x, y) * G (x, y)) -/ exact P.s a b
lemma Par.prod [Countable ι] {e' : κ → β → ℝ} (P : Par e) (Q : Par e') : Par fun i : ι × κ => tn (e i.1) (e' i.2) := by
  have A : ∀ {F G : α × β → ℝ}, L2 F → L2 G → ∀ i, HasSum (fun k => ip (tn (e i) (e' k)) F*ip (tn (e i) (e' k)) G) (ip (_root_.con (e i) (sw F)) (_root_.con (e i) (sw G))) := fun p q i => by
    --> F✝ G✝ : α × β → ℝ;  p : L2 F✝;  q : L2 G✝;  i : ι
    --> ⊢ HasSum (fun k => ip (tn (e i) (e' k)) F✝ * ip (tn (e i) (e' k)) G✝) (ip (_root_.con (e i) (sw F✝)) (_root_.con (e i) (sw G✝)))
    simpa only [ip_cons (P.l _) (Q.l _) p,ip_cons (P.l _) (Q.l _) q,ip_con (P.l _) (Q.l _) p,ip_con (P.l _) (Q.l _) q] using Q.s (l2con (P.l i) (l2w p)) (l2con (P.l i) (l2w q))
  have B : ∀ {F : α × β → ℝ}, L2 F → Summable fun i : ι × κ => ip (tn (e i.1) (e' i.2)) F*ip (tn (e i.1) (e' i.2)) F := fun p =>
    (summable_prod_of_nonneg fun _ => mul_self_nonneg _).2 ⟨fun i => (A p p i).summable,by simpa only [(A p p _).tsum_eq] using (P.con (l2w p) (l2w p)).summable⟩
  refine ⟨fun i => l2t (P.l _) (Q.l _),fun {F G} p q => ?_⟩
  --> F G : α × β → ℝ;  p : L2 F;  q : L2 G
  --> ⊢ HasSum (fun i => ip (tn (e i.1) (e' i.2)) F * ip (tn (e i.1) (e' i.2)) G) (ip F G)
  have S : Summable fun i : ι × κ => ip (tn (e i.1) (e' i.2)) F*ip (tn (e i.1) (e' i.2)) G := ((B p).add (B q)).of_norm_bounded fun i => by
    --> i : ι × κ
    --> ⊢ ‖…‖ ≤ ip (tn (e i.1) (e' i.2)) F * ip (tn (e i.1) (e' i.2)) F + ip (tn (e i.1) (e' i.2)) G * ip (tn (e i.1) (e' i.2)) G
    generalize ip _ F=a; generalize ip _ G=b; exact abs_le.2 ⟨by nlinarith [sq_nonneg (a+b)],by nlinarith [sq_nonneg (a-b)]⟩
  rw [← ip_sw,(P.con (l2w p) (l2w q)).unique (S.hasSum.prod_fiberwise (A p q))]; /-> ⊢ HasSum … (∑' (b : ι × κ), ip (tn (e b.1) (e' b.2)) F * ip (tn (e b.1) (e' b.2)) G) -/ exact S.hasSum
end
abbrev XX (n : ℕ) := Fin n → Space
abbrev X2 := Space × Space
def en (e : ℕ → Space → ℝ) {n} (p : Fin n → ℕ) (x : XX n) := ∏ i, e (p i) (x i)
def ins {α} {n} (i : Fin (n+1)) (a : α) (y : Fin n → α) : Fin (n+1) → α := Fin.insertNth (α:=fun _ => α) i a y
def rem {α} {n} (i : Fin (n+1)) (y : Fin (n+1) → α) : Fin n → α := fun k => y (i.succAbove k)
@[simp] lemma ins_s {α n} (i : Fin (n+1)) (a : α) (y) : ins i a y i=a := by simp [ins]
@[simp] lemma ins_a {α n} (i : Fin (n+1)) (a : α) (y k) : ins i a y (i.succAbove k)=y k := by simp [ins]
@[simp] lemma rem_ins {α n} (i : Fin (n+1)) (a : α) (y) : rem i (ins i a y)=y := by ext; /-> x✝ : Fin n  ⊢ rem i (ins i a y) x✝ = y x✝ -/ simp [rem]
@[simp] lemma ins_rem {α n} (i : Fin (n+1)) (y : _ → α) : ins i (y i) (rem i y)=y := Fin.insertNth_self_removeNth i y
def inE (α) {n} (i : Fin (n+1)) : α × (Fin n → α) ≃ (Fin (n+1) → α) := ⟨fun v => ins i v.1 v.2,fun y => (y i,rem i y),fun _ => by simp,fun _ => by simp⟩
def mE {n} (i : Fin (n+1)) : Space × XX n ≃ᵐ XX (n+1) := (MeasurableEquiv.piFinSuccAbove (fun _ => Space) i).symm
lemma mE_p {n} (i : Fin (n+1)) : MeasurePreserving (mE i) := (volume_preserving_piFinSuccAbove _ i).symm
lemma mE_a {n} (i : Fin (n+1)) (v) : mE i v=ins i v.1 v.2 := rfl
lemma en_rem (e) {n} (i : Fin (n+1)) (p x) : en e p x=e (p i) (x i)*en e (rem i p) (rem i x) := Fin.prod_univ_succAbove _ i
lemma Par.pi {e} (P : Par e) : ∀ n, Par (en e (n:=n))
  | 0 => by
    --> ⊢ Par (en e)
    have i : ∀ f : XX 0 → ℝ, ∫ x, f x=f default := fun f => by simp [integral_unique,Measure.real,volume_pi]; /-> f : XX 0 → ℝ  ⊢ f default = f fun a => default -/ exact congrArg f (Subsingleton.elim _ _)
    have : IsFiniteMeasure (volume : Measure (XX 0)) := ⟨by simp [volume_pi]⟩
    exact ⟨fun p => (memLp_const (1:ℝ)).ae_eq (.of_forall (by simp [en])),fun _ _ => by simp only [ip,i,en,Finset.univ_eq_empty,Finset.prod_empty,one_mul]; /-> f✝ g✝ : XX 0 → ℝ;  x✝¹ : L2 f✝;  x✝ : L2 g✝  ⊢ HasSum (fun i => f✝ default * g✝ default) (f✝ default * g✝ default) -/ exact hasSum_unique _⟩
  | n+1 => by
    --> ⊢ Par (en e)
    convert (P.prod (P.pi n)).map (mE_p 0).symm (inE ℕ 0).symm using 1
    --> ⊢ en e = fun k x => tn (e ((inE ℕ 0).symm k).1) (en e ((inE ℕ 0).symm k).2) ((mE 0).symm x)
    ext p x; /-> p : Fin (n + 1) → ℕ;  x : XX (n + 1)  ⊢ en e p x = tn (e ((inE ℕ 0).symm p).1) (en e ((inE ℕ 0).symm p).2) ((mE 0).symm x) -/ exact en_rem e 0 p x
lemma ex_par (M : ℕ) (f : ℕ → Space → ℝ) (l : ∀ p<M, L2 (f p)) (o : ∀ p<M, ∀ q<M, ip (f p) (f q)=if p=q then 1 else 0) : ∃ e : ℕ → Space → ℝ, Par e ∧ (∀ p<M, e p=f p) ∧ ∀ p, ∀ q<M, ip (e p) (e q)=if p=q then 1 else 0 := by
  classical
  let v (p : Fin M) := (l p p.2).toLp (f p)
  have ov : Orthonormal ℝ v := orthonormal_iff_ite.2 fun p q => by simp only [v,ip_lp,o _ p.2 _ q.2,Fin.val_inj]
  have vi := ov.linearIndependent.injective
  --> vi : Function.Injective v
  obtain ⟨w,b,sub,hb⟩ := ((orthonormal_subtype_range vi).2 ov).exists_hilbertBasis_extension
  --> w : Set ↥(Lp ℝ 2 volume);  b : HilbertBasis ↑w ℝ ↥(Lp ℝ 2 volume);  sub : range v ⊆ w
  --> hb : ⇑b = Subtype.val
  have ob := orthonormal_iff_ite.1 b.orthonormal
  --> ob : ∀ (i j : ↑w), inner ℝ (b i) (b j) = if i = j then 1 else 0
  have : Fact ((2:ENNReal)≠⊤) := ⟨by simp⟩
  have : Countable w := Pairwise.countable_of_isOpen_disjoint (s:=fun i => Metric.ball (b i) (1/2)) (fun i j h => Metric.ball_disjoint_ball (by
    --> i j : ↑w;  h : i ≠ j  ⊢ 1 / 2 + 1 / 2 ≤ dist (b i) (b j)
    have := norm_sub_sq_real (b i) (b j); rw [ob,if_neg h,b.orthonormal.1,b.orthonormal.1] at this
    --> this : ‖b i - b j‖ ^ 2 = 1 ^ 2 - 2 * 0 + 1 ^ 2
    rw [dist_eq_norm]; nlinarith [norm_nonneg (b i-b j)])) (fun _ => Metric.isOpen_ball) fun _ => by simp
  obtain ⟨k,ki⟩ := exists_injective_nat w
  --> k : ↑w → ℕ;  ki : Function.Injective k
  let u (p : Fin M) : w := ⟨v p,sub ⟨p,rfl⟩⟩
  have ui : u.Injective := fun p q h => vi (congrArg Subtype.val h)
  obtain ⟨J,Ji,Ju⟩ : ∃ J : w → ℕ, J.Injective ∧ ∀ p, J (u p)=p := by
    refine ⟨u.extend Fin.val fun i => M+k i,fun i j h => ?_,fun p => ui.extend_apply ..⟩
    --> i j : ↑w
    --> h : Function.extend u Fin.val (fun i => M + k i) i = Function.extend u Fin.val (fun i => M + k i) j
    --> ⊢ i = j
    rcases em (∃ p, u p=i) with ⟨p,rfl⟩|a <;> rcases em (∃ p, u p=j) with ⟨q,rfl⟩|c
    --> p q : Fin M
    --> h : Function.extend u Fin.val (fun i => M + k i) (u p) = Function.extend u Fin.val (fun i => M + k i) (u q)
    --> ⊢ u p = u q
    · simp only [ui.extend_apply] at h; /-> h : ↑p = ↑q -/ rw [Fin.ext h]
    --> p : Fin M
    --> h : Function.extend u Fin.val (fun i => M + k i) (u p) = Function.extend u Fin.val (fun i => M + k i) j
    --> c : ¬∃ p, u p = j  ⊢ u p = j
    · rw [ui.extend_apply,Function.extend_apply' _ _ _ c] at h; /-> h : ↑p = M + k j -/ omega
    --> a : ¬∃ p, u p = i;  q : Fin M
    --> h : Function.extend u Fin.val (fun i => M + k i) i = Function.extend u Fin.val (fun i => M + k i) (u q)
    --> ⊢ i = u q
    · rw [ui.extend_apply,Function.extend_apply' _ _ _ a] at h; /-> h : M + k i = ↑q -/ omega
    --> a : ¬∃ p, u p = i;  c : ¬∃ p, u p = j
    · rw [Function.extend_apply' _ _ _ a,Function.extend_apply' _ _ _ c] at h; /-> h : M + k i = M + k j -/ exact ki (by omega)
  let E := J.extend b 0
  have EJ : ∀ i, E (J i)=b i := fun i => Ji.extend_apply ..
  have E0 : ∀ p, p∉range J → E p=0 := fun p h => Function.extend_apply' _ _ _ h
  have Ev : ∀ p : Fin M, E p=v p := fun p => by rw [← Ju,EJ,hb]
  let e (p : ℕ) : Space → ℝ := if p<M then f p else E p
  have le : ∀ p, L2 (e p) := fun p => by simp only [e]; split_ifs with h; /-> p : ℕ;  h : p < M  ⊢ L2 (f p) -/ exacts [l p h,Lp.memLp _]
  have t : ∀ p, (le p).toLp (e p)=E p := fun p => by
    --> p : ℕ  ⊢ MemLp.toLp (e p) ⋯ = E p
    by_cases h : p<M
    --> h : p < M
    · simp only [e,if_pos h]; /-> ⊢ MemLp.toLp (f p) ⋯ = E p -/ exact (Ev ⟨p,h⟩).symm
    --> h : ¬p < M
    · simp only [e,if_neg h,Lp.toLp_coeFn]
  refine ⟨e,⟨le,fun a c => ?_⟩,fun p h => if_pos h,fun p q h => ?_⟩
  --> f✝ g✝ : Space → ℝ;  a : L2 f✝;  c : L2 g✝  ⊢ HasSum (fun i => ip (e i) f✝ * ip (e i) g✝) (ip f✝ g✝)
  · simp only [← ip_lp (le _) a,← ip_lp (le _) c,← ip_lp a c,t]
    --> ⊢ HasSum (fun i => inner ℝ (E i) (MemLp.toLp f✝ a) * inner ℝ (E i) (MemLp.toLp g✝ c)) (inner ℝ (MemLp.toLp f✝ a) (MemLp.toLp g✝ c))
    rw [← Ji.hasSum_iff fun p h => by simp [E0 p h]]
    --> ⊢ HasSum (… ∘ J) …
    simpa only [Function.comp_def,EJ,real_inner_comm (a.toLp _) (b _)] using b.hasSum_inner_mul_inner (a.toLp _) (c.toLp _)
  --> p q : ℕ;  h : q < M
  · rw [← ip_lp (le _) (le _),t,t]
    --> ⊢ inner ℝ (E p) (E q) = if p = q then 1 else 0
    obtain ⟨j,rfl⟩ : ∃ j, J j=q := ⟨_,Ju ⟨q,h⟩⟩
    --> ⊢ inner ℝ (E p) (E (J j)) = if p = J j then 1 else 0
    rcases em (p∈range J) with ⟨i,rfl⟩|a
    --> i : ↑w  ⊢ inner ℝ (E (J i)) (E (J j)) = if J i = J j then 1 else 0
    · simp only [EJ,ob,Ji.eq_iff]
    --> a : p ∉ range J
    · rw [E0 p a,if_neg fun h => a ⟨j,h.symm⟩]; /-> ⊢ inner ℝ 0 (E (J j)) = 0 -/ simp
def box (n M : ℕ) : Finset (Fin n → ℕ) := Fintype.piFinset fun _ => rg M
lemma mem_box {n M p} : p∈box n M ↔ ∀ i, p i<M := by simp [box]
lemma ins_box {n M} (i : Fin (n+1)) (a y) : ins i a y∈box (n+1) M ↔ a<M ∧ y∈box n M := by simp [mem_box,Fin.forall_iff_succAbove i]
lemma sum_box {n M} (i : Fin (n+1)) (f : _ → ℝ) : ∑ p∈box (n+1) M, f p=∑ y∈box n M, ∑ a∈rg M, f (ins i a y) := by
  rw [← Finset.sum_product_right']; /-> ⊢ ∑ p ∈ box (n + 1) M, f p = ∑ x ∈ rg M ×ˢ box n M, f (ins i x.1 x.2) -/ exact (Finset.sum_equiv (inE ℕ i) (fun v => by simp [inE,ins_box]) fun _ _ => rfl).symm
def pE (j : Fin 4) : X2 × XX 3 ≃ᵐ Space × XX 4 := MeasurableEquiv.prodAssoc.trans (.prodCongr (.refl _) (mE j))
lemma pE_p (j) : MeasurePreserving (pE j) := ((MeasurePreserving.id volume).prod (mE_p j)).comp (measurePreserving_prodAssoc _ _ _)
lemma pE_a (j v) : pE j v=(v.1.1,ins j v.1.2 v.2) := rfl
def emb (j : Fin 4) (w : X2 → ℝ) (b : XX 3 → ℝ) (v : Space × XX 4) := w (v.1,v.2 j)*b (rem j v.2)
lemma l2e (j) {w b} (p : L2 w) (q : L2 b) : L2 (emb j w b) := (l2t p q).comp_measurePreserving (pE_p j).symm
def ps (j : Fin 4) (F : Space × XX 4 → ℝ) (b : XX 3 → ℝ) : X2 → ℝ := con b fun v => F (pE j v)
lemma emb_pE (j w b) : (fun v => emb j w b (pE j v))=tn w b := by ext; /-> x✝ : X2 × XX 3  ⊢ emb j w b ((pE j) x✝) = tn w b x✝ -/ simp [emb,pE_a,tn]
lemma l2p (j) {F b} (p : L2 F) (q : L2 b) : L2 (ps j F b) := l2con q (p.comp_measurePreserving (pE_p j))
lemma ip_ps (j) {F b w} (p : L2 F) (q : L2 b) (r : L2 w) : ip (emb j w b) F=ip w (ps j F b) := by
  rw [← ip_mp (pE_p j),emb_pE]; /-> ⊢ (ip (tn w b) fun x => F ((pE j) x)) = ip w (ps j F b) -/ exact (ip_con r q (p.comp_measurePreserving (pE_p j))).symm
lemma tn_en (e j) (a : Space → ℝ) (y) : tn a (en e y)=emb j (tn a (e (y j))) (en e (rem j y)) := by ext; /-> x✝ : Space × XX 4  ⊢ tn a (en e y) x✝ = emb j (tn a (e (y j))) (en e (rem j y)) x✝ -/ simp [tn,emb,en_rem e j,mul_assoc]
lemma hs_fin {ι} [DecidableEq ι] (s : Finset ι) (f : ι → ℝ) : HasSum (fun i => if i∈s then f i else 0) (∑ i∈s, f i) := by
  rw [← Finset.sum_congr rfl fun i (h : i∈s) => if_pos (t:=f i) (e:=0) h]; /-> ⊢ HasSum (fun i => if i ∈ s then f i else 0) (∑ i ∈ s, if i ∈ s then f i else 0) -/ exact hasSum_sum_of_ne_finset_zero fun i h => if_neg h
lemma hs_fib {n} (j : Fin (n+1)) (S : Finset (Fin n → ℕ)) {f : (Fin n → ℕ) → ℕ → ℝ} {a : _ → ℝ} (h : ∀ s, HasSum (f s) (a s)) : HasSum (fun y => if rem j y∈S then f (rem j y) (y j) else 0) (∑ s∈S, a s) := by
  have : ∀ s∈S, HasSum (fun y => if rem j y=s then f s (y j) else 0) (a s) := fun s _ => by
    --> s : Fin n → ℕ;  x✝ : s ∈ S  ⊢ HasSum (fun y => if rem j y = s then f s (y j) else 0) (a s)
    have i : Function.Injective fun q : ℕ => ins j q s := fun p q h => by simpa using congrFun h j
    rw [← i.hasSum_iff fun y h => if_neg fun k => h ⟨y j,by simp [← k]⟩]; /-> ⊢ HasSum ((fun y => if rem j y = s then f s (y j) else 0) ∘ fun q => ins j q s) (a s) -/ simpa [Function.comp_def] using h s
  simpa using hasSum_sum this
def hat (e : ℕ → Space → ℝ) (u : X2 → ℝ) (p q : ℕ) := ip (tn (e p) (e q)) u
def Qf {ι} (s : Finset ι) (K : ι → ι → ℝ) (a : ι → ℝ) := Bq s K a a
structure Ob where
  M : ℕ
  A : ℕ
  e : ℕ → Space → ℝ
  K : ℕ → ℕ → ℝ
  c2 : ℕ → ℝ
  c3 : ℕ → ℝ
  u : (ℕ → ℝ) → X2 → ℝ
  w : (ℕ → ℝ) → X2 → ℝ
  Re : (ℕ → ℝ) → ℕ → ℝ
  A5 : 5≤A
  AM : A≤M
  P : Par e
  o : ∀ p, ∀ q<M, ip (e p) (e q)=if p=q then 1 else 0
  lu : ∀ z, L2 (u z)
  lw : ∀ z, L2 (w z)
  wk : ∀ z y, Wk (fun x => u z (x,y)) fun x => w z (x,y)
  hK : ∀ u v, Wk u v → Qf (rg M) K (fun p => ip (e p) u) ≤ ip v u
  hC : ∀ a b : ℕ → ℝ, -∑ p∈rg 5, c2 p*a p^2-∑ p∈rg 5, c3 p*b p^2 ≤ Qf (rg M) K fun p => a p-b p
  hR : ∀ z z', ∀ q<A, ∀ q'<A, ip (con (e q) (w z)) (con (e q') (u z'))-Bq (rg M) K (hat e (u z) · q) (hat e (u z') · q')+(ip (con (e q') (w z')) (con (e q) (u z))-Bq (rg M) K (hat e (u z') · q') (hat e (u z) · q)) ≤ Re z q+Re z' q'
lemma Bq_al {ι} (s : Finset ι) (K a b c) : Bq s K (fun i => a i+b i) c=Bq s K a c+Bq s K b c := by simp only [Bq,add_mul,Finset.sum_add_distrib]
lemma Bq_ar {ι} (s : Finset ι) (K a b c) : Bq s K c (fun i => a i+b i)=Bq s K c a+Bq s K c b := by simp only [Bq,mul_add,Finset.sum_add_distrib]
lemma Bq_sl {ι} (s : Finset ι) (K a b c) : Bq s K (fun i => a i-b i) c=Bq s K a c-Bq s K b c := by simp only [Bq,sub_mul,Finset.sum_sub_distrib]
lemma Bq_sr {ι} (s : Finset ι) (K a b c) : Bq s K c (fun i => a i-b i)=Bq s K c a-Bq s K c b := by simp only [Bq,mul_sub,Finset.sum_sub_distrib]
namespace Ob
variable (O : Ob)
lemma oo {n} (p) {s} (h : s∈box n O.A) : ip (en O.e p) (en O.e s)=if p=s then 1 else 0 := by
  simp only [ip,en,← Finset.prod_mul_distrib]
  --> ⊢ ∫ (x : XX n), ∏ x_1, O.e (p x_1) (x x_1) * O.e (s x_1) (x x_1) = if p = s then 1 else 0
  rw [integral_fintype_prod_volume_eq_prod fun i x => O.e (p i) x*O.e (s i) x]
  --> ⊢ ∏ i, ∫ (x : Space), O.e (p i) x * O.e (s i) x = if p = s then 1 else 0
  refine (Finset.prod_congr rfl fun i _ => O.o (p i) (s i) ((mem_box.1 h i).trans_le O.AM)).trans ?_
  --> ⊢ (∏ i, if p i = s i then 1 else 0) = if p = s then 1 else 0
  simp [Finset.prod_boole,funext_iff]
def UU (u : Fin 4 → (Fin 3 → ℕ) → X2 → ℝ) (v : Space × XX 4) := ∑ j, ∑ s∈box 3 O.A, emb j (u j s) (en O.e s) v
lemma UU_l {u} (h : ∀ j s, L2 (u j s)) : L2 (O.UU u) := l2s _ fun j _ => l2s _ fun s _ => l2e j (h j s) ((O.P.pi 3).l s)
lemma UU_c {u : Fin 4 → (Fin 3 → ℕ) → X2 → ℝ} (h : ∀ j s, L2 (u j s)) {a} (l : L2 a) (y : Fin 4 → ℕ) : ip a (con (en O.e y) (O.UU u))=∑ j : Fin 4, if rem j y∈box 3 O.A then ip a (con (O.e (y j)) (u j (rem j y))) else 0 := by
  have t := l2t l ((O.P.pi 4).l y)
  --> t : L2 (tn a (en O.e y))
  have m := fun j s => l2e j (h j s) ((O.P.pi 3).l s)
  --> m : ∀ (j : Fin 4) (s : Fin 3 → ℕ), L2 (emb j (u j s) (en O.e s))
  rw [ip_con l ((O.P.pi 4).l y) (O.UU_l h)]; unfold UU; rw [ip_sum t _ fun j _ => l2s _ fun s _ => m j s]
  --> ⊢ (∑ i, ip (tn a (en O.e y)) fun x => ∑ i_1 ∈ box 3 O.A, emb i (u i i_1) (en O.e i_1) x) = …
  congr 1; ext j; rw [ip_sum t _ fun s _ => m j s,← Finset.sum_ite_eq (b:=fun s => ip a (con (O.e (y j)) (u j s)))]
  --> j : Fin 4
  --> ⊢ ∑ i ∈ box 3 O.A, ip (tn a (en O.e y)) (emb j (u j i) (en O.e i)) = ∑ x ∈ box 3 O.A, if rem j y = x then ip a (con (O.e (y j)) (u j x)) else 0
  refine Finset.sum_congr rfl fun s k => ?_
  --> s : Fin 3 → ℕ;  k : s ∈ box 3 O.A
  --> ⊢ ip (tn a (en O.e y)) (emb j (u j s) (en O.e s)) = if rem j y = s then ip a (con (O.e (y j)) (u j s)) else 0
  rw [tn_en _ j,← ip_mp (pE_p j),emb_pE,emb_pE,ip_tt,O.oo _ k,ip_con l (O.P.l _) (h j s)]; /-> ⊢ (ip (tn a (O.e (y j))) (u j s) * if rem j y = s then 1 else 0) = if rem j y = s then ip (tn a (O.e (y j))) (u j s) else 0 -/ simp
def tf (z : ℕ → ℝ) (c : ℕ → ℝ) (q : ℕ) := Qf (rg O.M) O.K (fun p => c p-hat O.e (O.u z) p q)-Qf (rg O.M) O.K c+∑ p∈rg 5, O.c3 p*hat O.e (O.u z) p q^2
def T1 (z : ℕ → ℝ) (φ : X2 → ℝ) := 2*ip (O.w z) φ-ip (O.w z) (O.u z)+∑ q∈rg O.M, O.tf z (hat O.e φ · q) q-3*∑ q∈rg O.A, O.Re z q-∑ p∈rg 5, O.c3 p*ip (con (O.e p) (sw (O.u z))) (con (O.e p) (sw (O.u z)))
lemma hat_c {u} (h : L2 u) (p q) : ip (O.e p) (con (O.e q) u)=hat O.e u p q := ip_con (O.P.l _) (O.P.l _) h
lemma row {u} (h : L2 u) (p) : HasSum (fun q => hat O.e u p q^2) (ip (con (O.e p) (sw u)) (con (O.e p) (sw u))) := by
  have l := l2con (O.P.l p) (l2w h)
  --> l : L2 (con (O.e p) (sw u))
  simpa only [ip_cons (O.P.l _) (O.P.l _) h,O.hat_c h,sq] using O.P.s l l
lemma one {F : Space × XX 4 → ℝ} (l : L2 F) {Q : XX 4 → ℝ} (iq : Integrable Q) (hq : ∀ y, ∃ v, Wk (fun x => F (x,y)) v ∧ ip v (fun x => F (x,y))=Q y) (z : Fin 4 → (Fin 3 → ℕ) → ℕ → ℝ)
    (c : (Fin 4 → ℕ) → ℕ → ℝ) (hc : ∀ y p, ip (O.e p) (con (en O.e y) F)=c y p) {S} (hS : HasSum (fun y => if y∈box 4 O.M then 0 else ∑ p∈rg 5, O.c2 p*c y p^2) S) :
    ∑ y∈box 4 O.M, Qf (rg O.M) O.K (c y)-S+∑ j, ∑ s∈box 3 O.A, O.T1 (z j s) (ps j F (en O.e s)) ≤ ∫ y, Q y := by
  have P4 := O.P.pi 4; have P3 := O.P.pi 3
  --> P4 P3 : Par (en O.e)
  have lU := O.UU_l fun j s => O.lu (z j s)
  --> lU : L2 (O.UU fun j s => O.u (z j s))
  have lW := O.UU_l fun j s => O.lw (z j s)
  --> lW : L2 (O.UU fun j s => O.w (z j s))
  have cU := @Ob.UU_c O _ fun j s => O.lu (z j s)
  --> cU : ∀ {a : Space → ℝ}, L2 a → ∀ (y : Fin 4 → ℕ), ip a (con (en O.e y) (O.UU fun j s => O.u (z j s))) = ∑ j, if rem j y ∈ box 3 O.A then ip a (con (O.e (y j)) (O.u (z j (rem j y)))) else 0
  have cW := @Ob.UU_c O _ fun j s => O.lw (z j s)
  --> cW : ∀ {a : Space → ℝ}, L2 a → ∀ (y : Fin 4 → ℕ), ip a (con (en O.e y) (O.UU fun j s => O.w (z j s))) = ∑ j, if rem j y ∈ box 3 O.A then ip a (con (O.e (y j)) (O.w (z j (rem j y)))) else 0
  set U := O.UU fun j s => O.u (z j s)
  set W := O.UU fun j s => O.w (z j s)
  have ls : ∀ {G : Space × XX 4 → ℝ}, L2 G → ∀ p, LS (en O.e) (fun y => ip (O.e p) fun x => G (x,y)) fun y => ip (O.e p) (con (en O.e y) G) := fun h p => ⟨l2con (O.P.l p) (l2w h),fun y => ip_cons (O.P.l p) (P4.l y) h⟩
  have qs : ∀ {G : Space × XX 4 → ℝ}, L2 G → QS (fun y => ip (fun x => W (x,y)) fun x => G (x,y)) fun y => ip (con (en O.e y) W) (con (en O.e y) G) := fun h => ⟨Integrable.integral_prod_right (l2m lW h),by have := P4.con lW h; /-> h : L2 G✝;  this : HasSum (fun k => ip (con (en O.e k) W) (con (en O.e k) G✝)) (ip W G✝)  ⊢ HasSum (fun y => ip (con (en O.e y) W) (con (en O.e y) G✝)) (∫ (x : XX 4), (fun y => ip (fun x => W (x, y)) fun x => G✝ (x, y)) x) -/ rwa [show ip W _=_ from integral_prod_symm _ (l2m lW h)] at this⟩
  have B := (((qs l).sm 2).sub (qs lU)).add (P4.bq (rg O.M) O.K fun p _ => P4.sub (ls l p) (ls lU p))
  refine le_trans ?_ (integral_mono B.1 iq fun y => ?_); swap
  --> y : XX 4
  --> ⊢ (((2 * ip (fun x => W (x, y)) fun x => F (x, y)) - ip (fun x => W (x, y)) fun x => U (x, y)) + Bq (rg O.M) O.K (fun x => (ip (O.e x) fun x => F (x, y)) - ip (O.e x) fun x => U (x, y)) fun x => (ip (O.e x) fun x => F (x, y)) - ip (O.e x) fun x => U (x, y)) ≤ Q y
  · obtain ⟨v,a,e⟩ := hq y
    --> v : Space → ℝ;  a : Wk (fun x => F (x, y)) v;  e : (ip v fun x => F (x, y)) = Q y
    have b : Wk (fun x => U (x,y)) fun x => W (x,y) := Wk.sum _ fun j _ => Wk.sum _ fun s _ => by simpa only [emb,mul_comm] using (O.wk (z j s) (y j)).sm (en O.e s (rem j y))
    have n := b.sm (-1)
    --> n : Wk (fun x => -1 * U (x, y)) fun x => -1 * W (x, y)
    have := O.hK _ _ (a.add n)
    --> this : (Qf (rg O.M) O.K fun p => ip (O.e p) fun x => F (x, y) + -1 * U (x, y)) ≤ ip (fun x => v x + -1 * W (x, y)) fun x => F (x, y) + -1 * U (x, y)
    rw [ip_add' (a.add n).l2.1 a.l2.2 n.l2.2] at this
    --> this : … ≤ (ip v fun x => F (x, y) + -1 * U (x, y)) + ip (fun x => -1 * W (x, y)) fun x => F (x, y) + -1 * U (x, y)
    simp only [ip_add (O.P.l _) a.l2.1 n.l2.1,ip_add a.l2.2 a.l2.1 n.l2.1,ip_sm',ip_add b.l2.2 a.l2.1 n.l2.1,ip_sm,e,a.symm b] at this
    --> this : (Qf (rg O.M) O.K fun p => (ip (O.e p) fun x => F (x, y)) + -1 * ip (O.e p) fun x => U (x, y)) ≤ (Q y + -1 * ip (fun x => W (x, y)) fun x => F (x, y)) + -1 * ((ip (fun x => W (x, y)) fun x => F (x, y)) + -1 * ip (fun x => W (x, y)) fun x => U (x, y))
    simp only [neg_one_mul,← sub_eq_add_neg,Qf] at this ⊢; /-> this : (Bq (rg O.M) O.K (fun p => (ip (O.e p) fun x => F (x, y)) - ip (O.e p) fun x => U (x, y)) fun p => (ip (O.e p) fun x => F (x, y)) - ip (O.e p) fun x => U (x, y)) ≤ (Q y - …) - (… - …) -/ linarith
  --> ⊢ … ≤ ∫ (x : XX 4), ((2 * ip (fun x_1 => W (x_1, x)) fun x_1 => F (x_1, x)) - ip (fun x_1 => W (x_1, x)) fun x_1 => U (x_1, x)) + Bq (rg O.M) O.K (fun x_1 => (ip (O.e x_1) fun x_2 => F (x_2, x)) - ip (O.e x_1) fun x_2 => U (x_2, x)) fun x_1 => (ip (O.e x_1) fun x_2 => F (x_2, x)) - ip (O.e x_1) fun x_2 => U (x_2, x)
  have T := fun j s => (((((O.P.con (O.lw (z j s)) (l2p j l (P3.l s))).mul_left 2).sub (O.P.con (O.lw (z j s)) (O.lu (z j s)))).add (hs_fin (rg O.M) fun q => O.tf (z j s) (hat O.e (ps j F (en O.e s)) · q) q)).sub ((hs_fin (rg O.A) (O.Re (z j s))).mul_left 3)).sub (hasSum_sum (s:=rg 5) fun p _ => (O.row (O.lu (z j s)) p).mul_left (O.c3 p))
  refine hasSum_le (fun y => ?_) (((hs_fin _ _).sub hS).add (hasSum_sum fun j _ => hs_fib j _ (T j))) B.2
  --> y : Fin 4 → ℕ  ⊢ (long)
  have cp : ∀ j {a}, L2 a → ip a (con (O.e (y j)) (ps j F (en O.e (rem j y))))=ip a (con (en O.e y) F) := fun j a h => by
    --> j : Fin 4;  a : Space → ℝ;  h : L2 a
    --> ⊢ ip a (con (O.e (y j)) (ps j F (en O.e (rem j y)))) = ip a (con (en O.e y) F)
    rw [ip_con h (O.P.l _) (l2p j l (P3.l _)),← ip_ps j l (P3.l _) (l2t h (O.P.l _)),← tn_en,ip_con h (P4.l y) l]
  have lg := fun z q => l2con (O.P.l q) (O.lw z)
  --> lg : ∀ (z : ℕ → ℝ) (q : ℕ), L2 (con (O.e q) (O.w z))  ⊢ (long)
  have cW' : ∀ {a}, L2 a → ip (con (en O.e y) W) a=∑ j : Fin 4, if rem j y∈box 3 O.A then ip (con (O.e (y j)) (O.w (z j (rem j y)))) a else 0 := fun {a} h => by simp only [ip_c _ a,cW h]
  simp only [← O.hat_c (l2p _ l (P3.l _)),cp _ (O.P.l _),cp _ (lg _ _),hc,cW' (l2con (P4.l y) l),cW' (l2con (P4.l y) lU),cU (lg _ _),cU (O.P.l _),O.hat_c (O.lu _),Finset.mem_range,tf,Qf]
  clear T B cp cW' cU cW qs ls hS
  by_cases a : ∀ j, y j<O.A
  --> a : ∀ (j : Fin 4), y j < O.A  ⊢ (long)
  · have b : ∀ j, rem j y∈box 3 O.A := fun j => mem_box.2 fun k => a _
    have m := fun j => (a j).trans_le O.AM
    --> m : ∀ (j : Fin 4), y j < O.M  ⊢ (long)
    have r := fun j k => O.hR (z j (rem j y)) (z k (rem k y)) _ (a j) _ (a k)
    simp only [a,b,m,mem_box.2 m,if_true,Fin.sum_univ_four,Bq_al,Bq_ar,Bq_sl,Bq_sr]
    linarith [r 0 1,r 0 2,r 0 3,r 1 2,r 1 3,r 2 3]
  --> a : ¬∀ (j : Fin 4), y j < O.A  ⊢ (long)
  obtain ⟨j,a⟩ := not_forall.1 a
  --> j : Fin 4;  a : ¬y j < O.A  ⊢ (long)
  have sj : ∀ f : Fin 4 → ℝ, (∑ k, if rem k y∈box 3 O.A then f k else 0)=if rem j y∈box 3 O.A then f j else 0 := fun f => Fintype.sum_eq_single j fun k n => if_neg fun h => by
    --> f : Fin 4 → ℝ;  k : Fin 4;  n : k ≠ j;  h : rem k y ∈ box 3 O.A  ⊢ False
    obtain ⟨i,rfl⟩ := Fin.exists_succAbove_eq n.symm; /-> i : Fin 3;  a : ¬y (k.succAbove i) < O.A;  n : k ≠ k.succAbove i -/ exact a (mem_box.1 h i)
  simp only [sj,a,if_false]
  by_cases b : rem j y∈box 3 O.A
  --> b : rem j y ∈ box 3 O.A  ⊢ (long)
  · have : y∈box 4 O.M ↔ y j<O.M := by
      have := ins_box (M:=O.M) j (y j) (rem j y); rw [ins_rem] at this; /-> this : y ∈ box (3 + 1) O.M ↔ y j < O.M ∧ rem j y ∈ box 3 O.M -/ rw [this,and_iff_left (mem_box.2 fun k => (mem_box.1 b k).trans_le O.AM)]
    have h := O.hC (c y) (hat O.e (O.u (z j (rem j y))) · (y j))
    --> h : -∑ p ∈ rg 5, O.c2 p * c y p ^ 2 - ∑ p ∈ rg 5, O.c3 p * hat O.e (O.u (z j (rem j y))) p (y j) ^ 2 ≤ Qf (rg O.M) O.K fun p => c y p - hat O.e (O.u (z j (rem j y))) p (y j)
    --> ⊢ (long)
    simp only [b,this,if_true,Qf] at h ⊢; /-> h : … ≤ Bq (rg O.M) O.K (fun p => …) fun p => c y p - hat O.e (O.u (z j (rem j y))) p (y j)  ⊢ (long) -/ split_ifs <;> linarith
  --> b : rem j y ∉ box 3 O.A  ⊢ (long)
  · have h := O.hC (c y) 0
    --> h : -∑ p ∈ rg 5, O.c2 p * c y p ^ 2 - ∑ p ∈ rg 5, O.c3 p * 0 p ^ 2 ≤ Qf (rg O.M) O.K fun p => c y p - 0 p
    --> ⊢ (long)
    simp [b,Qf] at h ⊢; /-> h : -∑ p ∈ rg 5, O.c2 p * c y p ^ 2 ≤ Bq (rg O.M) O.K (fun p => c y p) fun p => c y p  ⊢ (if y ∈ box 4 O.M then Bq (rg O.M) O.K (c y) (c y) else 0) ≤ (Bq (rg O.M) O.K (fun x => c y x) fun x => c y x) + if y ∈ box 4 O.M then 0 else ∑ p ∈ rg 5, O.c2 p * c y p ^ 2 -/ split_ifs <;> linarith
end Ob
end PartD
noncomputable section PartE
open MeasureTheory Set Filter Topology Real
lemma expI {s : ℝ} (p : 0<s) : Integrable fun x : Space => exp (-s*‖x‖) := by simpa using invI 0 (by simp) p 0
lemma pairI (a k : ℕ) (ha : a≤2) (hk : k≤2) : Integrable fun v : X2 => 1/‖v.1‖^a*(1/‖v.1-v.2‖^k)*exp (-‖v.1‖-‖v.2‖) := by
  have := ((invI a ha one_half_pos 0).convolution_integrand (ContinuousLinearMap.mul ℝ ℝ) (invI k hk one_half_pos 0)).swap
  --> this : Integrable ((fun p => ((ContinuousLinearMap.mul ℝ ℝ) (1 / ‖p.2 - 0‖ ^ a * rexp (-(1 / 2) * ‖p.2‖))) (1 / ‖p.1 - p.2 - 0‖ ^ k * rexp (-(1 / 2) * ‖p.1 - p.2‖))) ∘ Prod.swap) (volume.prod volume)
  refine Integrable.mono' this (Measurable.aestronglyMeasurable (by fun_prop)) (.of_forall fun v => ?_)
  --> v : X2
  --> ⊢ ‖…‖ ≤ ((fun p => ((ContinuousLinearMap.mul ℝ ℝ) (1 / ‖p.2 - 0‖ ^ a * rexp (-(1 / 2) * ‖p.2‖))) (1 / ‖p.1 - p.2 - 0‖ ^ k * rexp (-(1 / 2) * ‖p.1 - p.2‖))) ∘ Prod.swap) v
  rw [norm_of_nonneg (by positivity)]
  --> ⊢ 1 / ‖v.1‖ ^ a * (1 / ‖v.1 - v.2‖ ^ k) * rexp (-‖v.1‖ - ‖v.2‖) ≤ ((fun p => ((ContinuousLinearMap.mul ℝ ℝ) (1 / ‖p.2 - 0‖ ^ a * rexp (-(1 / 2) * ‖p.2‖))) (1 / ‖p.1 - p.2 - 0‖ ^ k * rexp (-(1 / 2) * ‖p.1 - p.2‖))) ∘ Prod.swap) v
  simp only [Function.comp,ContinuousLinearMap.mul_apply',Prod.swap,sub_zero,norm_sub_rev v.2]
  --> ⊢ … ≤ 1 / ‖v.1‖ ^ a * rexp (-(1 / 2) * ‖v.1‖) * (1 / ‖v.1 - v.2‖ ^ k * rexp (-(1 / 2) * ‖v.1 - v.2‖))
  rw [mul_mul_mul_comm,← exp_add]; gcongr; /-> ⊢ -‖v.1‖ - ‖v.2‖ ≤ -(1 / 2) * ‖v.1‖ + -(1 / 2) * ‖v.1 - v.2‖ -/ linarith [norm_sub_le v.1 v.2,norm_nonneg v.2]
def dk {n} (x : XX n) := ∏ k, exp (-1*‖x k‖)
lemma dk_p {n} (x : XX n) : 0<dk x := by unfold dk; /-> ⊢ 0 < ∏ k, rexp (-1 * ‖x k‖) -/ positivity
lemma dkI (n) : Integrable (dk (n:=n)) := Integrable.fintype_prod (f:=fun _ (x : Space) => exp (-1*‖x‖)) fun _ => expI one_pos
lemma dk_i {n} (i : Fin (n+1)) (a y) : dk (ins i a y)=exp (-1*‖a‖)*dk y := by simp [dk,Fin.prod_univ_succAbove _ i]
def Dc (G : XX 5 → ℝ) := Continuous G ∧ ∃ C, ∀ x, |G x| ≤ C*dk x
lemma Dc.int {G w : XX 5 → ℝ} (h : Dc G) (m : Measurable w) (i : Integrable fun x => w x*dk x) : Integrable fun x => w x*G x := by
  obtain ⟨c,C,b⟩ := h
  --> c : Continuous G;  C : ℝ;  b : ∀ (x : XX 5), |G x| ≤ C * dk x
  refine (i.abs.const_mul C).mono' (m.mul c.measurable).aestronglyMeasurable (.of_forall fun x => ?_)
  --> x : XX 5  ⊢ ‖w x * G x‖ ≤ C * |w x * dk x|
  rw [norm_eq_abs,abs_mul,abs_mul,abs_of_pos (dk_p x),mul_left_comm]; gcongr; /-> ⊢ |G x| ≤ C * dk x -/ exact b x
lemma Dc.i0 {G} (h : Dc G) : Integrable G := by simpa using h.int (w:=fun _ => 1) (by fun_prop) (by simpa using dkI 5)
lemma Dc.i1 {G} (h : Dc G) (i) : Integrable fun x => 1/‖x i‖*G x := h.int (by fun_prop) (by
  --> ⊢ Integrable (fun x => 1 / ‖x i‖ * dk x) volume
  rw [← (mE_p i).integrable_comp_emb (mE i).measurableEmbedding]
  --> ⊢ Integrable ((fun x => 1 / ‖x i‖ * dk x) ∘ ⇑(mE i)) volume
  exact ((invI 1 (by simp) one_pos 0).mul_prod (dkI 4)).congr (.of_forall fun v => by simp [mE_a,dk_i,mul_assoc]))
def qE (i : Fin 5) (j : Fin 4) := (pE j).trans (mE i)
lemma qE_p (i j) : MeasurePreserving (qE i j) := (mE_p i).comp (pE_p j)
lemma qE_a (i j v) : qE i j v=ins i v.1.1 (ins j v.1.2 v.2) := rfl
lemma Dc.i2 {G} (h : Dc G) (i k) : Integrable fun x => 1/‖x i-x k‖*G x := h.int (by fun_prop) (by
  --> ⊢ Integrable (fun x => 1 / ‖x i - x k‖ * dk x) volume
  by_cases n : k=i; /-> n : k = i -/ simp [n]
  --> n : ¬k = i
  obtain ⟨j,rfl⟩ := Fin.exists_succAbove_eq n
  --> j : Fin 4;  n : ¬i.succAbove j = i
  --> ⊢ Integrable (fun x => 1 / ‖x i - x (i.succAbove j)‖ * dk x) volume
  rw [← (qE_p i j).integrable_comp_emb (qE i j).measurableEmbedding]
  --> ⊢ Integrable ((fun x => 1 / ‖x i - x (i.succAbove j)‖ * dk x) ∘ ⇑(qE i j)) volume
  exact ((pairI 0 1 (by simp) (by simp)).mul_prod (dkI 3)).congr (.of_forall fun v => by simp [qE_a,dk_i,mul_assoc,sub_eq_add_neg,exp_add]))
lemma dc_sq {f : XX 5 → ℝ} (h : Continuous f) (c : HasCompactSupport f) : Dc fun x => f x^2 := by
  obtain ⟨C,l⟩ := (c.mul_right (f':=fun x => f x/dk x)).exists_bound_of_continuous (h.mul (h.div (by unfold dk; fun_prop) fun x => (dk_p x).ne'))
  --> C : ℝ;  l : ∀ (x : XX 5), ‖(f * fun x => f x / dk x) x‖ ≤ C
  exact ⟨by fun_prop,C,fun x => by simpa [abs_of_pos (dk_p x),← mul_div_assoc,div_le_iff₀ (dk_p x),sq] using l x⟩
lemma pot_eq (x : XX 5) : (molecule 5 3 nuclei).potential x=∑ i : Fin 5, ((∑ j : Fin 4, 1/‖x i-x (i.succAbove j)‖)/2-25*(1/‖x i‖)) := by
  have z : (!₂[0,0,0] : Space)=0 := by ext i; /-> i : Fin 3  ⊢ !₂[0, 0, 0].ofLp i = WithLp.ofLp 0 i -/ fin_cases i <;> rfl
  have I : ∀ i : Fin 5, Finset.Iio i=Finset.univ.filter (fun j => j < i) := by decide
  simp only [molecule,coulomb,nuclei,nuclearRepulsion,z,I,Finset.sum_filter]
  --> ⊢ ∑ x_1, ((∑ a, if a < x_1 then 1 / ‖x x_1 - x a‖ else 0) - (List.map (fun n => n.1 / ‖x x_1 - n.2‖) [(25, 0)]).sum) + ((List.map (fun m => 25 * m.1 / ‖0 - m.2‖) []).sum + 0) = …
  simp [Fin.sum_univ_five,Fin.sum_univ_four,Fin.succAbove]; simp only [norm_sub_rev (x 1) (x 0),norm_sub_rev (x 2) (x 0),norm_sub_rev (x 2) (x 1),norm_sub_rev (x 3) (x 0),norm_sub_rev (x 3) (x 1),norm_sub_rev (x 3) (x 2),norm_sub_rev (x 4)]; ring
def i2 {α} (i : Fin 5) (j : Fin 4) (u : α × α) (s : Fin 3 → α) := ins i u.1 (ins j u.2 s)
lemma ins0 {α n} (a : α) (y : Fin n → α) : ins 0 a y=Matrix.vecCons a y := Fin.insertNth_zero' ..
lemma ins_v {α} (p a b c d : α) : (ins 1 p ![a,b,c,d]=![a,p,b,c,d] ∧ ins 2 p ![a,b,c,d]=![a,b,p,c,d] ∧ ins 3 p ![a,b,c,d]=![a,b,c,p,d] ∧ ins 4 p ![a,b,c,d]=![a,b,c,d,p]) ∧ True := by
  refine ⟨⟨?_,?_,?_,?_⟩,trivial⟩ <;> refine Fin.insertNth_eq_iff.2 ⟨rfl,?_⟩ <;> ext k <;> fin_cases k <;> rfl
lemma ins_w {α} (p a b c : α) : ins 1 p ![a,b,c]=![a,p,b,c] ∧ ins 2 p ![a,b,c]=![a,b,p,c] ∧ ins 3 p ![a,b,c]=![a,b,c,p] := by
  refine ⟨?_,?_,?_⟩ <;> refine Fin.insertNth_eq_iff.2 ⟨rfl,?_⟩ <;> ext k <;> fin_cases k <;> rfl
lemma v3 {α} (s : Fin 3 → α) : s=![s 0,s 1,s 2] := by ext k; fin_cases k <;> rfl
lemma i2_sw {α} (F : (α × α → (Fin 3 → α) → Fin 5 → α) → ℝ) : ∑ i, ∑ j, F (fun u => i2 i j u.swap)=∑ i, ∑ j, F (i2 i j) := by
  have : ∀ i j, i2 (α:=α) i j=fun u s => ins i u.1 (ins j u.2 ![s 0,s 1,s 2]) := fun i j => by simp only [← v3]; /-> i : Fin 5;  j : Fin 4  ⊢ i2 i j = fun u s => ins i u.1 (ins j u.2 s) -/ rfl
  simp only [this,Fin.sum_univ_five,Fin.sum_univ_four,ins0,ins_v,ins_w,Prod.fst_swap,Prod.snd_swap]; ring
def PP (M : ℕ) := rg M ×ˢ rg M
lemma i2_box {M} (i j u s) : i2 i j u s∈box 5 M ↔ u∈PP M ∧ s∈box 3 M := by simp [i2,ins_box,PP,and_assoc]
def Anti (c : (Fin 5 → ℕ) → ℝ) := ∀ i j : Fin 5, i≠j → (i.val<3 ↔ j.val<3) → ∀ p, c (p ∘ Equiv.swap i j)=-c p
lemma int_perm (σ : Equiv.Perm (Fin 5)) (f : XX 5 → ℝ) : ∫ x : XX 5, f (x∘σ)=∫ x, f x :=
  (volume_preserving_arrowCongr' σ.symm (.refl Space) (.id _)).integral_comp' f
def lab (A M p : ℕ) := if p<5 then p else if p<A then 5 else if p<M then 6 else 7
lemma lab_l (A M p) : lab A M p<8 := by unfold lab; /-> ⊢ (if p < 5 then p else if p < A then 5 else if p < M then 6 else 7) < 8 -/ split_ifs <;> omega
def Wq (M : ℕ) (c w : (Fin 5 → ℕ) → ℝ) (p) := if p∈box 5 M then 0 else w p*c p^2
lemma Wq_s (A M) {c} (h : Summable fun p => c p^2) (w : (Fin 5 → ℕ) → ℝ) : Summable (Wq M c fun p => w fun i => lab A M (p i)) := by
  refine (h.mul_left (∑ l∈box 5 8, |w l|)).of_norm_bounded fun p => ?_
  --> p : Fin 5 → ℕ  ⊢ ‖Wq M c (fun p => w fun i => lab A M (p i)) p‖ ≤ (∑ l ∈ box 5 8, |w l|) * c p ^ 2
  unfold Wq; split_ifs; simp; /-> h✝ : p ∈ box 5 M  ⊢ 0 ≤ (∑ l ∈ box 5 8, |w l|) * c p ^ 2 -/ positivity
  --> h✝ : p ∉ box 5 M
  --> ⊢ ‖(fun p => w fun i => lab A M (p i)) p * c p ^ 2‖ ≤ (∑ l ∈ box 5 8, |w l|) * c p ^ 2
  rw [norm_mul,norm_of_nonneg (sq_nonneg _)]; gcongr
  --> ⊢ ‖(fun p => w fun i => lab A M (p i)) p‖ ≤ ∑ l ∈ box 5 8, |w l|
  exact Finset.single_le_sum (f:=fun l => |w l|) (by simp) (mem_box.2 fun i => lab_l ..)
def VF (T M : ℕ) (Cr : ℕ → ℕ → ℝ) (X : ℕ × ℕ → ℕ × ℕ → ℝ) (sv : ℕ → ℕ × ℕ → ℝ) (z a : ℕ → ℝ) (c : ℕ × ℕ → ℝ) := Qf (PP M) X (fun u => c u+∑ t∈rg T, z t*sv t u)-2*∑ t∈rg T, z t*a t-Qf (rg T) Cr z
def ht (e) (φ : X2 → ℝ) (u : ℕ × ℕ) := hat e φ u.1 u.2
lemma five (O : Ob) (T Cr X sv) (χ : ℕ → X2 → ℝ) (lχ : ∀ t∈rg T, L2 (χ t)) (dd : ℕ → ℕ → ℝ) (θ : ℕ → ℕ → ℕ → ℝ) (cl : (Fin 3 → ℕ) → ℕ) (zf : ℕ → (ℕ × ℕ → ℝ) → ℕ → ℝ) (HH : ℕ → (ℕ × ℕ → ℝ) → ℝ) (e0 : ℝ)
    (hV : ∀ φ : X2 → ℝ, L2 φ → Integrable (fun v : X2 => 1/‖v.1-v.2‖*φ v^2) → ∀ z, VF T O.M Cr X sv z (fun t => ip (χ t) φ) (ht O.e φ) ≤ ∫ v : X2, 1/‖v.1-v.2‖*φ v^2)
    (hd : ∀ c, ∑ u∈PP 5, dd u.1 u.2*c u^2 ≤ Qf (PP O.M) X c)
    (hT : ∀ s φ S, L2 φ → HasSum (fun u => if u∈PP O.M then 0 else θ (cl s) (lab O.A O.M u.1) (lab O.A O.M u.2)*ht O.e φ u^2) S →
      HH (cl s) (ht O.e φ)-2*S ≤ O.T1 (zf (cl s) (ht O.e φ)) φ+O.T1 (zf (cl s) (ht O.e (sw φ))) (sw φ)+VF T O.M Cr X sv (zf (cl s) (ht O.e φ)) (fun t => ip (χ t) φ) (ht O.e φ))
    (hcl : ∀ s, cl (fun i => lab O.A O.M (s i))=cl s)
    (hL : ∀ l : Fin 5 → ℕ, (∀ i, l i<8) → (∃ i, l i=7) → (∀ i j : Fin 5, i≠j → (i.val<3 ↔ j.val<3) → l i=l j → 5≤l i) →
      0 ≤ e0+∑ i : Fin 5, (∑ j : Fin 4, ((if l i<5 ∧ rem i l j<5 then dd (l i) (rem i l j) else 0)/2-if ∀ k, rem j (rem i l) k<6 then θ (cl (rem j (rem i l))) (l i) (rem i l j) else 0)-if l i<5 then O.c2 (l i) else 0))
    {ψ} (h : (molecule 5 3 nuclei).IsState ψ) : ∃ c, Anti c ∧ e0*∑ p∈box 5 O.M, c p^2+∑ i, ∑ j, ∑ s∈box 3 O.M, ((∑ q∈rg O.M, Qf (rg O.M) O.K fun p => c (i2 i j (p,q) s))/4+(if s∈box 3 O.A then HH (cl s) fun u => c (i2 i j u s) else Qf (PP O.M) X fun u => c (i2 i j u s))/2) ≤ (molecule 5 3 nuclei).energy ψ+175+e0 := by
  obtain ⟨sm,cs,pa,nm⟩ := h
  --> sm : ContDiff ℝ (↑⊤) ψ;  cs : HasCompactSupport ψ;  pa : (molecule 5 3 nuclei).Allowed ψ
  --> nm : ∫ (x : Fin 5 → Space), ψ x ^ 2 = 1
  have A5 := O.A5; have AM := O.AM; have P3 := O.P.pi 3; have P4 := O.P.pi 4
  --> A5 : 5 ≤ O.A;  AM : O.A ≤ O.M;  P3 P4 : Par (en O.e)
  have l : L2 ψ := sm.continuous.memLp_of_hasCompactSupport cs
  let c p := ip (en O.e p) ψ
  have an : Anti c := fun i j n s p => by
    --> i j : Fin 5;  n : i ≠ j;  s : ↑i < 3 ↔ ↑j < 3;  p : Fin 5 → ℕ  ⊢ c (p ∘ ⇑(Equiv.swap i j)) = -c p
    simp only [c,ip]; rw [← int_perm (Equiv.swap i j),← integral_neg]; congr 1; ext x
    --> x : XX 5
    --> ⊢ en O.e (p ∘ ⇑(Equiv.swap i j)) (x ∘ ⇑(Equiv.swap i j)) * ψ (x ∘ ⇑(Equiv.swap i j)) = -(en O.e p x * ψ x)
    rw [pa i j n s,mul_neg]; congr 2; /-> ⊢ en O.e (p ∘ ⇑(Equiv.swap i j)) (x ∘ ⇑(Equiv.swap i j)) = en O.e p x -/ exact Equiv.prod_comp (Equiv.swap i j) fun k => O.e (p k) (x k)
  refine ⟨c,an,?_⟩
  --> ⊢ e0 * ∑ p ∈ box 5 O.M, c p ^ 2 + ∑ i, ∑ j, ∑ s ∈ box 3 O.M, ((∑ q ∈ rg O.M, Qf (rg O.M) O.K fun p => c (i2 i j (p, q) s)) / 4 + (if s ∈ box 3 O.A then HH (cl s) fun u => c (i2 i j u s) else Qf (PP O.M) X fun u => c (i2 i j u s)) / 2) ≤ (molecule 5 3 nuclei).energy ψ + 175 + e0
  have s1 : HasSum (fun p => c p^2) 1 := by simp only [← nm,sq]; /-> ⊢ HasSum (fun p => c p * c p) (∫ (x : Fin 5 → Space), ψ x * ψ x) -/ exact (O.P.pi 5).s l l
  have W := fun w => (Wq_s O.A O.M s1.summable w).hasSum
  --> W : ∀ (w : (Fin 5 → ℕ) → ℝ), HasSum (Wq O.M c fun p => w fun i => lab O.A O.M (p i)) (∑' (b : Fin 5 → ℕ), Wq O.M c (fun p => w fun i => lab O.A O.M (p i)) b)
  choose Sw W using fun w => Wq_s O.A O.M s1.summable w
  --> Sw : ((Fin 5 → ℕ) → ℝ) → ℝ
  --> W : ∀ (w : (Fin 5 → ℕ) → ℝ), HasSum (Wq O.M c fun p => w fun i => lab O.A O.M (p i)) (Sw w)
  let F (i : Fin 5) (v) := ψ (mE i v)
  have lF : ∀ i, L2 (F i) := fun i => l.comp_measurePreserving (mE_p i)
  have c1 : ∀ i y p, ip (tn (O.e p) (en O.e y)) (F i)=c (ins i p y) := fun i y p => by
    --> i : Fin 5;  y : Fin 4 → ℕ;  p : ℕ  ⊢ ip (tn (O.e p) (en O.e y)) (F i) = c (ins i p y)
    simp only [c]; rw [← ip_mp (mE_p i)]; congr 1; ext v; /-> v : Space × XX 4  ⊢ tn (O.e p) (en O.e y) v = en O.e (ins i p y) ((mE i) v) -/ simp [en_rem _ i,mE_a,tn]
  let φ i j s := ps j (F i) (en O.e s)
  have lt := fun u : ℕ × ℕ => l2t (O.P.l u.1) (O.P.l u.2)
  --> lt : ∀ (u : ℕ × ℕ), L2 (tn (O.e u.1) (O.e u.2))
  have c2 : ∀ i j s, ht O.e (φ i j s)=fun u => c (i2 i j u s) := fun i j s => by
    --> i : Fin 5;  j : Fin 4;  s : Fin 3 → ℕ  ⊢ ht O.e (φ i j s) = fun u => c (i2 i j u s)
    ext u; rw [i2,← c1,tn_en _ j,ins_s,rem_ins,ip_ps j (lF i) (P3.l s) (lt u)]; /-> u : ℕ × ℕ  ⊢ ht O.e (φ i j s) u = ip (tn (O.e u.1) (O.e u.2)) (ps j (F i) (en O.e s)) -/ rfl
  let q (i : Fin 5) (x : XX 5) := (∑ k, fderiv ℝ ψ x (Pi.single i (ee k))^2)/2+(35*ψ x^2-25*(1/‖x i‖*ψ x^2))
  have D := dc_sq sm.continuous cs
  --> D : Dc fun x => ψ x ^ 2
  have iq : ∀ i, Integrable (q i) := fun i => ((integrable_finset_sum _ fun k _ => (dc_sq ((sm.continuous_fderiv (by simp)).clm_apply continuous_const) (cs.fderiv_apply ℝ _)).i0).div_const 2).add ((D.i0.const_mul 35).sub ((D.i1 i).const_mul 25))
  have En : (molecule 5 3 nuclei).energy ψ=∑ i : Fin 5, ((∫ x, q i x)+∑ j : Fin 4, (∫ x : XX 5, 1/‖x i-x (i.succAbove j)‖*ψ x^2)/2)-175*∫ x, ψ x^2 := by
    have a := fun (i : Fin 5) j => (D.i2 i (i.succAbove j)).div_const 2
    --> a : ∀ (i : Fin 5) (j : Fin 4), Integrable (fun x => 1 / ‖x i - x (i.succAbove j)‖ * ψ x ^ 2 / 2) volume
    have b := fun i => integrable_finset_sum Finset.univ fun j _ => a i j
    --> b : ∀ (i : Fin 5), Integrable (fun a => ∑ i_1, 1 / ‖a i - a (i.succAbove i_1)‖ * ψ a ^ 2 / 2) volume
    simp only [← integral_div,← integral_finset_sum _ fun j _ => a _ j,← integral_add (iq _) (b _)]
    --> ⊢ (molecule 5 3 nuclei).energy ψ = ∑ x, ∫ (a : XX 5), q x a + ∑ i, 1 / ‖a x - a (x.succAbove i)‖ * ψ a ^ 2 / 2 ∂volume - …
    rw [← integral_finset_sum _ fun i _ => (iq i).fun_add (b i),← integral_const_mul,← integral_sub (integrable_finset_sum _ fun i _ => (iq i).fun_add (b i)) (D.i0.const_mul _)]
    --> ⊢ (molecule 5 3 nuclei).energy ψ = ∫ (a : XX 5), ∑ i, (q i a + ∑ i_1, 1 / ‖a i - a (i.succAbove i_1)‖ * ψ a ^ 2 / 2) - 175 * ψ a ^ 2 ∂volume
    unfold Particles.energy; congr 1; ext x; rw [pot_eq]
    --> x : Fin 5 → Space
    --> ⊢ kinetic (molecule 5 3 nuclei).mass ψ x + (∑ i, ((∑ j, 1 / ‖x i - x (i.succAbove j)‖) / 2 - 25 * (1 / ‖x i‖))) * ψ x ^ 2 = ∑ i, (q i x + ∑ i_1, 1 / ‖x i - x (i.succAbove i_1)‖ * ψ x ^ 2 / 2) - 175 * ψ x ^ 2
    simp only [kinetic,molecule,q,ee,Fin.sum_univ_five,Fin.sum_univ_four,Fin.sum_univ_three]; ring
  have l5 : ∀ p, lab O.A O.M p<5 ↔ p<5 := fun p => by unfold lab; /-> p : ℕ  ⊢ (if p < 5 then p else if p < O.A then 5 else if p < O.M then 6 else 7) < 5 ↔ p < 5 -/ split_ifs <;> omega
  have l6 : ∀ p, lab O.A O.M p<6 ↔ p<O.A := fun p => by unfold lab; /-> p : ℕ  ⊢ (if p < 5 then p else if p < O.A then 5 else if p < O.M then 6 else 7) < 6 ↔ p < O.A -/ split_ifs <;> omega
  have le : ∀ p, p<5 → lab O.A O.M p=p := fun p h => if_pos h
  let w1 (i : Fin 5) (l : Fin 5 → ℕ) := if l i<5 then O.c2 (l i) else 0
  let w2 (i : Fin 5) (j : Fin 4) (l : Fin 5 → ℕ) := if l i<5 ∧ rem i l j<5 then dd (l i) (rem i l j) else 0
  let w3 (i : Fin 5) (j : Fin 4) (l : Fin 5 → ℕ) := if ∀ k, rem j (rem i l) k<6 then θ (cl (rem j (rem i l))) (l i) (rem i l j) else 0
  let TT (s) (φ : X2 → ℝ) := O.T1 (zf (cl s) (ht O.e φ)) φ
  have H1 : ∀ i, ∑ y∈box 4 O.M, Qf (rg O.M) O.K (fun p => c (ins i p y))-Sw (w1 i)+∑ j, ∑ s∈box 3 O.A, TT s (φ i j s) ≤ ∫ x, q i x := fun i => by
    --> i : Fin (4 + 1)
    --> ⊢ (∑ y ∈ box 4 O.M, Qf (rg O.M) O.K fun p => c (ins i p y)) - Sw (w1 i) + ∑ j, ∑ s ∈ box 3 O.A, TT s (φ i j s) ≤ ∫ (x : XX 5), q i x
    have I := (mE_p i).integrable_comp_of_integrable (iq i)
    --> I : Integrable (q i ∘ ⇑(mE i)) volume
    rw [← (mE_p i).integral_comp']; refine le_of_le_of_eq ?_ (integral_prod_symm _ I).symm
    --> ⊢ … ≤ ∫ (y : XX 4) (x : Space), (q i ∘ ⇑(mE i)) (x, y)
    refine O.one (lF i) (Integrable.integral_prod_right I) (fun y => ?_) (fun j s => zf (cl s) (ht O.e (φ i j s))) _ (fun y p => (ip_con (O.P.l _) (P4.l _) (lF i)).trans (c1 ..)) ?_
    --> y : XX 4
    --> ⊢ ∃ v, Wk (fun x => F i (x, y)) v ∧ (ip v fun x => F i (x, y)) = ∫ (x : Space), (q i ∘ ⇑(mE i)) (x, y)
    · have u : ∀ x, ins i x y=Function.update (ins i 0 y) i x := fun x => by simp [ins]
      have e : (fun x => F i (x,y))=ψ∘Function.update (ins i 0 y) i := by ext x; /-> x : Space  ⊢ F i (x, y) = (ψ ∘ Function.update (ins i 0 y) i) x -/ exact congrArg ψ (u x)
      have a : Smo fun x => F i (x,y) := e ▸ sm.comp (contDiff_update _ _ _)
      have b : HasCompactSupport fun x => F i (x,y) := e ▸ cs.comp_isClosedEmbedding (isClosedEmbedding_update _ _)
      refine ⟨_,wk_test a b,(qd_int a b a b).2.symm.trans ?_⟩
      --> ⊢ ∫ (x : Space), qd (fun x => F i (x, y)) (fun x => F i (x, y)) x = ∫ (x : Space), (q i ∘ ⇑(mE i)) (x, y)
      congr 1; ext x
      --> x : Space  ⊢ qd (fun x => F i (x, y)) (fun x => F i (x, y)) x = (q i ∘ ⇑(mE i)) (x, y)
      have d : ∀ k, DD k (fun x => F i (x,y)) x=fderiv ℝ ψ (ins i x y) (Pi.single i (ee k)) := fun k => by
        --> k : Fin 3  ⊢ DD k (fun x => F i (x, y)) x = (fderiv ℝ ψ (ins i x y)) (Pi.single i (ee k))
        rw [DD,e,((sm.differentiable (by simp) _).hasFDerivAt.comp x (hasFDerivAt_update (ins i 0 y) (i:=i) x)).fderiv,← u,ContinuousLinearMap.comp_apply]
        --> ⊢ (fderiv ℝ ψ (ins i x y)) ((ContinuousLinearMap.pi (Pi.single i (ContinuousLinearMap.id ℝ Space))) (ee k)) = …
        congr 1; funext m; /-> m : Fin 5  ⊢ (ContinuousLinearMap.pi (Pi.single i (ContinuousLinearMap.id ℝ Space))) (ee k) m = Pi.single i (ee k) m -/ by_cases h : m=i <;> simp [h]
      simp only [qd,d]; simp only [q,F,Function.comp,mE_a,ins_s,sq]; /-> ⊢ (∑ x_1, (fderiv ℝ ψ (ins i x y)) (Pi.single i (ee x_1)) * (fderiv ℝ ψ (ins i x y)) (Pi.single i (ee x_1))) / 2 + (35 - 25 / ‖x‖) * (ψ (ins i x y) * ψ (ins i x y)) = (∑ x_1, (fderiv ℝ ψ (ins i x y)) (Pi.single i (ee x_1)) * (fderiv ℝ ψ (ins i x y)) (Pi.single i (ee x_1))) / 2 + (35 * (ψ (ins i x y) * ψ (ins i x y)) - 25 * (1 / ‖x‖ * (ψ (ins i x y) * ψ (ins i x y)))) -/ ring
    --> ⊢ HasSum (fun y => if y ∈ box 4 O.M then 0 else ∑ p ∈ rg 5, O.c2 p * c (ins i p y) ^ 2) (Sw (w1 i))
    · refine (((Equiv.prodComm _ _).trans (inE ℕ i)).hasSum_iff.2 (W (w1 i))).prod_fiberwise fun y => ?_
      --> y : Fin 4 → ℕ
      --> ⊢ HasSum (fun c_1 => ((Wq O.M c fun p => w1 i fun i => lab O.A O.M (p i)) ∘ ⇑((Equiv.prodComm (Fin 4 → ℕ) ℕ).trans (inE ℕ i))) (y, c_1)) (if y ∈ box 4 O.M then 0 else …)
      convert hs_fin (rg 5) fun p => if y∈box 4 O.M then 0 else O.c2 p*c (ins i p y)^2 using 1
      --> ⊢ … = fun i_1 => if i_1 ∈ rg 5 then if y ∈ box 4 O.M then 0 else O.c2 i_1 * c (ins i i_1 y) ^ 2 else 0
      · ext p; by_cases h : p<5
        --> p : ℕ;  h : p < 5
        --> ⊢ … (y, p) = if p ∈ rg 5 then if y ∈ box 4 O.M then 0 else O.c2 p * c (ins i p y) ^ 2 else 0
        · simp [Wq,inE,w1,ins_box,h,le,show p<O.M by omega]
        --> p : ℕ;  h : ¬p < 5
        --> ⊢ … (y, p) = if p ∈ rg 5 then if y ∈ box 4 O.M then 0 else O.c2 p * c (ins i p y) ^ 2 else 0
        · simp [Wq,inE,w1,l5,h]
      --> ⊢ … = ∑ i_1 ∈ rg 5, if y ∈ box 4 O.M then 0 else O.c2 i_1 * c (ins i i_1 y) ^ 2
      · simp
  have fb : ∀ i j w, HasSum (fun v : (Fin 3 → ℕ) × ℕ × ℕ => Wq O.M c (fun p => w fun i => lab O.A O.M (p i)) (i2 i j v.2 v.1)) (Sw w) := fun i j w =>
    (((Equiv.prodComm _ _).trans ((Equiv.prodAssoc _ _ _).trans ((Equiv.prodCongr (.refl _) (inE ℕ j)).trans (inE ℕ i)))).hasSum_iff.2 (W w) :)
  have H2 : ∀ i j, ∑ s∈box 3 O.M, (if s∈box 3 O.A then HH (cl s) fun u => c (i2 i j u s) else Qf (PP O.M) X fun u => c (i2 i j u s))+Sw (w2 i j)-2*Sw (w3 i j)-∑ s∈box 3 O.A, (TT s (φ i j s)+TT s (sw (φ i j s))) ≤ ∫ x : XX 5, 1/‖x i-x (i.succAbove j)‖*ψ x^2 := fun i j => by
    --> i : Fin 5;  j : Fin 4
    --> ⊢ (∑ s ∈ box 3 O.M, if s ∈ box 3 O.A then HH (cl s) fun u => c (i2 i j u s) else …) + Sw (w2 i j) - 2 * Sw (w3 i j) - ∑ s ∈ box 3 O.A, (TT s (φ i j s) + TT s (sw (φ i j s))) ≤ ∫ (x : XX 5), 1 / ‖x i - x (i.succAbove j)‖ * ψ x ^ 2
    have I := (qE_p i j).integrable_comp_of_integrable (D.i2 i (i.succAbove j))
    --> I : Integrable ((fun x => 1 / ‖x i - x (i.succAbove j)‖ * ψ x ^ 2) ∘ ⇑(qE i j)) volume
    rw [← (qE_p i j).integral_comp']; refine le_of_le_of_eq ?_ (integral_prod_symm _ I).symm
    --> ⊢ … ≤ ∫ (y : XX 3) (x : X2), ((fun x => …) ∘ ⇑(qE i j)) (x, y)
    have lG := l.comp_measurePreserving (qE_p i j)
    --> lG : MemLp (ψ ∘ ⇑(qE i j)) 2 volume
    have a : ∀ {w}, L2 w → LS (en O.e) (fun y => ip w fun v => ψ (qE i j (v,y))) fun s => ip w (φ i j s) := fun h => ⟨l2con h (l2w lG),fun s => ip_cons h (P3.l s) lG⟩
    let z s t := if s∈box 3 O.A then zf (cl s) (ht O.e (φ i j s)) t else 0
    have b : ∀ t, LS (en O.e) (lc (box 3 O.A) (z · t) (en O.e)) (z · t) := fun t => ⟨l2c _ fun s _ => P3.l s,fun s => by
      --> t : ℕ;  s : Fin 3 → ℕ
      --> ⊢ ip (en O.e s) (lc (box 3 O.A) (fun x => z x t) (en O.e)) = (fun x => z x t) s
      rw [ip_lc (P3.l s) _ fun s _ => P3.l s,Finset.sum_congr rfl fun k h => by rw [O.oo s h]]; simp only [mul_ite,mul_one,mul_zero,Finset.sum_ite_eq,z]; /-> ⊢ (if s ∈ box 3 O.A then if s ∈ box 3 O.A then zf (cl s) (ht O.e (φ i j s)) t else 0 else 0) = if s ∈ box 3 O.A then zf (cl s) (ht O.e (φ i j s)) t else 0 -/ split_ifs <;> rfl⟩
    have B := ((P3.bq (PP O.M) X fun u _ => P3.add (a (lt u)) (P3.sum (rg T) fun t _ => (b t).ms (sv t u))).sub ((QS.sum (rg T) fun t m => P3.mul (b t) (a (lχ t m))).sm 2)).sub (P3.bq (rg T) Cr fun t _ => b t)
    refine le_trans ?_ (integral_mono_ae B.1 (Integrable.integral_prod_right I) ?_); swap
    · filter_upwards [l2sl (l2w lG),Integrable.prod_left_ae I] with y p r
      --> y : XX 3;  p : L2 fun y_1 => sw (ψ ∘ ⇑(qE i j)) (y, y_1)
      --> r : Integrable (fun x => ((fun x => 1 / ‖x i - x (i.succAbove j)‖ * ψ x ^ 2) ∘ ⇑(qE i j)) (x, y)) volume
      --> ⊢ (long)
      simp only [Function.comp,sw,Prod.swap,qE_a,ins_s,ins_a] at p r ⊢; /-> p : L2 fun y_1 => ψ (ins i y_1.1 (ins j y_1.2 y));  r : Integrable (fun x => 1 / ‖x.1 - x.2‖ * ψ (ins i x.1 (ins j x.2 y)) ^ 2) volume  ⊢ (long) -/ exact hV _ p r _
    have f3 := fun s => ((fb i j (w3 i j)).summable.prod_factor s).hasSum
    --> f3 : ∀ (s : Fin 3 → ℕ), HasSum (fun c_1 => Wq O.M c (fun p => w3 i j fun i => lab O.A O.M (p i)) (i2 i j (s, c_1).2 (s, c_1).1)) (∑' (b : ℕ × ℕ), Wq O.M c (fun p => w3 i j fun i => lab O.A O.M (p i)) (i2 i j (s, b).2 (s, b).1))
    --> ⊢ (long)
    have f2 := (fb i j (w2 i j)).prod_fiberwise (g:=fun s => if s∈box 3 O.M then 0 else ∑ u∈PP 5, dd u.1 u.2*c (i2 i j u s)^2) fun s => by
      --> s : Fin 3 → ℕ
      --> ⊢ HasSum (fun c_1 => Wq O.M c (fun p => w2 i j fun i => lab O.A O.M (p i)) (i2 i j (s, c_1).2 (s, c_1).1)) (if s ∈ box 3 O.M then 0 else ∑ u ∈ PP 5, dd u.1 u.2 * c (i2 i j u s) ^ 2)
      convert hs_fin (PP 5) fun u => if s∈box 3 O.M then 0 else dd u.1 u.2*c (i2 i j u s)^2 using 1
      --> ⊢ … = fun i_1 => if i_1 ∈ PP 5 then if s ∈ box 3 O.M then 0 else dd i_1.1 i_1.2 * c (i2 i j i_1 s) ^ 2 else 0
      · ext u; simp only [Wq,i2_box]; by_cases h : u.1<5 ∧ u.2<5
        --> u : ℕ × ℕ;  h : u.1 < 5 ∧ u.2 < 5
        --> ⊢ (if u ∈ PP O.M ∧ s ∈ box 3 O.M then 0 else (w2 i j fun i_1 => lab O.A O.M (i2 i j u s i_1)) * c (i2 i j u s) ^ 2) = if u ∈ PP 5 then if s ∈ box 3 O.M then 0 else dd u.1 u.2 * c (i2 i j u s) ^ 2 else 0
        · simp [w2,i2,rem,PP,h,le,show u.1<O.M by omega,show u.2<O.M by omega]
        --> u : ℕ × ℕ;  h : ¬(u.1 < 5 ∧ u.2 < 5)
        --> ⊢ (if u ∈ PP O.M ∧ s ∈ box 3 O.M then 0 else (w2 i j fun i_1 => lab O.A O.M (i2 i j u s i_1)) * c (i2 i j u s) ^ 2) = if u ∈ PP 5 then if s ∈ box 3 O.M then 0 else dd u.1 u.2 * c (i2 i j u s) ^ 2 else 0
        · simp [w2,i2,rem,PP,l5,h]
      --> ⊢ … = ∑ i_1 ∈ PP 5, if s ∈ box 3 O.M then 0 else dd i_1.1 i_1.2 * c (i2 i j i_1 s) ^ 2
      · simp
    --> f2 : HasSum (fun s => if s ∈ box 3 O.M then 0 else ∑ u ∈ PP 5, dd u.1 u.2 * c (i2 i j u s) ^ 2) (Sw (w2 i j))
    --> ⊢ (long)
    refine hasSum_le (fun s => ?_) ((((hs_fin _ _).add f2).sub (((fb i j (w3 i j)).prod_fiberwise f3).mul_left 2)).sub (hs_fin _ _)) B.2
    --> s : Fin 3 → ℕ  ⊢ (long)
    change _ ≤ VF T O.M Cr X sv (z s) (fun t => ip (χ t) (φ i j s)) (ht O.e (φ i j s))
    --> ⊢ (((if s ∈ box 3 O.M then … else 0) + if s ∈ box 3 O.M then 0 else ∑ u ∈ PP 5, dd u.1 u.2 * c (i2 i j u s) ^ 2) - 2 * ∑' (b : ℕ × ℕ), Wq O.M c (fun p => w3 i j fun i => lab O.A O.M (p i)) (i2 i j (s, b).2 (s, b).1) - if s ∈ box 3 O.A then TT s (φ i j s) + TT s (sw (φ i j s)) else 0) ≤ VF T O.M Cr X sv (z s) (fun t => ip (χ t) (φ i j s)) (ht O.e (φ i j s))
    have e3 : ∀ u, Wq O.M c (fun p => w3 i j fun i => lab O.A O.M (p i)) (i2 i j u s)=if u∈PP O.M ∧ s∈box 3 O.M then 0 else (if s∈box 3 O.A then θ (cl s) (lab O.A O.M u.1) (lab O.A O.M u.2) else 0)*c (i2 i j u s)^2 := fun u => by
      --> u : ℕ × ℕ
      --> ⊢ Wq O.M c … (i2 i j u s) = if u ∈ PP O.M ∧ s ∈ box 3 O.M then 0 else (if s ∈ box 3 O.A then θ (cl s) (lab O.A O.M u.1) (lab O.A O.M u.2) else 0) * c (i2 i j u s) ^ 2
      simp only [Wq,i2_box,w3]; unfold rem; /-> ⊢ (if u ∈ PP O.M ∧ s ∈ box 3 O.M then 0 else (if ∀ (k : Fin 3), (fun i_1 => lab O.A O.M (i2 i j u s i_1)) (i.succAbove (j.succAbove k)) < 6 then θ (cl fun k => (fun i_1 => lab O.A O.M (i2 i j u s i_1)) (i.succAbove (j.succAbove k))) (lab O.A O.M (i2 i j u s i)) ((fun i_1 => lab O.A O.M (i2 i j u s i_1)) (i.succAbove j)) else 0) * c (i2 i j u s) ^ 2) = … -/ simp only [i2,ins_s,ins_a,l6,hcl,mem_box]
    have f3 := f3 s
    --> f3 : HasSum (fun c_1 => Wq O.M c (fun p => w3 i j fun i => lab O.A O.M (p i)) (i2 i j (s, c_1).2 (s, c_1).1)) (∑' (b : ℕ × ℕ), Wq O.M c (fun p => w3 i j fun i => lab O.A O.M (p i)) (i2 i j (s, b).2 (s, b).1))
    by_cases h : s∈box 3 O.A
    --> h : s ∈ box 3 O.A
    · have m : s∈box 3 O.M := mem_box.2 fun k => (mem_box.1 h k).trans_le AM
      simp only [e3,h,m,if_true,and_true,z,TT] at f3 ⊢
      --> f3 : HasSum (fun c_1 => if c_1 ∈ PP O.M then 0 else θ (cl s) (lab O.A O.M c_1.1) (lab O.A O.M c_1.2) * c (i2 i j c_1 s) ^ 2) (∑' (c_1 : ℕ × ℕ), if c_1 ∈ PP O.M then 0 else θ (cl s) (lab O.A O.M c_1.1) (lab O.A O.M c_1.2) * c (i2 i j c_1 s) ^ 2)
      --> ⊢ ((HH (cl s) fun u => c (i2 i j u s)) + 0 - 2 * ∑' (b : ℕ × ℕ), if b ∈ PP O.M then 0 else θ (cl s) (lab O.A O.M b.1) (lab O.A O.M b.2) * c (i2 i j b s) ^ 2) - (O.T1 (zf (cl s) (ht O.e (φ i j s))) (φ i j s) + O.T1 (zf (cl s) (ht O.e (sw (φ i j s)))) (sw (φ i j s))) ≤ VF T O.M Cr X sv (fun t => zf (cl s) (ht O.e (φ i j s)) t) (fun t => ip (χ t) (φ i j s)) (ht O.e (φ i j s))
      have := hT s (φ i j s) _ (l2p j (lF i) (P3.l s)) (by rw [c2]; /-> ⊢ HasSum (fun u => if u ∈ PP O.M then 0 else θ (cl s) (lab O.A O.M u.1) (lab O.A O.M u.2) * (fun u => c (i2 i j u s)) u ^ 2) ?m.3445 -/ exact f3)
      --> this : (HH (cl s) (ht O.e (φ i j s)) - 2 * ∑' (c_1 : ℕ × ℕ), if c_1 ∈ PP O.M then 0 else θ (cl s) (lab O.A O.M c_1.1) (lab O.A O.M c_1.2) * c (i2 i j c_1 s) ^ 2) ≤ O.T1 (zf (cl s) (ht O.e (φ i j s))) (φ i j s) + O.T1 (zf (cl s) (ht O.e (sw (φ i j s)))) (sw (φ i j s)) + VF T O.M Cr X sv (zf (cl s) (ht O.e (φ i j s))) (fun t => ip (χ t) (φ i j s)) (ht O.e (φ i j s))
      rw [c2] at this ⊢; /-> this : ((HH (cl s) fun u => c (i2 i j u s)) - …) ≤ O.T1 (zf (cl s) fun u => c (i2 i j u s)) (φ i j s) + … + VF T O.M Cr X sv (zf (cl s) fun u => c (i2 i j u s)) (fun t => ip (χ t) (φ i j s)) fun u => c (i2 i j u s)  ⊢ … - (O.T1 (zf (cl s) fun u => c (i2 i j u s)) (φ i j s) + …) ≤ VF T O.M Cr X sv (fun t => zf (cl s) (fun u => c (i2 i j u s)) t) (fun t => ip (χ t) (φ i j s)) fun u => c (i2 i j u s) -/ linarith
    --> h : s ∉ box 3 O.A
    · simp only [e3,h,if_false,z,VF,c2]
      --> ⊢ (((if s ∈ box 3 O.M then … else 0) + …) - 2 * ∑' (b : ℕ × ℕ), if b ∈ PP O.M ∧ s ∈ box 3 O.M then 0 else 0 * c (i2 i j b s) ^ 2) - 0 ≤ (Qf (PP O.M) X fun u => c (i2 i j u s) + ∑ x ∈ rg T, 0 * sv x u) - 2 * ∑ x ∈ rg T, 0 * ip (χ x) (φ i j s) - Qf (rg T) Cr fun t => 0
      have := hd fun u => c (i2 i j u s)
      --> this : ∑ u ∈ PP 5, dd u.1 u.2 * c (i2 i j u s) ^ 2 ≤ Qf (PP O.M) X fun u => c (i2 i j u s)
      simp [Qf,Bq] at this ⊢; /-> this : … ≤ ∑ x ∈ PP O.M, ∑ x_1 ∈ PP O.M, c (i2 i j x s) * X x x_1 * c (i2 i j x_1 s)  ⊢ ((if s ∈ box 3 O.M then ∑ x ∈ PP O.M, ∑ x_1 ∈ PP O.M, c (i2 i j x s) * X x x_1 * c (i2 i j x_1 s) else 0) + …) ≤ ∑ x ∈ PP O.M, ∑ x_1 ∈ PP O.M, c (i2 i j x s) * X x x_1 * c (i2 i j x_1 s) -/ split_ifs <;> linarith
  have H3 : 0 ≤ e0*(1-∑ p∈box 5 O.M, c p^2)+∑ i, (∑ j, (Sw (w2 i j)/2-Sw (w3 i j))-Sw (w1 i)) := by
    refine HasSum.nonneg (fun p => ?_) (((s1.sub (hs_fin _ _)).mul_left e0).add (hasSum_sum fun i _ => (hasSum_sum fun j _ => ((W _).div_const 2).sub (W _)).sub (W _)))
    --> p : Fin 5 → ℕ
    --> ⊢ 0 ≤ e0 * (c p ^ 2 - if p ∈ box 5 O.M then c p ^ 2 else 0) + ∑ i, (∑ i_1, (Wq O.M c (fun p => w2 i i_1 fun i => lab O.A O.M (p i)) p / 2 - Wq O.M c (fun p => w3 i i_1 fun i => lab O.A O.M (p i)) p) - Wq O.M c (fun p => w1 i fun i => lab O.A O.M (p i)) p)
    by_cases h : p∈box 5 O.M; /-> h : p ∈ box 5 O.M -/ simp [Wq,h]
    --> h : p ∉ box 5 O.M
    by_cases z : c p=0; /-> z : c p = 0 -/ simp [Wq,z]
    --> z : ¬c p = 0
    refine (mul_nonneg (hL (fun i => lab O.A O.M (p i)) (fun i => lab_l ..) ?_ fun i j n s e => ?_) (sq_nonneg (c p))).trans_eq ?_
    --> ⊢ ∃ i, lab O.A O.M (p i) = 7
    · obtain ⟨i,h⟩ := not_forall.1 (mt mem_box.2 h); use i; unfold lab; /-> i : Fin 5;  h : ¬p i < O.M  ⊢ (if p i < 5 then p i else if p i < O.A then 5 else if p i < O.M then 6 else 7) = 7 -/ split_ifs <;> omega
    --> i j : Fin 5;  n : i ≠ j;  s : ↑i < 3 ↔ ↑j < 3;  e : lab O.A O.M (p i) = lab O.A O.M (p j)
    --> ⊢ 5 ≤ lab O.A O.M (p i)
    · by_contra! k
      --> k : lab O.A O.M (p i) < 5  ⊢ False
      have e : p i=p j := (le (p i) ((l5 _).1 k)).symm.trans (e.trans (le (p j) ((l5 _).1 (e.symm.trans_lt k))))
      have := an i j n s p; rw [show p∘Equiv.swap i j=p from funext (Equiv.apply_swap_eq_self e)] at this; /-> this : c p = -c p -/ exact z (by linarith)
    · simp only [Wq,h,if_false,sub_zero,add_mul,Finset.sum_mul,sub_mul,div_mul_eq_mul_div,w1,w2,w3]
  have H4 : ∑ i, ∑ j, ∑ s∈box 3 O.A, TT s (sw (φ i j s))=∑ i, ∑ j, ∑ s∈box 3 O.A, TT s (φ i j s) := i2_sw fun g => ∑ s∈box 3 O.A, TT s fun v => ip (en O.e s) fun y => ψ (g v y)
  have H5 : ∀ i j, ∑ s∈box 3 O.M, ∑ q∈rg O.M, Qf (rg O.M) O.K (fun p => c (i2 i j (p,q) s))=∑ y∈box 4 O.M, Qf (rg O.M) O.K (fun p => c (ins i p y)) := fun i j => by rw [sum_box j]; /-> i : Fin 5;  j : Fin 4  ⊢ (∑ s ∈ box 3 O.M, ∑ q ∈ rg O.M, …) = ∑ y ∈ box 3 O.M, ∑ a ∈ rg O.M, Qf (rg O.M) O.K fun p => c (ins i p (ins j a y)) -/ rfl
  have H1 := Finset.sum_le_sum (s:=.univ) fun i _ => H1 i
  --> H1 : ∑ i, (… + …) ≤ ∑ i, ∫ (x : XX 5), q i x
  have H2 := Finset.sum_le_sum (s:=.univ) fun i _ => Finset.sum_le_sum (s:=.univ) fun j _ => H2 i j
  --> H2 : ∑ i, ∑ i_1, ((∑ s ∈ box 3 O.M, if s ∈ box 3 O.A then HH (cl s) fun u => c (i2 i i_1 u s) else Qf (PP O.M) X fun u => c (i2 i i_1 u s)) + Sw (w2 i i_1) - 2 * Sw (w3 i i_1) - ∑ s ∈ box 3 O.A, (TT s (φ i i_1 s) + TT s (sw (φ i i_1 s)))) ≤ ∑ i, ∑ i_1, ∫ (x : XX 5), 1 / ‖x i - x (i.succAbove i_1)‖ * ψ x ^ 2
  rw [En,nm]
  --> ⊢ … ≤ ∑ i, ((∫ (x : XX 5), q i x) + ∑ j, (∫ (x : XX 5), 1 / ‖x i - x (i.succAbove j)‖ * ψ x ^ 2) / 2) - 175 * 1 + 175 + e0
  simp only [Finset.sum_add_distrib,Finset.sum_sub_distrib,← Finset.sum_div,← Finset.mul_sum,H5,Fin.sum_const,nsmul_eq_mul,Nat.cast_ofNat] at H1 H2 H3 ⊢
  --> H1 : (∑ x, ∑ y ∈ box 4 O.M, Qf (rg O.M) O.K fun p => c (ins x p y)) - ∑ x, Sw (w1 x) + ∑ x, ∑ j, ∑ s ∈ box 3 O.A, TT s (φ x j s) ≤ ∑ i, ∫ (x : XX 5), q i x
  --> H2 : (∑ x, ∑ x_1, ∑ s ∈ box 3 O.M, if s ∈ box 3 O.A then HH (cl s) fun u => c (i2 x x_1 u s) else Qf (PP O.M) X fun u => c (i2 x x_1 u s)) + ∑ x, ∑ x_1, Sw (w2 x x_1) - 2 * ∑ i, ∑ i_1, Sw (w3 i i_1) - (∑ x, ∑ x_1, ∑ x_2 ∈ box 3 O.A, TT x_2 (φ x x_1 x_2) + ∑ x, ∑ x_1, ∑ x_2 ∈ box 3 O.A, TT x_2 (sw (φ x x_1 x_2))) ≤ …
  --> H3 : 0 ≤ e0 * (1 - ∑ p ∈ box 5 O.M, c p ^ 2) + ((∑ i, ∑ i_1, Sw (w2 i i_1)) / 2 - ∑ x, ∑ x_1, Sw (w3 x x_1) - ∑ x, Sw (w1 x))
  --> ⊢ e0 * ∑ p ∈ box 5 O.M, c p ^ 2 + ((4 * ∑ i, ∑ y ∈ box 4 O.M, Qf (rg O.M) O.K fun p => c (ins i p y)) / 4 + (∑ i, ∑ i_1, ∑ i_2 ∈ box 3 O.M, if i_2 ∈ box 3 O.A then HH (cl i_2) fun u => c (i2 i i_1 u i_2) else Qf (PP O.M) X fun u => c (i2 i i_1 u i_2)) / 2) ≤ (∑ x, ∫ (x_1 : XX 5), q x x_1) + (∑ i, ∑ i_1, ∫ (x : XX 5), 1 / ‖x i - x (i.succAbove i_1)‖ * ψ x ^ 2) / 2 - 175 * 1 + 175 + e0
  linarith
end PartE
noncomputable section PartF
open MeasureTheory Set Filter Topology Real
def Eqv (g : ℝ → ℝ) (v : ℝ) := ∃ (p : Polynomial ℝ), Tendsto (fun x => g x-x⁻¹*p.eval x⁻¹) (𝓝[>] 0) (𝓝 v)
lemma Eqv.add {f g u v} (a : Eqv f u) (b : Eqv g v) : Eqv (fun x => f x+g x) (u+v) := by
  obtain ⟨p,a⟩ := a; obtain ⟨q,b⟩ := b; /-> p : Polynomial ℝ;  a : Tendsto (fun x => f x - x⁻¹ * Polynomial.eval x⁻¹ p) (𝓝[>] 0) (𝓝 u);  q : Polynomial ℝ;  b : Tendsto (fun x => g x - x⁻¹ * Polynomial.eval x⁻¹ q) (𝓝[>] 0) (𝓝 v) -/ exact ⟨p+q,(a.add b).congr fun x => by simp; /-> x : ℝ  ⊢ f x - x⁻¹ * Polynomial.eval x⁻¹ p + (g x - x⁻¹ * Polynomial.eval x⁻¹ q) = f x + g x - x⁻¹ * (Polynomial.eval x⁻¹ p + Polynomial.eval x⁻¹ q) -/ ring⟩
lemma Eqv.sm {f u} (a : Eqv f u) (c : ℝ) : Eqv (fun x => c*f x) (c*u) := by
  obtain ⟨p,a⟩ := a; /-> p : Polynomial ℝ;  a : Tendsto (fun x => f x - x⁻¹ * Polynomial.eval x⁻¹ p) (𝓝[>] 0) (𝓝 u) -/ exact ⟨c•p,(a.const_mul c).congr fun x => by simp; /-> x : ℝ  ⊢ c * (f x - x⁻¹ * Polynomial.eval x⁻¹ p) = c * f x - x⁻¹ * (c * Polynomial.eval x⁻¹ p) -/ ring⟩
lemma Eqv.eq {f g u} (a : Eqv f u) (e : ∀ x>0, f x=g x) : Eqv g u := by
  obtain ⟨p,a⟩ := a; exact ⟨p,a.congr' (eventually_nhdsWithin_of_forall fun x h => by simp only [e x h])⟩
lemma Eqv.c {f : ℝ → ℝ} (h : Continuous f) : Eqv f (f 0) := ⟨0,by simpa using (h.tendsto 0).mono_left nhdsWithin_le_nhds⟩
lemma eqv_exp (s : ℝ) (m : ℕ) : Eqv (fun x => exp (s*x)/x^m) (s^m/m.factorial) := by
  use ∑ i∈rg m, Polynomial.monomial (m-1-i) (s^i/i.factorial)
  --> ⊢ Tendsto (fun x => (fun x => rexp (s * x) / x ^ m) x - x⁻¹ * Polynomial.eval x⁻¹ (∑ i ∈ rg m, (Polynomial.monomial (m - 1 - i)) (s ^ i / ↑i.factorial))) (𝓝[>] 0) (𝓝 (s ^ m / ↑m.factorial))
  have t : Tendsto (fun x : ℝ => s*x) (𝓝[>] 0) (𝓝 0) := by simpa using ((continuous_const_mul s).tendsto 0).mono_left nhdsWithin_le_nhds
  have o := (Real.exp_sub_sum_range_succ_isLittleO_pow m).comp_tendsto t
  --> o : ((fun x => rexp x - ∑ i ∈ rg (m + 1), x ^ i / ↑i.factorial) ∘ fun x => s * x) =o[𝓝[>] 0] ((fun x => x ^ m) ∘ fun x => s * x)
  simp only [Function.comp_def,mul_pow] at o
  --> o : (fun x => rexp (s * x) - ∑ x_1 ∈ rg (m + 1), s ^ x_1 * x ^ x_1 / ↑x_1.factorial) =o[𝓝[>] 0] fun x => s ^ m * x ^ m
  have := o.of_const_mul_right.tendsto_div_nhds_zero.add_const (s^m/m.factorial); rw [zero_add] at this
  --> this : Tendsto (fun x => (rexp (s * x) - ∑ x_1 ∈ rg (m + 1), s ^ x_1 * x ^ x_1 / ↑x_1.factorial) / x ^ m + s ^ m / ↑m.factorial) (𝓝[>] 0) (𝓝 (s ^ m / ↑m.factorial))
  refine this.congr' (eventually_nhdsWithin_of_forall fun x (h : 0<x) => ?_)
  --> x : ℝ;  h : 0 < x
  --> ⊢ (rexp (s * x) - ∑ x_1 ∈ rg (m + 1), s ^ x_1 * x ^ x_1 / ↑x_1.factorial) / x ^ m + s ^ m / ↑m.factorial = … x
  have e : x⁻¹*(∑ i∈rg m, Polynomial.monomial (m-1-i) (s^i/i.factorial)).eval x⁻¹=(∑ i∈rg m, s^i*x^i/i.factorial)/x^m := by
    rw [Polynomial.eval_finset_sum,Finset.mul_sum,Finset.sum_div]; refine Finset.sum_congr rfl fun i k => ?_
    --> i : ℕ;  k : i ∈ rg m
    --> ⊢ x⁻¹ * Polynomial.eval x⁻¹ ((Polynomial.monomial (m - 1 - i)) (s ^ i / ↑i.factorial)) = s ^ i * x ^ i / ↑i.factorial / x ^ m
    obtain ⟨j,rfl⟩ := Nat.exists_eq_add_of_lt (Finset.mem_range.1 k); simp [pow_add]; field_simp
  simp only [e,Finset.sum_range_succ]; field_simp; /-> ⊢ rexp (s * x) * ↑m.factorial - ((∑ x_1 ∈ rg m, s ^ x_1 * x ^ x_1 / ↑x_1.factorial) * ↑m.factorial + s ^ m * x ^ m) + s ^ m * x ^ m = ↑m.factorial * (rexp (s * x) - ∑ x_1 ∈ rg m, s ^ x_1 * x ^ x_1 / ↑x_1.factorial) -/ ring
lemma exLg : ∃ h : ℝ → ℝ, Continuous h ∧ (∀ x>0, HasDerivAt (fun x => h x-log x) (-(exp (-x)/x)) x) ∧ Tendsto (fun x => h x-log x) atTop (𝓝 0) := by
  have c : Continuous (dslope (fun x : ℝ => exp (-x)) 0) := continuousOn_univ.1 ((continuousOn_dslope univ_mem).2 ⟨by fun_prop,by fun_prop⟩)
  have d := fun x => (c.integral_hasStrictDerivAt 1 x).hasDerivAt.fun_neg
  --> d : ∀ (x : ℝ), HasDerivAt (fun i => -∫ (x : ℝ) in 1..i, dslope (fun x => rexp (-x)) 0 x) (-dslope (fun x => rexp (-x)) 0 x) x
  generalize (fun x : ℝ => -∫ t in 1..x, dslope (fun x : ℝ => exp (-x)) 0 t)=h at d
  --> h : ℝ → ℝ;  d : ∀ (x : ℝ), HasDerivAt h (-dslope (fun x => rexp (-x)) 0 x) x
  have D : ∀ x>0, HasDerivAt (fun x => h x-log x) (-(exp (-x)/x)) x := fun x p => ((d x).sub (hasDerivAt_log p.ne')).congr_deriv (by rw [dslope_of_ne _ p.ne']; simp [slope]; /-> x : ℝ;  p : x > 0  ⊢ -(x⁻¹ * (rexp (-x) - 1)) - x⁻¹ = -(rexp (-x) / x) -/ ring)
  have := tendsto_limUnder_of_hasDerivAt_of_integrableOn_Ioi (a:=1) (fun x p => D x (one_pos.trans p)) (Integrable.mono' (integrableOn_exp_neg_Ioi 1) (Measurable.aestronglyMeasurable (by fun_prop)) (ae_restrict_of_forall_mem measurableSet_Ioi fun x (p : 1<x) => by rw [norm_neg,norm_of_nonneg (by positivity)]; /-> x : ℝ;  p : 1 < x  ⊢ rexp (-x) / x ≤ rexp (-x) -/ exact div_le_self (exp_pos _).le p.le))
  --> this : Tendsto (fun x => h x - log x) atTop (𝓝 (atTop.limUnder fun x => h x - log x))
  generalize limUnder atTop (fun x => h x-log x)=L at this
  --> L : ℝ;  this : Tendsto (fun x => h x - log x) atTop (𝓝 L)
  refine ⟨fun x => h x-L,(continuous_iff_continuousAt.2 fun x => (d x).continuousAt).sub continuous_const,?_⟩
  --> ⊢ (∀ x > 0, HasDerivAt (fun x => (fun x => h x - L) x - log x) (-(rexp (-x) / x)) x) ∧ Tendsto (fun x => (fun x => h x - L) x - log x) atTop (𝓝 0)
  simp only [sub_right_comm _ L]; /-> ⊢ (∀ x > 0, HasDerivAt (fun x => h x - log x - L) (-(rexp (-x) / x)) x) ∧ Tendsto (fun x => h x - log x - L) atTop (𝓝 0) -/ exact ⟨fun x p => (D x p).sub_const L,by simpa using this.sub_const L⟩
def hL := exLg.choose
def HF (f : ℝ → ℝ) (v : ℝ) := ∃ (G : ℝ → ℝ) (c : ℝ), (∀ x>0, HasDerivAt G (-f x) x) ∧ Tendsto G atTop (𝓝 0) ∧ Eqv (fun x => G x-c*(hL x-log x)) v
lemma HF.add {f g u v} (a : HF f u) (b : HF g v) : HF (fun x => f x+g x) (u+v) := by
  obtain ⟨F,c,d,t,e⟩ := a; obtain ⟨G,c',d',t',e'⟩ := b
  --> F : ℝ → ℝ;  c : ℝ;  d : ∀ x > 0, HasDerivAt F (-f x) x;  t : Tendsto F atTop (𝓝 0)
  --> e : Eqv (fun x => F x - c * (hL x - log x)) u;  G : ℝ → ℝ;  c' : ℝ
  --> d' : ∀ x > 0, HasDerivAt G (-g x) x;  t' : Tendsto G atTop (𝓝 0)
  --> e' : Eqv (fun x => G x - c' * (hL x - log x)) v
  exact ⟨fun x => F x+G x,c+c',fun x h => ((d x h).add (d' x h)).congr_deriv (by ring),by simpa using t.add t',(e.add e').eq fun x _ => by ring⟩
lemma HF.sm {f u} (a : HF f u) (r : ℝ) : HF (fun x => r*f x) (r*u) := by
  obtain ⟨F,c,d,t,e⟩ := a
  --> F : ℝ → ℝ;  c : ℝ;  d : ∀ x > 0, HasDerivAt F (-f x) x;  t : Tendsto F atTop (𝓝 0)
  --> e : Eqv (fun x => F x - c * (hL x - log x)) u
  exact ⟨fun x => r*F x,r*c,fun x h => ((d x h).const_mul r).congr_deriv (by ring),by simpa using t.const_mul r,(e.sm r).eq fun x _ => by ring⟩
lemma HF.eq {f g u v} (a : HF f u) (h : ∀ x>0, f x=g x) (k : u=v) : HF g v := by
  obtain ⟨F,c,d,t,e⟩ := a; /-> F : ℝ → ℝ;  c : ℝ;  d : ∀ x > 0, HasDerivAt F (-f x) x;  t : Tendsto F atTop (𝓝 0);  e : Eqv (fun x => F x - c * (hL x - log x)) u -/ exact ⟨F,c,fun x p => h x p ▸ d x p,t,k ▸ e⟩
lemma HF.der {f G v} (d : ∀ x>0, HasDerivAt G (-f x) x) (t : Tendsto G atTop (𝓝 0)) (e : Eqv G v) : HF f v := ⟨G,0,d,t,by simpa using e⟩
lemma HF.sum {ι} (s : Finset ι) {f : ι → ℝ → ℝ} {v : ι → ℝ} (h : ∀ i∈s, HF (f i) (v i)) : HF (fun x => ∑ i∈s, f i x) (∑ i∈s, v i) := by
  classical
  induction s using Finset.induction_on with
  --> h : ∀ i ∈ ∅, HF (f i) (v i)  ⊢ HF (fun x => ∑ i ∈ ∅, f i x) (∑ i ∈ ∅, v i)
  | empty => exact HF.der (G:=fun _ => 0) (by simp [hasDerivAt_const]) tendsto_const_nhds (Eqv.c continuous_const)
  --> a : ι;  n : a ∉ s;  ih : (∀ i ∈ s, HF (f i) (v i)) → HF (fun x => ∑ i ∈ s, f i x) (∑ i ∈ s, v i)
  --> h : ∀ i ∈ insert a s, HF (f i) (v i)  ⊢ HF (fun x => ∑ i ∈ insert a s, f i x) (∑ i ∈ insert a s, v i)
  | insert a s n ih => simp only [Finset.sum_insert n]; /-> ⊢ HF (fun x => f a x + ∑ i ∈ s, f i x) (v a + ∑ i ∈ s, v i) -/ exact (h a (by simp)).add (ih fun i k => h i (by simp [k]))
lemma HF.int {f v} (a : HF f v) (i : IntegrableOn f (Ioi 0)) : ∫ x in Ioi 0, f x=v := by
  obtain ⟨G,c,d,t,p,e⟩ := a
  --> G : ℝ → ℝ;  c : ℝ;  d : ∀ x > 0, HasDerivAt G (-f x) x;  t : Tendsto G atTop (𝓝 0);  p : Polynomial ℝ
  --> e : Tendsto (fun x => (fun x => G x - c * (hL x - log x)) x - x⁻¹ * Polynomial.eval x⁻¹ p) (𝓝[>] 0) (𝓝 v)
  have g : Tendsto G (𝓝[>] 0) (𝓝 (∫ x in Ioi 0, f x)) := by
    refine ((aecover_Ioi_of_Ioi (μ:=volume) (a:=id) (tendsto_id.mono_left nhdsWithin_le_nhds)).integral_tendsto_of_countably_generated i).congr' (eventually_nhdsWithin_of_forall fun x (h : 0<x) => ?_)
    --> x : ℝ;  h : 0 < x  ⊢ ∫ (x : ℝ) in Ioi (id x), f x ∂volume.restrict (Ioi 0) = G x
    have := integral_Ioi_of_hasDerivAt_of_tendsto' (a:=x) (fun y k => d y (h.trans_le k)) (i.mono_set (Ioi_subset_Ioi h.le)).neg t
    --> this : ∫ (x : ℝ) in Ioi x, -f x = 0 - G x
    simpa [integral_neg,h.le] using this
  have x0 : Tendsto (fun x : ℝ => x) (𝓝[>] 0) (𝓝 0) := tendsto_id.mono_left nhdsWithin_le_nhds
  have k := (g.sub e).sub ((((show Continuous hL from exLg.choose_spec.1).tendsto 0).comp x0).const_mul c)
  --> k : Tendsto (fun x => G x - ((fun x => G x - c * (hL x - log x)) x - x⁻¹ * Polynomial.eval x⁻¹ p) - c * (hL ∘ fun x => x) x) (𝓝[>] 0) (𝓝 ((∫ (x : ℝ) in Ioi 0, f x) - v - c * hL 0))
  have p0 : p=0 := by
    have := ((x0.mul k).add (((continuous_mul_log.tendsto 0).comp x0).const_mul c)).comp tendsto_inv_atTop_nhdsGT_zero
    --> this : Tendsto ((fun x => x * (G x - ((fun x => G x - c * (hL x - log x)) x - x⁻¹ * Polynomial.eval x⁻¹ p) - c * (hL ∘ fun x => x) x) + c * ((fun x => x * log x) ∘ fun x => x) x) ∘ fun r => r⁻¹) atTop (𝓝 (0 * ((∫ (x : ℝ) in Ioi 0, f x) - v - c * hL 0) + c * (0 * log 0)))
    have : Tendsto p.eval atTop (𝓝 0) := by
      simp only [zero_mul,mul_zero,add_zero] at this
      --> this : Tendsto ((fun x => x * (G x - (G x - c * (hL x - log x) - x⁻¹ * Polynomial.eval x⁻¹ p) - c * (hL ∘ fun x => x) x) + …) ∘ fun r => r⁻¹) atTop (𝓝 0)
      refine this.congr' ((eventually_gt_atTop 0).mono fun x h => ?_); simp; field_simp; /-> x : ℝ;  h : 0 < x  ⊢ G (1 / x) - (G (1 / x) - c * (hL (1 / x) + log x) - x * Polynomial.eval x p) - c * hL (1 / x) + -(c * log x) = x * Polynomial.eval x p -/ ring
    simpa using ((Polynomial.tendsto_nhds_iff p).1 this).1
  subst p0
  --> e : Tendsto (fun x => (fun x => G x - c * (hL x - log x)) x - x⁻¹ * Polynomial.eval x⁻¹ 0) (𝓝[>] 0) (𝓝 v)
  --> k : Tendsto (fun x => G x - (… - x⁻¹ * Polynomial.eval x⁻¹ 0) - c * (hL ∘ fun x => x) x) (𝓝[>] 0) …
  by_cases z : c=0
  --> z : c = 0
  · exact tendsto_nhds_unique g (by simpa [z] using e)
  --> z : ¬c = 0
  exact (not_tendsto_nhds_of_tendsto_atBot tendsto_log_nhdsGT_zero _ ((k.div_const (-c)).congr fun x => by simp; field_simp; ring)).elim
lemma dexp (s x : ℝ) : HasDerivAt (fun x => exp (-s*x)) (exp (-s*x)*-s) x := by simpa using ((hasDerivAt_id' x).const_mul (-s)).exp
lemma hf_pos {s : ℝ} (p : 0<s) (n : ℕ) : HF (fun x => x^n*exp (-s*x)) (n.factorial/s^(n+1)) := by
  have k := fun n : ℕ => HF.der (f:=fun x => s*(x^n*exp (-s*x))-n*(x^(n-1)*exp (-s*x))) (fun x _ => ((hasDerivAt_pow n x).fun_mul (dexp s x)).congr_deriv (by ring)) (by simpa using tendsto_rpow_mul_exp_neg_mul_atTop_nhds_zero n s p) (Eqv.c (by fun_prop))
  --> k : ∀ (n : ℕ), HF (fun x => s * (x ^ n * rexp (-s * x)) - ↑n * (x ^ (n - 1) * rexp (-s * x))) (0 ^ n * rexp (-s * 0))
  induction n with
  --> ⊢ HF (fun x => x ^ 0 * rexp (-s * x)) (↑(Nat.factorial 0) / s ^ (0 + 1))
  | zero => exact ((k 0).sm (1/s)).eq (fun x _ => by simp [p.ne']) (by simp)
  --> h : HF (fun x => x ^ n * rexp (-s * x)) (↑n.factorial / s ^ (n + 1))
  --> ⊢ HF (fun x => x ^ (n + 1) * rexp (-s * x)) (↑(n + 1).factorial / s ^ (n + 1 + 1))
  | succ n h => exact (((k (n+1)).add (h.sm (n+1))).sm (1/s)).eq (fun x _ => by simp [p.ne']) (by simp [Nat.factorial_succ]; /-> ⊢ s⁻¹ * ((↑n + 1) * (↑n.factorial / s ^ (n + 1))) = (↑n + 1) * ↑n.factorial / s ^ (n + 1 + 1) -/ ring)
lemma hf_0 {s : ℝ} (p : 0<s) : HF (fun x => exp (-s*x)/x) (-log s) := by
  obtain ⟨c,d,t⟩ := exLg.choose_spec; rw [← hL] at c d t
  --> c : Continuous hL;  d : ∀ x > 0, HasDerivAt (fun x => hL x - log x) (-(rexp (-x) / x)) x
  --> t : Tendsto (fun x => hL x - log x) atTop (𝓝 0)
  refine ⟨fun x => hL (s*x)-log (s*x),1,fun x h => ((d (s*x) (by positivity)).comp x ((hasDerivAt_id' x).const_mul s)).congr_deriv (by field_simp),t.comp (tendsto_id.const_mul_atTop p),?_⟩
  --> ⊢ Eqv (fun x => (fun x => hL (s * x) - log (s * x)) x - 1 * (hL x - log x)) (-log s)
  have := Eqv.c (f:=fun x => hL (s*x)-hL x-log s) (by fun_prop); simp at this
  --> this : Eqv (fun x => hL (s * x) - hL x - log s) (-log s)
  exact this.eq fun x h => by simp only [log_mul p.ne' h.ne']; /-> x : ℝ;  h : x > 0  ⊢ hL (s * x) - hL x - log s = hL (s * x) - (log s + log x) - 1 * (hL x - log x) -/ ring
lemma hf_s {s v : ℝ} (p : 0<s) (m : ℕ) (h : HF (fun x => exp (-s*x)/x^(m+1)) v) : HF (fun x => exp (-s*x)/x^(m+1+1)) (((-s)^(m+1)/(m+1).factorial-s*v)/(m+1)) := by
  have k := HF.der (f:=fun x => s*(exp (-s*x)/x^(m+1))+(m+1)*(exp (-s*x)/x^(m+2))) (fun x h => ((dexp s x).fun_div (hasDerivAt_pow (m+1) x) (by positivity)).congr_deriv (by simp; field_simp; ring)) (Tendsto.div_atTop (a:=0) (by simpa using tendsto_rpow_mul_exp_neg_mul_atTop_nhds_zero 0 s p) (tendsto_pow_atTop (by simp))) (eqv_exp (-s) (m+1))
  --> k : HF (fun x => s * (rexp (-s * x) / x ^ (m + 1)) + (↑m + 1) * (rexp (-s * x) / x ^ (m + 2))) ((-s) ^ (m + 1) / ↑(m + 1).factorial)
  exact ((k.add (h.sm (-s))).sm (1/(m+1))).eq (fun x _ => by field_simp; ring) (by ring)
def HI (f : ℝ → ℝ) (v : ℝ) := IntegrableOn f (Ioi 0) ∧ ∫ x in Ioi 0, f x=v
lemma HI.add {f g u v} (a : HI f u) (b : HI g v) : HI (fun x => f x+g x) (u+v) := ⟨a.1.add b.1,by rw [integral_add a.1 b.1,a.2,b.2]⟩
lemma HI.sm {f u} (a : HI f u) (r : ℝ) : HI (fun x => r*f x) (r*u) := ⟨a.1.const_mul r,by rw [integral_const_mul,a.2]⟩
lemma HI.eq {f g u v} (a : HI f u) (y : ℝ) (h : ∀ x>0, x≠y → f x=g x) (k : u=v) : HI g v := by
  have : f=ᵐ[volume.restrict (Ioi 0)] g := (ae_restrict_iff' measurableSet_Ioi).2 ((Measure.ae_ne _ y).mono fun x n p => h x p n)
  exact ⟨Integrable.congr a.1 this,by rw [← integral_congr_ae this,a.2,k]⟩
lemma HI.sum {ι} (s : Finset ι) {f : ι → ℝ → ℝ} {v : ι → ℝ} (h : ∀ i∈s, HI (f i) (v i)) : HI (fun x => ∑ i∈s, f i x) (∑ i∈s, v i) := …  -- left out, as it's much like another proof
lemma hi_g {s : ℝ} (p : 0<s) (n : ℕ) : HI (fun x => x^n*exp (-s*x)) (n.factorial/s^(n+1)) := ⟨gamI n p,(hf_pos p n).int (gamI n p)⟩
lemma HI.sh {f v} (a : HI f v) {x : ℝ} (p : 0<x) : HI (fun r => if x<r then f (r-x) else 0) v := by
  have e : (fun r => if x<r then f (r-x) else 0)=fun r => (Ioi 0).indicator f (r-x) := by ext; /-> ⊢ (if x < x✝ then f (x✝ - x) else 0) = (Ioi 0).indicator f (x✝ - x) -/ simp [indicator]
  refine ⟨e ▸ ((a.1.integrable_indicator measurableSet_Ioi).comp_sub_right x).integrableOn,?_⟩
  --> ⊢ ∫ (x_1 : ℝ) in Ioi 0, (fun r => if x < r then f (r - x) else 0) x_1 = v
  rw [setIntegral_eq_integral_of_forall_compl_eq_zero (fun r (h : r∉Ioi 0) => if_neg fun k => h (p.trans k)),e,integral_sub_right_eq_self,integral_indicator measurableSet_Ioi,a.2]
def ro (x r c : ℝ) := √(x^2+r^2-2*x*r*min c 1)
lemma ro_p {x r : ℝ} (a : 0<x) (b : 0<r) (n : r≠x) (c) : 0<ro x r c := sqrt_pos.2 (by nlinarith [sq_pos_of_ne_zero (sub_ne_zero.2 n),mul_pos a b,min_le_right c 1])
lemma ro_c {x r : ℝ} (a : 0<x) (b : 0<r) (n : r≠x) (k : ℕ) : Continuous fun c => ro x r c^k/ro x r c := .div (by unfold ro; fun_prop) (by unfold ro; fun_prop) fun c => (ro_p a b n c).ne'
def mu (i k : ℕ) (x r : ℝ) := (x*r)^(i+1)*II fun c => c^i*(ro x r c^k/ro x r c)
lemma mu_0 {x r : ℝ} (a : 0<x) (b : 0<r) (n : r≠x) (k : ℕ) : mu 0 k x r=((x+r)^(k+1)-|x-r|^(k+1))/(k+1) := by
  simp only [mu,II,pow_zero,one_mul,zero_add,pow_one]
  --> ⊢ x * r * ∫ (c : ℝ) in -1..1, ro x r c ^ k / ro x r c = ((x + r) ^ (k + 1) - |x - r| ^ (k + 1)) / (↑k + 1)
  rw [intervalIntegral.integral_eq_sub_of_hasDerivAt (f:=fun c => √(x^2+r^2-2*x*r*c)^(k+1)/(-(x*r*(k+1)))) (fun c h => ?_) ((ro_c a b n k).intervalIntegrable _ _)]
  --> ⊢ x * r * (√(x ^ 2 + r ^ 2 - 2 * x * r * 1) ^ (k + 1) / -(x * r * (↑k + 1)) - √(x ^ 2 + r ^ 2 - 2 * x * r * -1) ^ (k + 1) / -(x * r * (↑k + 1))) = …
  · rw [show x^2+r^2-2*x*r*1=(x-r)^2 by ring,show x^2+r^2-2*x*r* -1=(x+r)^2 by ring,sqrt_sq_eq_abs,sqrt_sq (by positivity)]; field_simp; /-> ⊢ -|x - r| ^ (k + 1) - -(x + r) ^ (k + 1) = (x + r) ^ (k + 1) - |x - r| ^ (k + 1) -/ ring
  --> c : ℝ;  h : c ∈ uIcc (-1) 1
  --> ⊢ HasDerivAt (fun c => √(x ^ 2 + r ^ 2 - 2 * x * r * c) ^ (k + 1) / -(x * r * (↑k + 1))) (ro x r c ^ k / ro x r c) c
  rw [uIcc_of_le (by norm_num)] at h
  --> h : c ∈ Icc (-1) 1
  have p := ro_p a b n c; rw [ro,min_eq_left h.2] at p ⊢
  --> p : 0 < √(x ^ 2 + r ^ 2 - 2 * x * r * c)
  --> ⊢ HasDerivAt … (√(x ^ 2 + r ^ 2 - 2 * x * r * c) ^ k / √(x ^ 2 + r ^ 2 - 2 * x * r * c)) c
  refine ((((((hasDerivAt_id' c).const_mul (2*x*r)).const_sub (x^2+r^2)).sqrt (sqrt_pos.1 p).ne').fun_pow (k+1)).div_const _).congr_deriv ?_
  --> ⊢ ↑(k + 1) * √(x ^ 2 + r ^ 2 - 2 * x * r * c) ^ (k + 1 - 1) * (-(2 * x * r * 1) / (2 * √(x ^ 2 + r ^ 2 - 2 * x * r * c))) / -(x * r * (↑k + 1)) = … / √(x ^ 2 + r ^ 2 - 2 * x * r * c)
  generalize √(x^2+r^2-2*x*r*c)=w at p; push_cast; /-> w : ℝ;  p : 0 < w  ⊢ (↑k + 1) * w ^ k * (-(2 * x * r * 1) / (2 * w)) / -(x * r * (↑k + 1)) = w ^ k / w -/ field_simp
lemma mu_s {x r : ℝ} (a : 0<x) (b : 0<r) (n : r≠x) (i k : ℕ) : mu (i+1) k x r=((x^2+r^2)*mu i k x r-mu i (k+2) x r)/2 := by
  have I := fun k => (((continuous_pow i).fun_mul (ro_c a b n k)).intervalIntegrable (μ:=volume) (-1) 1).const_mul ((x*r)^(i+1))
  --> I : ∀ (k : ℕ), IntervalIntegrable (fun x_1 => (x * r) ^ (i + 1) * (x_1 ^ i * (ro x r x_1 ^ k / ro x r x_1))) volume (-1) 1
  simp only [mu,II,← intervalIntegral.integral_const_mul]
  --> ⊢ ∫ (x_1 : ℝ) in -1..1, (x * r) ^ (i + 1 + 1) * (x_1 ^ (i + 1) * (ro x r x_1 ^ k / ro x r x_1)) = ((∫ (x_1 : ℝ) in -1..1, (x ^ 2 + r ^ 2) * ((x * r) ^ (i + 1) * (x_1 ^ i * (ro x r x_1 ^ k / ro x r x_1)))) - ∫ (x_1 : ℝ) in -1..1, (x * r) ^ (i + 1) * (x_1 ^ i * (ro x r x_1 ^ (k + 2) / ro x r x_1))) / 2
  rw [← intervalIntegral.integral_sub ((I k).const_mul _) (I _),← intervalIntegral.integral_div]
  --> ⊢ … = ∫ (x_1 : ℝ) in -1..1, (… - …) / 2
  refine intervalIntegral.integral_congr fun c h => ?_
  --> c : ℝ;  h : c ∈ uIcc (-1) 1
  --> ⊢ (x * r) ^ (i + 1 + 1) * (c ^ (i + 1) * (ro x r c ^ k / ro x r c)) = ((x ^ 2 + r ^ 2) * ((x * r) ^ (i + 1) * (c ^ i * (ro x r c ^ k / ro x r c))) - (x * r) ^ (i + 1) * (c ^ i * (ro x r c ^ (k + 2) / ro x r c))) / 2
  rw [uIcc_of_le (by norm_num)] at h
  --> h : c ∈ Icc (-1) 1
  have : ro x r c^2=x^2+r^2-2*x*r*c := by rw [ro,sq_sqrt (sqrt_pos.1 (ro_p a b n c)).le,min_eq_left h.2]
  simp only [pow_add _ k,this]; /-> ⊢ … = (… - (x * r) ^ (i + 1) * (c ^ i * (ro x r c ^ k * (x ^ 2 + r ^ 2 - 2 * x * r * c) / ro x r c))) / 2 -/ ring
lemma ro_n {x r : ℝ} {n m : Space} (a : ‖n‖=1) (b : ‖m‖=1) : ‖x•n-r•m‖=ro x r (dot n m) := by
  rw [ro,min_eq_left (dot_mem a b).2,← sqrt_sq (norm_nonneg _),nsq]; congr 1
  --> ⊢ (x • n - r • m).ofLp 0 ^ 2 + (x • n - r • m).ofLp 1 ^ 2 + (x • n - r • m).ofLp 2 ^ 2 = x ^ 2 + r ^ 2 - 2 * x * r * dot n m
  have p := nsq n; have q := nsq m; rw [a] at p; rw [b] at q; simp [dot]; /-> p : 1 ^ 2 = n.ofLp 0 ^ 2 + n.ofLp 1 ^ 2 + n.ofLp 2 ^ 2;  q : 1 ^ 2 = m.ofLp 0 ^ 2 + m.ofLp 1 ^ 2 + m.ofLp 2 ^ 2  ⊢ (x * n.ofLp 0 - r * m.ofLp 0) ^ 2 + (x * n.ofLp 1 - r * m.ofLp 1) ^ 2 + (x * n.ofLp 2 - r * m.ofLp 2) ^ 2 = x ^ 2 + r ^ 2 - 2 * x * r * (n.ofLp 0 * m.ofLp 0 + n.ofLp 1 * m.ofLp 1 + n.ofLp 2 * m.ofLp 2) -/ linear_combination -x^2*p-r^2*q
def zp (r : ℝ) : ℕ → ℝ | 0 => 1/r | n+1 => r^n
lemma zp_e {r : ℝ} (h : r≠0) (n) : zp r n=r^n/r := by cases n <;> simp [zp,pow_succ,h]
@[fun_prop] lemma zp_m (n) : Measurable (zp · n) := by cases n <;> simp only [zp] <;> fun_prop
lemma ae2 : ∀ᵐ v : X2, v.1≠0 ∧ v.2≠0 ∧ v.2≠v.1 := by
  refine (Measure.ae_prod_iff_ae_ae (by measurability)).2 ?_
  --> ⊢ ∀ᵐ (x : Space) (y : Space), (x, y).1 ≠ 0 ∧ (x, y).2 ≠ 0 ∧ (x, y).2 ≠ (x, y).1
  filter_upwards [ane 0] with x a; filter_upwards [ane 0,ane x] with y b c; /-> x : Space;  a : x ≠ 0;  y : Space;  b : y ≠ 0;  c : y ≠ x  ⊢ x ≠ 0 ∧ y ≠ 0 ∧ y ≠ x -/ exact ⟨a,b,c⟩
def Su {α} (N : α → ℝ) (f : α → ℝ) := ∀ s>0, ∃ C≥0, ∀ x, |f x| ≤ C*exp (s*N x)
lemma Su.mul {α} {N f g : α → ℝ} (a : Su N f) (b : Su N g) : Su N fun x => f x*g x := fun s p => by
  --> ⊢ ∃ C ≥ 0, ∀ (x : α), |(fun x => f x * g x) x| ≤ C * rexp (s * N x)
  obtain ⟨C,c,a⟩ := a _ (half_pos p); obtain ⟨D,d,b⟩ := b _ (half_pos p)
  --> C : ℝ;  c : C ≥ 0;  a : ∀ (x : α), |f x| ≤ C * rexp (s / 2 * N x);  D : ℝ;  d : D ≥ 0
  --> b : ∀ (x : α), |g x| ≤ D * rexp (s / 2 * N x)
  refine ⟨C*D,by positivity,fun x => ?_⟩
  --> x : α  ⊢ |(fun x => f x * g x) x| ≤ C * D * rexp (s * N x)
  rw [abs_mul]; grw [a x,b x]; /-> ⊢ C * rexp (s / 2 * N x) * (D * rexp (s / 2 * N x)) ≤ C * D * rexp (s * N x) -/ rw [mul_mul_mul_comm,← exp_add,← add_mul,add_halves]
lemma Su.pow {α} {N f : α → ℝ} (n : ℕ) (a : ∀ x, 0≤f x) (b : ∀ x, f x≤N x) : Su N fun x => f x^n := fun s p =>
  ⟨n.factorial/s^n,by positivity,fun x => by rw [abs_of_nonneg (pow_nonneg (a x) n)]; /-> ⊢ f x ^ n ≤ ↑n.factorial / s ^ n * rexp (s * N x) -/ grw [powb n p (a x),b x]⟩
lemma Su.pl {α d Y} {N : α → ℝ} (h : Pl d Y) {f : α → Space} (b : ∀ x, ‖f x‖≤N x) : Su N fun x => Y (f x) := fun s p => by
  --> ⊢ ∃ C ≥ 0, ∀ (x : α), |(fun x => Y (f x)) x| ≤ C * rexp (s * N x)
  obtain ⟨C,c,a⟩ := h.bd p; /-> C : ℝ;  c : C ≥ 0;  a : ∀ (x : Space), |Y x| ≤ C * rexp (s * ‖x‖) -/ exact ⟨C,c,fun x => by grw [a,b x]⟩
lemma Su.int {α} [MeasureSpace α] {N f w : α → ℝ} (a : Su N f) {κ : ℝ} (hk : 2≤κ) (n0 : ∀ x, 0≤N x) (mf : Measurable f) (mn : Measurable N) (i : Integrable fun x => w x*exp (-1*N x)) : Integrable fun x => f x*w x*exp (-κ*N x) := by
  obtain ⟨C,c,a⟩ := a (κ-1) (by linarith)
  --> C : ℝ;  c : C ≥ 0;  a : ∀ (x : α), |f x| ≤ C * rexp ((κ - 1) * N x)
  refine (i.bdd_mul (f:=fun x => f x/exp ((κ-1)*N x)) (c:=C) (Measurable.aestronglyMeasurable (by fun_prop)) (.of_forall fun x => by simpa [div_le_iff₀ (exp_pos _)] using a x)).congr (.of_forall fun x => ?_)
  --> x : α
  --> ⊢ (fun x => f x / rexp ((κ - 1) * N x) * (w x * rexp (-1 * N x))) x = (fun x => f x * w x * rexp (-κ * N x)) x
  simp only [show -κ*N x= -1*N x-(κ-1)*N x by ring,exp_sub]; /-> ⊢ f x / rexp ((κ - 1) * N x) * (w x * rexp (-1 * N x)) = f x * w x * (rexp (-1 * N x) / rexp ((κ - 1) * N x)) -/ ring
def atm (κ : ℝ) (Y W : Space → ℝ) (a b k : ℕ) (v : X2) := Y v.1*zp ‖v.1‖ a*exp (-κ*‖v.1‖)*(W v.2*zp ‖v.2‖ b*exp (-κ*‖v.2‖))*zp ‖v.1-v.2‖ k
def rw' (w : ℕ) (f : X2 → ℝ) (v : X2) := ‖v.1-v.2‖^w*f v
lemma atm_l {κ d e Y W} (hk : 2≤κ) (p : Pl d Y) (q : Pl e W) (a b k w : ℕ) : L2 (rw' w (atm κ Y W a (b+1) k)) := by
  have := p.c.measurable; have := q.c.measurable
  --> this✝ : Measurable Y;  this : Measurable W
  have s : Su (fun v : X2 => ‖v.1‖+‖v.2‖) fun v => Y v.1*W v.2*‖v.1‖^a*‖v.2‖^b*‖v.1-v.2‖^(k+w) :=
    ((((Su.pl p (by simp)).mul (Su.pl q (by simp))).mul (Su.pow a (by simp) (by simp))).mul (Su.pow b (by simp) (by simp))).mul (Su.pow _ (by simp) fun _ => norm_sub_le _ _)
  refine (memLp_two_iff_integrable_sq (Measurable.aestronglyMeasurable (by unfold rw' atm; fun_prop))).2 (((s.mul s).int (κ:=2*κ) (w:=fun v => 1/‖v.1‖^2*(1/‖v.1-v.2‖^2)) (by linarith) (fun _ => by positivity) (by fun_prop) (by fun_prop) (by convert pairI 2 2 le_rfl le_rfl using 4; ring)).congr ?_)
  --> ⊢ (fun x => Y x.1 * W x.2 * ‖x.1‖ ^ a * ‖x.2‖ ^ b * ‖x.1 - x.2‖ ^ (k + w) * (Y x.1 * W x.2 * ‖x.1‖ ^ a * ‖x.2‖ ^ b * ‖x.1 - x.2‖ ^ (k + w)) * (1 / ‖x.1‖ ^ 2 * (1 / ‖x.1 - x.2‖ ^ 2)) * rexp (-(2 * κ) * (‖x.1‖ + ‖x.2‖))) =ᵐ[volume] fun x => rw' w (atm κ Y W a (b + 1) k) x ^ 2
  filter_upwards [ae2] with v ⟨x,y,z⟩
  --> v : X2;  x : v.1 ≠ 0;  y : v.2 ≠ 0;  z : v.2 ≠ v.1
  --> ⊢ Y v.1 * W v.2 * ‖v.1‖ ^ a * ‖v.2‖ ^ b * ‖v.1 - v.2‖ ^ (k + w) * (Y v.1 * W v.2 * ‖v.1‖ ^ a * ‖v.2‖ ^ b * ‖v.1 - v.2‖ ^ (k + w)) * (1 / ‖v.1‖ ^ 2 * (1 / ‖v.1 - v.2‖ ^ 2)) * rexp (-(2 * κ) * (‖v.1‖ + ‖v.2‖)) = rw' w (atm κ Y W a (b + 1) k) v ^ 2
  rw [rw',atm,zp_e (norm_ne_zero_iff.2 x),zp_e (norm_ne_zero_iff.2 (sub_ne_zero.2 z.symm)),zp,show -(2*κ)*(‖v.1‖+‖v.2‖)= -κ*‖v.1‖+ -κ*‖v.1‖+ -κ*‖v.2‖+ -κ*‖v.2‖ by ring]
  --> ⊢ … * rexp (-κ * ‖v.1‖ + -κ * ‖v.1‖ + -κ * ‖v.2‖ + -κ * ‖v.2‖) = (‖v.1 - v.2‖ ^ w * (Y v.1 * (‖v.1‖ ^ a / ‖v.1‖) * rexp (-κ * ‖v.1‖) * (W v.2 * ‖v.2‖ ^ b * rexp (-κ * ‖v.2‖)) * (‖v.1 - v.2‖ ^ k / ‖v.1 - v.2‖))) ^ 2
  simp only [exp_add]; /-> ⊢ … * (rexp (-κ * ‖v.1‖) * rexp (-κ * ‖v.1‖) * rexp (-κ * ‖v.2‖) * rexp (-κ * ‖v.2‖)) = … -/ ring
def kk (κ : ℝ) (b k : ℕ) (x y : Space) := ‖y‖^b/‖y‖*(‖x-y‖^k/‖x-y‖)*exp (-(2*κ)*‖y‖)
lemma kk_i {κ d q} (hk : 2≤κ) (p : Pl d q) (b k x) : Integrable fun y => q y*kk κ b k x y := by
  have := p.c.measurable
  --> this : Measurable q
  have s : Su (fun y : Space => ‖x‖+‖y‖) fun y => q y*‖y‖^b*‖x-y‖^k := ((Su.pl p (by simp)).mul (Su.pow b (by simp) (by simp))).mul (Su.pow _ (by simp) fun _ => norm_sub_le _ _)
  refine ((s.int (κ:=2*κ) (w:=fun y => 1/‖y‖*(1/‖x-y‖)) (by linarith) (fun _ => by positivity) (by fun_prop) (by fun_prop) ?_).mul_const (exp (2*κ*‖x‖))).congr (.of_forall fun y => ?_)
  --> ⊢ Integrable (fun x_1 => 1 / ‖x_1‖ * (1 / ‖x - x_1‖) * rexp (-1 * (‖x‖ + ‖x_1‖))) volume
  · refine ((invI 2 le_rfl one_pos 0).fun_add (invI 2 le_rfl one_pos x)).mono' (Measurable.aestronglyMeasurable (by fun_prop)) (.of_forall fun y => ?_)
    --> y : Space
    --> ⊢ ‖1 / ‖y‖ * (1 / ‖x - y‖) * rexp (-1 * (‖x‖ + ‖y‖))‖ ≤ 1 / ‖y - 0‖ ^ 2 * rexp (-1 * ‖y‖) + 1 / ‖y - x‖ ^ 2 * rexp (-1 * ‖y‖)
    rw [norm_of_nonneg (by positivity),← add_mul,sub_zero,norm_sub_rev y,← one_div_pow,← one_div_pow]
    --> ⊢ 1 / ‖y‖ * (1 / ‖x - y‖) * rexp (-1 * (‖x‖ + ‖y‖)) ≤ ((1 / ‖y‖) ^ 2 + (1 / ‖x - y‖) ^ 2) * rexp (-1 * ‖y‖)
    exact mul_le_mul (by nlinarith [sq_nonneg (1/‖y‖-1/‖x-y‖)]) (by simp) (by positivity) (by positivity)
  --> y : Space
  --> ⊢ (fun x_1 => q x_1 * ‖x_1‖ ^ b * ‖x - x_1‖ ^ k * (1 / ‖x_1‖ * (1 / ‖x - x_1‖)) * rexp (-(2 * κ) * (‖x‖ + ‖x_1‖)) * rexp (2 * κ * ‖x‖)) y = (fun y => q y * kk κ b k x y) y
  · simp only [kk,show -(2*κ)*‖y‖= -(2*κ)*(‖x‖+‖y‖)+2*κ*‖x‖ by ring,exp_add]; /-> ⊢ q y * ‖y‖ ^ b * ‖x - y‖ ^ k * (1 / ‖y‖ * (1 / ‖x - y‖)) * rexp (-(2 * κ) * (‖x‖ + ‖y‖)) * rexp (2 * κ * ‖x‖) = q y * (‖y‖ ^ b / ‖y‖ * (‖x - y‖ ^ k / ‖x - y‖) * (rexp (-(2 * κ) * (‖x‖ + ‖y‖)) * rexp (2 * κ * ‖x‖))) -/ ring
end PartF
noncomputable section PartU
open MeasureTheory Real Filter Topology Matrix
abbrev Mat := Matrix (Fin 5) (Fin 5) ℝ
abbrev Vec := Fin 5 → ℝ
def Pd (B : Mat) := Bᵀ=B ∧ ∀ y, y⬝ᵥy/100 ≤ y⬝ᵥ(B*ᵥy)
lemma dnn (y : Vec) : 0≤y⬝ᵥy := Finset.sum_nonneg fun _ _ => mul_self_nonneg _
lemma dpos {y : Vec} (n : y≠0) : 0<y⬝ᵥy := (dnn y).lt_of_ne' (mt dotProduct_self_eq_zero.1 n)
lemma Pd.pos {B} (h : Pd B) {y : Vec} (n : y≠0) : 0<y⬝ᵥ(B*ᵥy) := by linarith [dpos n,h.2 y]
lemma Pd.add {A B} (a : Pd A) (b : Pd B) : Pd (A+B) := ⟨by simp [a.1,b.1],fun y => by rw [add_mulVec,dotProduct_add]; /-> ⊢ y ⬝ᵥ y / 100 ≤ y ⬝ᵥ A *ᵥ y + y ⬝ᵥ B *ᵥ y -/ linarith [a.2 y,b.2 y,dnn y]⟩
lemma dtr (B : Mat) (u v : Vec) : u⬝ᵥ(B*ᵥv)=(Bᵀ*ᵥu)⬝ᵥv := by rw [dotProduct_mulVec,mulVec_transpose]
def cl3 (k : Fin 3) (x : XX 5) : Vec := fun i => x i k
def ga (B : Mat) (x : XX 5) := exp (-∑ k, cl3 k x⬝ᵥ(B*ᵥcl3 k x))
def ll (v : Vec) (k) (x) := v⬝ᵥcl3 k x
@[fun_prop] lemma ll_s (v k) : Smo (ll v k) := by unfold ll dotProduct cl3; /-> ⊢ ContDiff ℝ ↑⊤ fun x => ∑ i, v i * (x i).ofLp k -/ fun_prop
@[fun_prop] lemma ga_s (B) : Smo (ga B) := by unfold ga; simp only [mulVec,dotProduct,cl3]; /-> ⊢ ContDiff ℝ ↑⊤ fun x => rexp (-∑ k, ∑ i, (x i).ofLp k * ∑ i_1, B i i_1 * (x i_1).ofLp k) -/ fun_prop
def Po (f : XX 5 → ℝ) := Continuous f ∧ ∃ C≥0, ∃ n : ℕ, ∀ x, |f x| ≤ C*exp (n*∑ i, ‖x i‖)
lemma Po.const (c : ℝ) : Po fun _ => c := ⟨by fun_prop,|c|,by simp,0,by simp⟩
lemma Po.add {f g} (a : Po f) (b : Po g) : Po fun x => f x+g x := by
  obtain ⟨c,C,_,n,a⟩ := a; obtain ⟨d,D,_,m,b⟩ := b
  --> c : Continuous f;  C : ℝ;  left✝¹ : C ≥ 0;  n : ℕ
  --> a : ∀ (x : XX 5), |f x| ≤ C * rexp (↑n * ∑ i, ‖x i‖);  d : Continuous g;  D : ℝ;  left✝ : D ≥ 0
  --> m : ℕ;  b : ∀ (x : XX 5), |g x| ≤ D * rexp (↑m * ∑ i, ‖x i‖)
  exact ⟨c.add d,C+D,by positivity,n+m,fun x => by grw [abs_add_le,a,b]; rw [add_mul]; /-> x : XX 5  ⊢ C * rexp (↑n * ∑ i, ‖x i‖) + D * rexp (↑m * ∑ i, ‖x i‖) ≤ C * rexp (↑(n + m) * ∑ i, ‖x i‖) + D * rexp (↑(n + m) * ∑ i, ‖x i‖) -/ gcongr <;> omega⟩
lemma Po.mul {f g} (a : Po f) (b : Po g) : Po fun x => f x*g x := by
  obtain ⟨c,C,_,n,a⟩ := a; obtain ⟨d,D,_,m,b⟩ := b
  --> c : Continuous f;  C : ℝ;  left✝¹ : C ≥ 0;  n : ℕ
  --> a : ∀ (x : XX 5), |f x| ≤ C * rexp (↑n * ∑ i, ‖x i‖);  d : Continuous g;  D : ℝ;  left✝ : D ≥ 0
  --> m : ℕ;  b : ∀ (x : XX 5), |g x| ≤ D * rexp (↑m * ∑ i, ‖x i‖)
  exact ⟨c.mul d,C*D,by positivity,n+m,fun x => by rw [abs_mul]; grw [a,b]; rw [mul_mul_mul_comm,← exp_add]; /-> x : XX 5  ⊢ C * D * rexp (↑n * ∑ i, ‖x i‖ + ↑m * ∑ i, ‖x i‖) ≤ C * D * rexp (↑(n + m) * ∑ i, ‖x i‖) -/ simp [add_mul]⟩
lemma Po.ll (v k) : Po (ll v k) := by
  have : ∀ i, Po fun x => x i k := fun i => ⟨by fun_prop,1,by simp,1,fun x => by
    --> i : Fin 5;  x : XX 5  ⊢ |(fun x => (x i).ofLp k) x| ≤ 1 * rexp (↑1 * ∑ i, ‖x i‖)
    have := (PiLp.norm_apply_le (x i) k).trans (Finset.single_le_sum (f:=fun i => ‖x i‖) (by simp) (Finset.mem_univ i))
    --> this : ‖(x i).ofLp k‖ ≤ ∑ x_1, ‖x x_1‖
    simp at this ⊢; /-> this : |(x i).ofLp k| ≤ ∑ x_1, ‖x x_1‖  ⊢ |(x i).ofLp k| ≤ rexp (∑ i, ‖x i‖) -/ linarith [add_one_le_exp (∑ i, ‖x i‖)]⟩
  unfold _root_.ll; simp only [dotProduct,cl3,Fin.sum_univ_five]; /-> ⊢ Po fun x => v 0 * (x 0).ofLp k + v 1 * (x 1).ofLp k + v 2 * (x 2).ofLp k + v 3 * (x 3).ofLp k + v 4 * (x 4).ofLp k -/ repeat' first | exact this _ | apply Po.const | apply Po.add | apply Po.mul
macro "po" : tactic => `(tactic| (repeat' with_reducible first | assumption | apply Po.ll | apply Po.const | apply Po.add | apply Po.mul) <;> done)
lemma cl_n (x : XX 5) : ∑ k, cl3 k x⬝ᵥcl3 k x=∑ i, ‖x i‖^2 := by simp only [dotProduct,cl3,nsq]; rw [Finset.sum_comm]; /-> ⊢ ∑ y, ∑ x_1, (x y).ofLp x_1 * (x y).ofLp x_1 = ∑ x_1, ((x x_1).ofLp 0 ^ 2 + (x x_1).ofLp 1 ^ 2 + (x x_1).ofLp 2 ^ 2) -/ simp only [Fin.sum_univ_three,sq]
lemma Po.dc {f B} (a : Po f) (p : Pd B) : Dc fun x => f x*ga B x := by
  obtain ⟨c,C,_,n,a⟩ := a
  --> c : Continuous f;  C : ℝ;  left✝ : C ≥ 0;  n : ℕ
  --> a : ∀ (x : XX 5), |f x| ≤ C * rexp (↑n * ∑ i, ‖x i‖)
  refine ⟨c.mul (ga_s B).continuous,C*exp (125*(n+1)^2),fun x => ?_⟩
  --> x : XX 5  ⊢ |(fun x => f x * ga B x) x| ≤ C * rexp (125 * (↑n + 1) ^ 2) * dk x
  rw [abs_mul,ga,abs_exp,dk,← exp_sum]; grw [a]; simp only [mul_assoc,← exp_add]; gcongr C*exp ?_
  --> ⊢ ↑n * ∑ i, ‖x i‖ + -∑ k, cl3 k x ⬝ᵥ B *ᵥ cl3 k x ≤ 125 * (↑n + 1) ^ 2 + ∑ x_1, -1 * ‖x x_1‖
  have := cl_n x; have s := fun i => sq_nonneg (‖x i‖-50*(n+1)); simp only [Fin.sum_univ_three,Fin.sum_univ_five] at this ⊢
  --> s : ∀ (i : Fin 5), 0 ≤ (‖x i‖ - 50 * (↑n + 1)) ^ 2
  --> this : cl3 0 x ⬝ᵥ cl3 0 x + cl3 1 x ⬝ᵥ cl3 1 x + cl3 2 x ⬝ᵥ cl3 2 x = ‖x 0‖ ^ 2 + ‖x 1‖ ^ 2 + ‖x 2‖ ^ 2 + ‖x 3‖ ^ 2 + ‖x 4‖ ^ 2
  --> ⊢ ↑n * (‖x 0‖ + ‖x 1‖ + ‖x 2‖ + ‖x 3‖ + ‖x 4‖) + -(cl3 0 x ⬝ᵥ B *ᵥ cl3 0 x + cl3 1 x ⬝ᵥ B *ᵥ cl3 1 x + cl3 2 x ⬝ᵥ B *ᵥ cl3 2 x) ≤ 125 * (↑n + 1) ^ 2 + (-1 * ‖x 0‖ + -1 * ‖x 1‖ + -1 * ‖x 2‖ + -1 * ‖x 3‖ + -1 * ‖x 4‖)
  linarith [p.2 (cl3 0 x),p.2 (cl3 1 x),p.2 (cl3 2 x),s 0,s 1,s 2,s 3,s 4]
def HD (d : XX 5) (f g : XX 5 → ℝ) := ∀ x, HasDerivAt (fun t : ℝ => f (x+t•d)) (g x) 0
lemma HD.mul {d f g u v} (a : HD d f g) (b : HD d u v) : HD d (fun x => f x*u x) fun x => g x*u x+f x*v x := fun x => by simpa using (a x).fun_mul (b x)
def dir (w : Vec) (k : Fin 3) : XX 5 := fun i => w i•ee k
def de (k l : Fin 3) : ℝ := if k=l then 1 else 0
lemma cl_d (l x) (t : ℝ) (w k) : cl3 l (x+t•dir w k)=cl3 l x+t•de l k•w := by ext i; /-> i : Fin 5  ⊢ cl3 l (x + t • dir w k) i = (cl3 l x + t • de l k • w) i -/ by_cases h : l=k <;> simp [cl3,dir,ee,de,h]
lemma HD.ll (w k v l) : HD (dir w k) (ll v l) fun _ => de l k*(v⬝ᵥw) := fun x => by
  --> ⊢ HasDerivAt (fun t => _root_.ll v l (x + t • dir w k)) ((fun x => de l k * v ⬝ᵥ w) x) 0
  simp only [_root_.ll,cl_d,dotProduct_add,dotProduct_smul,smul_eq_mul]; /-> ⊢ HasDerivAt (fun t => v ⬝ᵥ cl3 l x + t * (de l k * v ⬝ᵥ w)) (de l k * v ⬝ᵥ w) 0 -/ exact (hasDerivAt_mul_const _).const_add _
lemma HD.ga {B : Mat} (s : Bᵀ=B) (w k) : HD (dir w k) (ga B) fun x => -2*_root_.ll (B*ᵥw) k x*ga B x := fun x => by
  --> ⊢ HasDerivAt (fun t => _root_.ga B (x + t • dir w k)) ((fun x => -2 * _root_.ll (B *ᵥ w) k x * _root_.ga B x) x) 0
  have := (HasDerivAt.fun_sum (u:=.univ) fun l _ => HasDerivAt.fun_sum (u:=.univ) fun i _ => (HD.ll w k (Pi.single i 1) l).mul (HD.ll w k (B i) l) x).fun_neg.exp
  --> this : HasDerivAt (fun x_1 => rexp (-∑ i, ∑ i_1, (fun x => _root_.ll (Pi.single i_1 1) i x * _root_.ll (B i_1) i x) (x + x_1 • dir w k))) (rexp (-∑ i, ∑ i_1, (fun x => _root_.ll (Pi.single i_1 1) i x * _root_.ll (B i_1) i x) (x + 0 • dir w k)) * -∑ i, ∑ i_1, (fun x => de i k * Pi.single i_1 1 ⬝ᵥ w * _root_.ll (B i_1) i x + _root_.ll (Pi.single i_1 1) i x * (de i k * B i_1 ⬝ᵥ w)) x) 0
  simp only [_root_.ll,single_one_dotProduct,zero_smul,add_zero] at this
  --> this : HasDerivAt (fun x_1 => rexp (-∑ x_2, ∑ i, cl3 x_2 (x + x_1 • dir w k) i * B i ⬝ᵥ cl3 x_2 (x + x_1 • dir w k))) (rexp (-∑ x_1, ∑ x_2, cl3 x_1 x x_2 * B x_2 ⬝ᵥ cl3 x_1 x) * -∑ x_1, ∑ x_2, (de x_1 k * w x_2 * B x_2 ⬝ᵥ cl3 x_1 x + cl3 x_1 x x_2 * (de x_1 k * B x_2 ⬝ᵥ w))) 0
  refine this.congr_deriv ?_
  --> ⊢ rexp (-∑ x_1, ∑ x_2, cl3 x_1 x x_2 * B x_2 ⬝ᵥ cl3 x_1 x) * -∑ x_1, ∑ x_2, (de x_1 k * w x_2 * B x_2 ⬝ᵥ cl3 x_1 x + cl3 x_1 x x_2 * (de x_1 k * B x_2 ⬝ᵥ w)) = … x
  rw [mul_comm]; congr 1
  --> ⊢ … = -2 * _root_.ll (B *ᵥ w) k x
  simp [de,Finset.sum_add_distrib]
  --> ⊢ -∑ x_1, cl3 k x x_1 * B x_1 ⬝ᵥ w + -∑ x_1, w x_1 * B x_1 ⬝ᵥ cl3 k x = -(2 * _root_.ll (B *ᵥ w) k x)
  change -(cl3 k x⬝ᵥ(B*ᵥw))+ -(w⬝ᵥ(B*ᵥcl3 k x))= -(2*((B*ᵥw)⬝ᵥcl3 k x))
  rw [dtr B w,s,dotProduct_comm]; /-> ⊢ -(B *ᵥ w ⬝ᵥ cl3 k x) + -(B *ᵥ w ⬝ᵥ cl3 k x) = -(2 * B *ᵥ w ⬝ᵥ cl3 k x) -/ ring
def Ex (B : Mat) (f : XX 5 → ℝ) := ∫ x, f x*ga B x
lemma Ex_a {B f g} (p : Pd B) (a : Po f) (b : Po g) : Ex B (fun x => f x+g x)=Ex B f+Ex B g := by simp only [Ex,add_mul]; /-> ⊢ ∫ (x : XX 5), f x * ga B x + g x * ga B x = (∫ (x : XX 5), f x * ga B x) + ∫ (x : XX 5), g x * ga B x -/ exact integral_add (a.dc p).i0 (b.dc p).i0
lemma Ex_m (B) (c : ℝ) (f) : Ex B (fun x => c*f x)=c*Ex B f := by simp only [Ex,mul_assoc,integral_const_mul]
lemma Ex_c (B) (c : ℝ) : Ex B (fun _ => c)=c*∫ x, ga B x := integral_const_mul ..
lemma ibp {B C : Mat} (p : Pd B) (e : B*C=1) (a k) {f g} (u : Po f) (h : HD (dir (C*ᵥa) k) f g) (v : Po g) : Ex B (fun x => ll a k x*f x)=Ex B g/2 := by
  have d := HD.ga p.1 (C*ᵥa) k; rw [mulVec_mulVec,e,one_mulVec] at d
  --> d : HD (dir (C *ᵥ a) k) (ga B) fun x => -2 * ll a k x * ga B x
  have : ∫ x, f x*(-2*ll a k x*ga B x)= -Ex B g := integral_bilinear_hasLineDerivAt_right_eq_neg_left_of_integrable (B:=ContinuousLinearMap.mul ℝ ℝ) (v.dc p).i0 (by simpa only [mul_assoc,ContinuousLinearMap.mul_apply'] using ((u.mul ((Po.const (-2)).mul (Po.ll a k))).dc p).i0) (u.dc p).i0 (fun x _ => h x) fun x _ => d x
  rw [← neg_neg (Ex B g),← this,← integral_neg,← integral_div,Ex]; congr 1; ext; /-> x✝ : XX 5  ⊢ ll a k x✝ * f x✝ * ga B x✝ = -(f x✝ * (-2 * ll a k x✝ * ga B x✝)) / 2 -/ ring
lemma wick2 {B C : Mat} (p : Pd B) (e : B*C=1) (a k b l) : Ex B (fun x => ll a k x*ll b l x)=de l k*(b⬝ᵥ(C*ᵥa))*(∫ x, ga B x)/2 := by
  rw [ibp p e a k (Po.ll b l) (HD.ll _ _ _ _) (.const _),Ex_c]
def gs' (A : Mat) (v : Vec) (x) := ll v 2 x*ga A x
def gp (A : Mat) (v : Vec) (i k x) := de 2 k*v i+ -2*(ll (A i) k x*ll v 2 x)
def Di (i : Fin 5) (k : Fin 3) (f : XX 5 → ℝ) (x) := fderiv ℝ f x (Pi.single i (ee k))
lemma hd_Di {f} (h : Smo f) (i k) : HD (Pi.single i (ee k)) f (Di i k f) := fun x => (h.differentiable (by simp) x).hasFDerivAt.hasLineDerivAt _
lemma HD.di {f g i k} (a : HD (Pi.single i (ee k)) f g) (h : Smo f) : Di i k f=g := funext fun x => (hd_Di h i k x).unique (a x)
@[fun_prop] lemma gs_s (A v) : Smo (gs' A v) := (ll_s ..).mul (ga_s _)
lemma gs_d {A} (p : Pd A) (v i k) : Di i k (gs' A v)=fun x => gp A v i k x*ga A x := by
  have := (HD.ll (Pi.single i 1) k v 2).mul (HD.ga p.1 _ _)
  --> this : HD (dir (Pi.single i 1) k) (fun x => ll v 2 x * ga A x) fun x => de 2 k * v ⬝ᵥ Pi.single i 1 * ga A x + ll v 2 x * (-2 * ll (A *ᵥ Pi.single i 1) k x * ga A x)
  rw [show dir (Pi.single i 1) k=Pi.single i (ee k) by funext j; by_cases h : j=i <;> simp [dir,h],show A*ᵥPi.single i 1=A i by ext j; simpa using congrFun₂ p.1 i j] at this
  --> this : HD (Pi.single i (ee k)) (fun x => ll v 2 x * ga A x) fun x => … + ll v 2 x * (-2 * ll (A i) k x * ga A x)
  refine (this.di (gs_s A v)).trans ?_; ext x; simp [gp]; /-> x : XX 5  ⊢ de 2 k * v i * ga A x + -(ll v 2 x * (2 * ll (A i) k x * ga A x)) = (de 2 k * v i + -(2 * (ll (A i) k x * ll v 2 x))) * ga A x -/ ring
lemma kin1 {A A' C : Mat} (p : Pd (A+A')) (e : (A+A')*C=1) (s : Cᵀ=C) (v w i) : ∑ k, Ex (A+A') (fun x => gp A v i k x*gp A' w i k x)=(∫ x, ga (A+A') x)*(2*(v i-A i⬝ᵥ(C*ᵥv))*(A i⬝ᵥ(C*ᵥw))+3*(A i i-A i⬝ᵥ(C*ᵥA i))*(v⬝ᵥ(C*ᵥw))) := by
  have sy : ∀ a b, a⬝ᵥ(C*ᵥb)=b⬝ᵥ(C*ᵥa) := fun a b => by rw [dtr,s,dotProduct_comm]
  have r : ∀ a, A' i⬝ᵥ(C*ᵥa)=a i-A i⬝ᵥ(C*ᵥa) := fun a => by
    --> a : Fin 5 → ℝ  ⊢ A' i ⬝ᵥ C *ᵥ a = a i - A i ⬝ᵥ C *ᵥ a
    have := congrFun (mulVec_mulVec a (A+A') C) i; rw [e,one_mulVec,add_mulVec] at this; /-> this : (A *ᵥ C *ᵥ a + A' *ᵥ C *ᵥ a) i = a i -/ exact eq_sub_of_add_eq' this
  have x : ∀ k, (fun x => gp A v i k x*gp A' w i k x)=fun x => de 2 k^2*v i*w i+(-2*de 2 k*v i)*(ll w 2 x*ll (A' i) k x)+(-2*de 2 k*w i)*(ll v 2 x*ll (A i) k x)+4*(ll (A i) k x*(ll w 2 x*(ll v 2 x*ll (A' i) k x))) := fun k => by ext; unfold gp; /-> k : Fin 3;  x✝ : XX 5  ⊢ (de 2 k * v i + -2 * (ll (A i) k x✝ * ll v 2 x✝)) * (de 2 k * w i + -2 * (ll (A' i) k x✝ * ll w 2 x✝)) = de 2 k ^ 2 * v i * w i + -2 * de 2 k * v i * (ll w 2 x✝ * ll (A' i) k x✝) + -2 * de 2 k * w i * (ll v 2 x✝ * ll (A i) k x✝) + 4 * (ll (A i) k x✝ * (ll w 2 x✝ * (ll v 2 x✝ * ll (A' i) k x✝))) -/ ring
  have y := fun k => ibp p e (A i) k (by po) ((HD.ll _ _ w 2).mul ((HD.ll _ _ v 2).mul (HD.ll _ _ (A' i) k))) (by po)
  --> y : ∀ (k : Fin 3), (Ex (A + A') fun x => ll (A i) k x * (ll w 2 x * (ll v 2 x * ll (A' i) k x))) = (Ex (A + A') fun x => de 2 k * w ⬝ᵥ C *ᵥ A i * (ll v 2 x * ll (A' i) k x) + ll w 2 x * (de 2 k * v ⬝ᵥ C *ᵥ A i * ll (A' i) k x + ll v 2 x * (de k k * A' i ⬝ᵥ C *ᵥ A i))) / 2
  have z : ∀ (a b c d : ℝ) k, (fun x => a*(ll v 2 x*ll (A' i) k x)+ll w 2 x*(b*ll (A' i) k x+ll v 2 x*c))=fun x => a*(ll v 2 x*ll (A' i) k x)+b*(ll w 2 x*ll (A' i) k x)+c*(ll w 2 x*ll v 2 x) := fun a b c _ k => by ext; /-> a b c x✝¹ : ℝ;  k : Fin 3;  x✝ : XX 5  ⊢ a * (ll v 2 x✝ * ll (A' i) k x✝) + ll w 2 x✝ * (b * ll (A' i) k x✝ + ll v 2 x✝ * c) = a * (ll v 2 x✝ * ll (A' i) k x✝) + b * (ll w 2 x✝ * ll (A' i) k x✝) + c * (ll w 2 x✝ * ll v 2 x✝) -/ ring
  simp only [z _ _ _ 0] at y
  --> y : ∀ (k : Fin 3), … = (Ex (A + A') fun x => … + de 2 k * v ⬝ᵥ C *ᵥ A i * (ll w 2 x * ll (A' i) k x) + de k k * A' i ⬝ᵥ C *ᵥ A i * (ll w 2 x * ll v 2 x)) / 2
  simp (disch := po) only [x,Ex_a p,Ex_m,Ex_c,y,wick2 p e,r,sy v (A i),sy w (A i)]
  simp [Fin.sum_univ_three,de]; ring
def Tm (T : Mat) : XX 5 →ₗ[ℝ] XX 5 := LinearMap.pi fun i => ∑ j, T i j•LinearMap.proj j
lemma cl_T (T k x) : cl3 k (Tm T x)=T*ᵥcl3 k x := by ext i; /-> i : Fin 5  ⊢ cl3 k ((Tm T) x) i = (T *ᵥ cl3 k x) i -/ simp [cl3,Tm,mulVec,dotProduct]
lemma chg {B T : Mat} (h : Tᵀ*B*T=1) (f) : Ex B f=(∫ x, f (Tm T x)*∏ i, exp (-‖x i‖^2))/(B.det*√B.det) := by
  let E : XX 5 ≃ₗ[ℝ] (Fin 3 → Vec) := ⟨⟨⟨fun x k => cl3 k x,fun _ _ => rfl⟩,fun _ _ => rfl⟩,fun y i => WithLp.toLp 2 (y · i),fun _ => rfl,fun _ => rfl⟩
  have d : (Tm T).det=T.det^3 := by
    rw [← LinearMap.det_conj _ E,show E.toLinearMap∘ₗTm T∘ₗE.symm.toLinearMap=LinearMap.pi fun k => (toLin' T).comp (LinearMap.proj k) from LinearMap.ext fun y => funext fun k => cl_T T k (E.symm y),LinearMap.det_pi]; /-> ⊢ ∏ i, LinearMap.det (toLin' T) = det T ^ 3 -/ simp
  have e := congrArg det h; simp only [det_mul,det_transpose,det_one] at e
  --> e : det T * det B * det T = 1
  have n : T.det≠0 := fun h => by simp [h] at e
  have b : B.det=|T.det|⁻¹^2 := by rw [inv_pow,sq_abs]; field_simp; /-> ⊢ det B * det T ^ 2 = 1 -/ linarith
  have n' : (Tm T).det≠0 := d ▸ pow_ne_zero _ n
  have g : ∀ x, ga B (Tm T x)=∏ i, exp (-‖x i‖^2) := fun x => by
    --> x : XX 5  ⊢ ga B ((Tm T) x) = ∏ i, rexp (-‖x i‖ ^ 2)
    rw [← exp_sum,Finset.sum_neg_distrib,← cl_n,ga]; congr 3; ext k; /-> k : Fin 3  ⊢ cl3 k ((Tm T) x) ⬝ᵥ B *ᵥ cl3 k ((Tm T) x) = cl3 k x ⬝ᵥ cl3 k x -/ rw [cl_T,dotProduct_comm,dtr,mulVec_mulVec,mulVec_mulVec,h,one_mulVec]
  have := (((Tm T).equivOfDetNeZero n').toContinuousLinearEquiv.toHomeomorph.measurableEmbedding).integral_map (μ:=volume) fun x => f x*ga B x
  --> this : ∫ (y : XX 5), f y * ga B y ∂Measure.map (⇑((Tm T).equivOfDetNeZero n').toContinuousLinearEquiv.toHomeomorph) volume = ∫ (x : XX 5), f (((Tm T).equivOfDetNeZero n').toContinuousLinearEquiv.toHomeomorph x) * ga B (((Tm T).equivOfDetNeZero n').toContinuousLinearEquiv.toHomeomorph x)
  change ∫ x, _ ∂(Measure.map (Tm T) volume)=∫ x, f (Tm T x)*ga B (Tm T x) at this
  --> this : ∫ (x : XX 5), f x * ga B x ∂Measure.map (⇑(Tm T)) volume = ∫ (x : XX 5), f ((Tm T) x) * ga B ((Tm T) x)
  rw [Measure.map_linearMap_addHaar_eq_smul_addHaar _ n',integral_smul_measure,ENNReal.toReal_ofReal (abs_nonneg _)] at this
  --> this : |(LinearMap.det (Tm T))⁻¹| • ∫ (x : XX 5), f x * ga B x ∂volume = ∫ (x : XX 5), f ((Tm T) x) * ga B ((Tm T) x)
  simp only [← g,← this]; rw [b,sqrt_sq (by positivity),d,Ex,abs_inv,abs_pow,smul_eq_mul]; /-> ⊢ ∫ (x : XX 5), f x * ga B x = ((|det T| ^ 3)⁻¹ * ∫ (x : XX 5), f x * ga B x ∂volume) / (|det T|⁻¹ ^ 2 * |det T|⁻¹) -/ field_simp
open scoped MatrixOrder in
lemma exT {B} (p : Pd B) (w : Vec) (n : w≠0) : ∃ T : Mat, Tᵀ*B*T=1 ∧ ∃ g>(0:ℝ), Tᵀ*ᵥw=g•Pi.single 0 1 := by
  have P : B.PosDef := .of_dotProduct_mulVec_pos p.1 fun y n => p.pos n
  obtain ⟨R,e⟩ := CStarAlgebra.nonneg_iff_eq_star_mul_self.1 P.posSemidef.nonneg
  --> R : Matrix (Fin 5) (Fin 5) ℝ;  e : B = star R * R
  change B=Rᵀ*R at e
  obtain ⟨T,t⟩ : ∃ T, R*T=1 := ⟨_,mul_nonsing_inv R (Ne.isUnit fun h => by simpa [e,h] using P.det_pos)⟩
  have h : Tᵀ*B*T=1 := by rw [e,← Matrix.mul_assoc,← transpose_mul,Matrix.mul_assoc,t]; /-> ⊢ 1ᵀ * 1 = 1 -/ simp
  have a := dpos (y:=Tᵀ*ᵥw) fun h => n (by have := congrArg (Rᵀ*ᵥ·) h; /-> h : Tᵀ *ᵥ w = 0;  this : Rᵀ *ᵥ Tᵀ *ᵥ w = Rᵀ *ᵥ 0  ⊢ w = 0 -/ simpa [← transpose_mul,mul_eq_one_comm.1 t] using this)
  --> a : 0 < Tᵀ *ᵥ w ⬝ᵥ Tᵀ *ᵥ w
  obtain ⟨g,g0,hg⟩ : ∃ g>0, g*g=(Tᵀ*ᵥw)⬝ᵥ(Tᵀ*ᵥw) := ⟨_,sqrt_pos.2 a,mul_self_sqrt a.le⟩
  obtain ⟨u,hu⟩ : ∃ u, u=Tᵀ*ᵥw-g•Pi.single 0 1 := ⟨_,rfl⟩
  by_cases z : u=0; /-> z : u = 0 -/ exact ⟨T,h,g,g0,sub_eq_zero.1 (hu ▸ z)⟩
  --> z : ¬u = 0
  have z := dpos z
  --> z : 0 < u ⬝ᵥ u
  let H : Mat := 1-(2/(u⬝ᵥu))•vecMulVec u u
  have s : Hᵀ=H := by simp [H]
  have m : ∀ y, H*ᵥy=y-(2*(u⬝ᵥy)/(u⬝ᵥu))•u := fun y => by simp only [H,sub_mulVec,one_mulVec,smul_mulVec,vecMulVec_mulVec]; ext; simp; /-> y : Fin 5 → ℝ;  x✝ : Fin 5  ⊢ 2 / u ⬝ᵥ u * (u ⬝ᵥ y * u x✝) = 2 * u ⬝ᵥ y / u ⬝ᵥ u * u x✝ -/ ring
  refine ⟨T*H,?_,g,g0,?_⟩
  --> ⊢ (T * H)ᵀ * B * (T * H) = 1
  · rw [transpose_mul,s,show H*Tᵀ*B*(T*H)=H*(Tᵀ*B*T)*H by simp only [Matrix.mul_assoc],h,Matrix.mul_one,Matrix.ext_iff_mulVec]
    --> ⊢ ∀ (v : Fin 5 → ℝ), (H * H) *ᵥ v = 1 *ᵥ v
    intro y; rw [← mulVec_mulVec,m,m]; ext; simp; field_simp; /-> y : Fin 5 → ℝ;  x✝ : Fin 5  ⊢ y x✝ * u ⬝ᵥ u - 2 * u ⬝ᵥ y * u x✝ - 2 * u ⬝ᵥ y * u x✝ * (1 - 2) = y x✝ * u ⬝ᵥ u -/ ring
  --> ⊢ (T * H)ᵀ *ᵥ w = g • Pi.single 0 1
  rw [transpose_mul,s,← mulVec_mulVec,m,show 2*(u⬝ᵥ(Tᵀ*ᵥw))=u⬝ᵥu by rw [hu]; generalize Tᵀ*ᵥw=y at hg; simp; linarith,div_self z.ne',hu]; /-> ⊢ Tᵀ *ᵥ w - 1 • (Tᵀ *ᵥ w - g • Pi.single 0 1) = g • Pi.single 0 1 -/ simp
def gg1 (n k : ℕ) (y : Space) := y 2^n/‖y‖^k*exp (-‖y‖^2)
lemma g1I (n) {k} (h : k≤1) : Integrable (gg1 n k) := by
  obtain ⟨C,_,b⟩ := (Pl.mon 0 0 n le_rfl).bd one_pos
  --> C : ℝ;  left✝ : C ≥ 0;  b : ∀ (x : Space), |mon 0 0 n x| ≤ C * rexp (1 * ‖x‖)
  refine ((invI k (by omega) one_pos 0).const_mul (C*exp 1)).mono' (Measurable.aestronglyMeasurable (by unfold gg1; fun_prop)) (.of_forall fun y => ?_)
  --> y : Space  ⊢ ‖gg1 n k y‖ ≤ C * rexp 1 * (1 / ‖y - 0‖ ^ k * rexp (-1 * ‖y‖))
  have b := b y; simp [mon] at b; simp [gg1]; grw [b,show -‖y‖^2≤1+ -‖y‖-‖y‖ by linarith [sq_nonneg (‖y‖-1)]]; rw [exp_sub,exp_add]; apply le_of_eq; /-> b : |y.ofLp 2| ^ n ≤ C * rexp ‖y‖  ⊢ C * rexp ‖y‖ / ‖y‖ ^ k * (rexp 1 * rexp (-‖y‖) / rexp ‖y‖) = C * rexp 1 * ((‖y‖ ^ k)⁻¹ * rexp (-‖y‖)) -/ field_simp
lemma g1e (n) {k} (h : k≤1) : ∫ y, gg1 n k y=2*π*mo 0 0 n*Gamma (((n+2-k:ℕ)+1)/2) := by
  have := integral_rpow_mul_exp_neg_rpow (p:=2) (q:=(n+2-k:ℕ)) two_pos (lt_of_lt_of_le (by simp) (Nat.cast_nonneg _))
  --> this : ∫ (x : ℝ) in Set.Ioi 0, x ^ ↑(n + 2 - k) * rexp (-x ^ 2) = 1 / 2 * Gamma ((↑(n + 2 - k) + 1) / 2)
  simp only [rpow_natCast,rpow_two] at this
  --> this : ∫ (x : ℝ) in Set.Ioi 0, x ^ (n + 2 - k) * rexp (-x ^ 2) = 1 / 2 * Gamma ((↑(n + 2 - k) + 1) / 2)
  rw [(polar (g1I n h)).2,setIntegral_congr_fun measurableSet_Ioi (g:=fun r => r^(n+2-k)*exp (-r^2)*mo 0 0 n),integral_mul_const,this]; /-> ⊢ 4 * π * (1 / 2 * Gamma ((↑(n + 2 - k) + 1) / 2) * mo 0 0 n) = … -/ ring
  --> ⊢ Set.EqOn (fun r => r ^ 2 * Sp fun n_1 => gg1 n k (r • n_1)) (fun r => r ^ (n + 2 - k) * rexp (-r ^ 2) * mo 0 0 n) (Set.Ioi 0)
  intro r (p : 0<r); simp only [mo,← Sp_mul]; apply Sp_congr; intro x e
  --> r : ℝ;  p : 0 < r;  x : Space;  e : ‖x‖ = 1
  --> ⊢ r ^ 2 * gg1 n k (r • x) = r ^ (n + 2 - k) * rexp (-r ^ 2) * mon 0 0 n x
  rw [pow_sub₀ _ p.ne' (by omega)]; simp [gg1,norm_smul,e,abs_of_pos p,mon]; /-> ⊢ r ^ 2 * ((r * x.ofLp 2) ^ n / r ^ k * rexp (-r ^ 2)) = r ^ (n + 2) * (r ^ k)⁻¹ * rexp (-r ^ 2) * x.ofLp 2 ^ n -/ ring
lemma g1v : (∫ y, gg1 0 0 y)=π*√π ∧ (∫ y, gg1 1 0 y)=0 ∧ (∫ y, gg1 2 0 y)=π*√π/2 ∧ (∫ y, gg1 0 1 y)=2*π ∧ (∫ y, gg1 1 1 y)=0 ∧ (∫ y, gg1 2 1 y)=2*π/3 := by
  have a := Gamma_add_one (s:=1/2) (by simp); have b := Gamma_add_one (s:=3/2) (by simp); rw [Gamma_one_half_eq] at a; norm_num at a b
  --> a : Gamma (3 / 2) = 1 / 2 * √π;  b : Gamma (5 / 2) = 3 / 2 * Gamma (3 / 2)
  refine ⟨?_,?_,?_,?_,?_,?_⟩ <;> rw [g1e _ (by simp)] <;> norm_num [mo_eq,dfa,a,b] <;> ring
lemma ga_i {B} (p : Pd B) : ∫ x, ga B x=(π*√π)^5/(B.det*√B.det) := by
  obtain ⟨T,h,-⟩ := exT p 1 one_ne_zero
  --> T : Mat;  h : Tᵀ * B * T = 1
  have := chg h fun _ => 1; simp only [Ex,one_mul] at this
  --> this : ∫ (x : XX 5), ga B x = (∫ (x : XX 5), ∏ i, rexp (-‖x i‖ ^ 2)) / (det B * √(det B))
  rw [this,integral_fintype_prod_volume_eq_prod fun _ (y : Space) => exp (-‖y‖^2),← g1v.1]; /-> ⊢ (∏ i, ∫ (x : Space), rexp (-‖x‖ ^ 2)) / (det B * √(det B)) = (∫ (y : Space), gg1 0 0 y) ^ 5 / (det B * √(det B)) -/ simp [gg1]
lemma coul {B C : Mat} (p : Pd B) (e : B*C=1) (u v w : Vec) (n : w≠0) : Ex B (fun x => 1/‖∑ i, w i•x i‖*(ll u 2 x*ll v 2 x))=(∫ x, ga B x)/(3*√π)*((3*(u⬝ᵥ(C*ᵥv))*(w⬝ᵥ(C*ᵥw))-(w⬝ᵥ(C*ᵥu))*(w⬝ᵥ(C*ᵥv)))/((w⬝ᵥ(C*ᵥw))*√(w⬝ᵥ(C*ᵥw)))) := by
  obtain ⟨T,h,g,g0,k⟩ := exT p w n
  --> T : Mat;  h : Tᵀ * B * T = 1;  g : ℝ;  g0 : g > 0;  k : Tᵀ *ᵥ w = g • Pi.single 0 1
  obtain rfl : C=T*Tᵀ := by have := congrArg (·*C) (mul_eq_one_comm.1 h); /-> this : T * (Tᵀ * B) * C = 1 * C -/ simpa [Matrix.mul_assoc,e] using this.symm
  --> ⊢ … = (∫ (x : XX 5), ga B x) / (3 * √π) * ((3 * u ⬝ᵥ (T * Tᵀ) *ᵥ v * w ⬝ᵥ (T * Tᵀ) *ᵥ w - w ⬝ᵥ (T * Tᵀ) *ᵥ u * w ⬝ᵥ (T * Tᵀ) *ᵥ v) / (w ⬝ᵥ (T * Tᵀ) *ᵥ w * √(w ⬝ᵥ (T * Tᵀ) *ᵥ w)))
  have a : ∀ x, ∑ i, w i•Tm T x i=g•x 0 := fun x => by
    --> x : XX 5  ⊢ ∑ i, w i • (Tm T) x i = g • x 0
    ext j; have := dtr T w (cl3 j x); rw [← cl_T,k,smul_dotProduct,single_one_dotProduct] at this; /-> j : Fin 3;  this : w ⬝ᵥ cl3 j ((Tm T) x) = g • cl3 j x 0  ⊢ (∑ i, w i • (Tm T) x i).ofLp j = (g • x 0).ofLp j -/ simpa [dotProduct,cl3] using this
  rw [chg h,ga_i p]; simp only [a,ll,cl_T,← mulVec_mulVec,dtr T,k]
  --> ⊢ (∫ (x : XX 5), 1 / ‖g • x 0‖ * (Tᵀ *ᵥ u ⬝ᵥ cl3 2 x * Tᵀ *ᵥ v ⬝ᵥ cl3 2 x) * ∏ i, rexp (-‖x i‖ ^ 2)) / (det B * √(det B)) = (π * √π) ^ 5 / (det B * √(det B)) / (3 * √π) * ((3 * Tᵀ *ᵥ u ⬝ᵥ Tᵀ *ᵥ v * g • Pi.single 0 1 ⬝ᵥ g • Pi.single 0 1 - g • Pi.single 0 1 ⬝ᵥ Tᵀ *ᵥ u * g • Pi.single 0 1 ⬝ᵥ Tᵀ *ᵥ v) / (g • Pi.single 0 1 ⬝ᵥ g • Pi.single 0 1 * √(g • Pi.single 0 1 ⬝ᵥ g • Pi.single 0 1)))
  generalize Tᵀ*ᵥu=a; generalize Tᵀ*ᵥv=b
  --> a b : Fin 5 → ℝ
  --> ⊢ (∫ (x : XX 5), 1 / ‖g • x 0‖ * (a ⬝ᵥ cl3 2 x * b ⬝ᵥ cl3 2 x) * ∏ i, rexp (-‖x i‖ ^ 2)) / (det B * √(det B)) = … * ((3 * a ⬝ᵥ b * … - g • Pi.single 0 1 ⬝ᵥ a * g • Pi.single 0 1 ⬝ᵥ b) / …)
  let F (i j m : Fin 5) := gg1 ((if m=i then 1 else 0)+if m=j then 1 else 0) (if m=0 then 1 else 0)
  have I : ∀ i j, Integrable fun x : XX 5 => a i*b j/g*∏ m, F i j m (x m) := fun i j => (Integrable.fintype_prod fun m => g1I _ (by split_ifs <;> simp)).const_mul _
  rw [integral_congr_ae (g:=fun x => ∑ i, ∑ j, a i*b j/g*∏ m, F i j m (x m)) (.of_forall fun x => by
    --> x : XX 5  ⊢ … = (fun x => ∑ i, ∑ j, a i * b j / g * ∏ m, F i j m (x m)) x
    simp only [F,gg1,pow_add,Finset.prod_mul_distrib,Finset.prod_div_distrib,pow_ite,pow_one,pow_zero,Finset.prod_ite_eq',Finset.mem_univ,if_true,norm_smul,norm_of_nonneg g0.le,dotProduct,cl3,Fin.sum_univ_five]; ring),integral_finset_sum _ fun i _ => integrable_finset_sum _ fun j _ => I i j]
  --> ⊢ (∑ i, ∫ (a_1 : XX 5), ∑ i_1, a i * b i_1 / g * ∏ m, F i i_1 m (a_1 m) ∂volume) / (det B * √(det B)) = …
  simp only [integral_finset_sum _ fun j _ => I _ j,integral_const_mul,integral_fintype_prod_volume_eq_prod]
  --> ⊢ (∑ x, ∑ x_1, a x * b x_1 / g * ∏ i, ∫ (x_2 : Space), F x x_1 i x_2) / (det B * √(det B)) = …
  simp [F,Fin.sum_univ_five,Fin.prod_univ_five,g1v,dotProduct,sqrt_mul_self g0.le]; field_simp; /-> ⊢ (a 0 * b 0 * 2 + 3 * a 1 * b 1 + 3 * a 2 * b 2 + 3 * a 3 * b 3 + 3 * a 4 * b 4) / (det B * √(det B)) = (3 * (a 0 * b 0 + a 1 * b 1 + a 2 * b 2 + a 3 * b 3 + a 4 * b 4) - a 0 * b 0) / (det B * √(det B)) -/ ring
def Vp (x : XX 5) := (molecule 5 3 nuclei).potential x
def ed (U : ℝ) (f g : XX 5 → ℝ) (x) := (∑ i, ∑ k, Di i k f x*Di i k g x)/2+(Vp x-U)*(f x*g x)
def Eb (U f g) := ∫ x, ed U f g x
lemma Eb_c (U f g) : Eb U f g=Eb U g f := by simp only [Eb,ed,mul_comm]
lemma Vp_e (x) : Vp x=∑ i : Fin 5, ((∑ j, 1/‖x i-x j‖)/2-25*(1/‖x i‖)) := by
  rw [Vp,pot_eq]; congr 1; ext i; /-> i : Fin 5  ⊢ (∑ j, 1 / ‖x i - x (i.succAbove j)‖) / 2 - 25 * (1 / ‖x i‖) = (∑ j, 1 / ‖x i - x j‖) / 2 - 25 * (1 / ‖x i‖) -/ simp [Fin.sum_univ_succAbove _ i]
lemma Dc.add {f g} (a : Dc f) (b : Dc g) : Dc fun x => f x+g x := by
  obtain ⟨c,C,a⟩ := a; obtain ⟨d,D,b⟩ := b; /-> c : Continuous f;  C : ℝ;  a : ∀ (x : XX 5), |f x| ≤ C * dk x;  d : Continuous g;  D : ℝ;  b : ∀ (x : XX 5), |g x| ≤ D * dk x -/ exact ⟨c.add d,C+D,fun x => by grw [abs_add_le,a,b,add_mul]⟩
lemma Dc.sm {f} (a : Dc f) (r : ℝ) : Dc fun x => r*f x := by
  obtain ⟨c,C,a⟩ := a; /-> c : Continuous f;  C : ℝ;  a : ∀ (x : XX 5), |f x| ≤ C * dk x -/ exact ⟨c.const_mul r,|r| *C,fun x => by rw [abs_mul]; /-> x : XX 5  ⊢ |r| * |f x| ≤ |r| * C * dk x -/ grw [a,mul_assoc]⟩
lemma Dc.mul {f g} (a : Dc f) (b : Dc g) : Dc fun x => f x*g x := by
  obtain ⟨c,C,a⟩ := a; obtain ⟨d,D,b⟩ := b; refine ⟨c.mul d,|C| *D,fun x => ?_⟩
  --> c : Continuous f;  C : ℝ;  a : ∀ (x : XX 5), |f x| ≤ C * dk x;  d : Continuous g;  D : ℝ
  --> b : ∀ (x : XX 5), |g x| ≤ D * dk x;  x : XX 5  ⊢ |(fun x => f x * g x) x| ≤ |C| * D * dk x
  have l : dk x≤1 := Finset.prod_le_one (fun _ _ => by positivity) (by simp)
  have : |f x|≤|C| := (a x).trans (by nlinarith [le_abs_self C,abs_nonneg C,dk_p x])
  rw [abs_mul]; /-> ⊢ |f x| * |g x| ≤ |C| * D * dk x -/ grw [this,b,mul_assoc]
def Gf (f : XX 5 → ℝ) := Smo f ∧ Dc f ∧ ∀ i k, Dc (Di i k f)
def HV (f : XX 5 → ℝ) (v : ℝ) := Integrable f ∧ ∫ x, f x=v
lemma HV.of {f} (h : Integrable f) : HV f (∫ x, f x) := ⟨h,rfl⟩
lemma HV.add {f g u v} (a : HV f u) (b : HV g v) : HV (fun x => f x+g x) (u+v) := ⟨a.1.add b.1,by rw [integral_add a.1 b.1,a.2,b.2]⟩
lemma HV.sm {f u} (a : HV f u) (r : ℝ) : HV (fun x => r*f x) (r*u) := ⟨a.1.const_mul r,by rw [integral_const_mul,a.2]⟩
lemma HV.sum {ι} (s : Finset ι) {f : ι → XX 5 → ℝ} {v : ι → ℝ} (h : ∀ i, HV (f i) (v i)) : HV (fun x => ∑ i∈s, f i x) (∑ i∈s, v i) :=
  ⟨integrable_finset_sum s fun i m => (h i).1,by rw [integral_finset_sum s fun i m => (h i).1]; /-> ⊢ ∑ i ∈ s, ∫ (a : XX 5), f i a = ∑ i ∈ s, v i -/ exact Finset.sum_congr rfl fun i m => (h i).2⟩
lemma HV.eq {f g u} (a : HV f u) (h : ∀ x, f x=g x) : HV g u := funext h ▸ a
lemma ed_v (U) {f g} (a : Gf f) (b : Gf g) : HV (ed U f g) (-U*(∫ x, f x*g x)+∑ i, (1/2*(∑ k, (∫ x, Di i k f x*Di i k g x)+∑ j, ∫ x : XX 5, 1/‖x i-x j‖*(f x*g x))+ -25*∫ x : XX 5, 1/‖x i‖*(f x*g x))) :=
  have m := a.2.1.mul b.2.1
  (((HV.of m.i0).sm _).add (.sum _ fun i => (((HV.sum _ fun k => .of ((a.2.2 i k).mul (b.2.2 i k)).i0).add (.sum _ fun j => .of (m.i2 i j))).sm _).add ((HV.of (m.i1 i)).sm _))).eq fun x => by simp only [ed,Vp_e,Fin.sum_univ_five]; ring
lemma Pd.gf {A} (p : Pd A) (v) : Gf (gs' A v) := ⟨gs_s A v,(Po.ll v 2).dc p,fun i k => gs_d p v i k ▸ Po.dc (by unfold gp; po) p⟩
lemma Di_lc {ι} (s : Finset ι) (z) {f : ι → XX 5 → ℝ} (h : ∀ j∈s, Gf (f j)) (i k) : Di i k (lc s z f)=lc s z fun j => Di i k (f j) :=
  HD.di (fun x => HasDerivAt.fun_sum fun j m => (hd_Di (h j m).1 i k x).const_mul _) (ContDiff.sum fun j m => contDiff_const.mul (h j m).1)
lemma Gf.lc {ι} {s : Finset ι} (z) {f : ι → XX 5 → ℝ} (h : ∀ j∈s, Gf (f j)) : Gf (lc s z f) := by
  have : ∀ {f : ι → XX 5 → ℝ}, (∀ j∈s, Dc (f j)) → Dc (_root_.lc s z f) := fun {f} h => by
    --> h✝ : ∀ j ∈ s, Gf (f✝ j);  h : ∀ j ∈ s, Dc (f j)  ⊢ Dc (_root_.lc s z f)
    have := Finset.sum_induction (fun j x => z j*f j x) Dc (fun _ _ => Dc.add) ⟨continuous_const,0,by simp⟩ fun j m => (h j m).sm _
    --> this : Dc (∑ x ∈ s, fun x_1 => z x * f x x_1)
    rwa [Finset.sum_fn] at this
  exact ⟨ContDiff.sum fun j m => contDiff_const.mul (h j m).1,this fun j m => (h j m).2.1,fun i k => Di_lc s z h i k ▸ this fun j m => (h j m).2.2 i k⟩
lemma Eb_lc (U) {ι} {s : Finset ι} (z) {f : ι → XX 5 → ℝ} (h : ∀ j∈s, Gf (f j)) {g} (b : Gf g) : Eb U g (lc s z f)=∑ j∈s, z j*Eb U g (f j) := by
  simp only [Eb,← integral_const_mul]; rw [← integral_finset_sum _ fun j m => (ed_v U b (h j m)).1.const_mul _]; congr 1; ext x
  --> x : XX 5  ⊢ ed U g (lc s z f) x = ∑ i ∈ s, z i * ed U g (f i) x
  simp only [ed,Di_lc s z h,lc,Fin.sum_univ_five,Fin.sum_univ_three,Finset.mul_sum,← Finset.sum_add_distrib,Finset.sum_div]; congr 1; ext; /-> x✝ : ι  ⊢ (long) -/ ring
lemma Di_sm {f} (h : Smo f) (r : ℝ) (i k) : Di i k (fun x => r*f x)=fun x => r*Di i k f x := HD.di (fun x => (hd_Di h i k x).const_mul r) (by fun_prop)
lemma Eb_sm (U f) {g} (h : Smo g) (r : ℝ) : Eb U f (fun x => r*g x)=r*Eb U f g := by
  simp only [Eb,← integral_const_mul,ed,Di_sm h,mul_left_comm _ r,← Finset.mul_sum]; congr 1; ext; /-> x✝ : XX 5  ⊢ (r * ∑ i, ∑ i_1, Di i i_1 f x✝ * Di i i_1 g x✝) / 2 + r * ((Vp x✝ - U) * (f x✝ * g x✝)) = r * ((∑ i, ∑ k, Di i k f x✝ * Di i k g x✝) / 2 + (Vp x✝ - U) * (f x✝ * g x✝)) -/ ring
lemma Eb_p (U) {f g} (a : Smo f) (b : Smo g) (σ : Equiv.Perm (Fin 5)) : Eb U (fun x => f (x∘σ)) (fun x => g (x∘σ))=Eb U f g := by
  have d : ∀ {f}, Smo f → ∀ i k, Di (σ i) k (fun x => f (x∘σ))=fun x => Di i k f (x∘σ) := fun {f} h i k => HD.di (fun x => (hd_Di h i k (x∘σ)).congr_of_eventuallyEq (.of_forall fun t => congrArg f (funext fun j => by simp [Pi.single_apply]))) (h.comp (contDiff_pi.2 fun i => contDiff_apply ℝ _ _))
  rw [Eb,Eb,← int_perm σ (ed U f g)]; congr 1; ext x; unfold ed; congr 2
  --> x : XX 5
  --> ⊢ ∑ i, ∑ k, Di i k (fun x => f (x ∘ ⇑σ)) x * Di i k (fun x => g (x ∘ ⇑σ)) x = ∑ i, ∑ k, Di i k f (x ∘ ⇑σ) * Di i k g (x ∘ ⇑σ)
  · rw [← Equiv.sum_comp σ]; /-> ⊢ ∑ i, ∑ k, Di (σ i) k (fun x => f (x ∘ ⇑σ)) x * Di (σ i) k (fun x => g (x ∘ ⇑σ)) x = … -/ simp only [d a,d b]
  --> x : XX 5  ⊢ Vp x - U = Vp (x ∘ ⇑σ) - U
  simp only [Vp_e]; rw [← Equiv.sum_comp σ]; congr 2; ext i; rw [← Equiv.sum_comp σ]; /-> i : Fin 5  ⊢ (∑ i_1, 1 / ‖x (σ i) - x (σ i_1)‖) / 2 - 25 * (1 / ‖x (σ i)‖) = (∑ j, 1 / ‖(x ∘ ⇑σ) i - (x ∘ ⇑σ) j‖) / 2 - 25 * (1 / ‖(x ∘ ⇑σ) i‖) -/ rfl
lemma exst {U f} (h : Gf f) (p : Pauli 3 f) (n : Eb U f f<0) : ∃ ψ, (molecule 5 3 nuclei).IsState ψ ∧ (molecule 5 3 nuclei).energy ψ<U := by
  obtain ⟨χ,s,c,o,sy⟩ : ∃ χ : XX 5 → ℝ, Smo χ ∧ HasCompactSupport χ ∧ χ 0=1 ∧ ∀ (σ : Equiv.Perm (Fin 5)) x, χ (x∘σ)=χ x := by
    let b : ContDiffBump (0:Space) := ⟨1,2,by simp,by simp⟩
    refine ⟨fun x => ∏ i, b (x i),contDiff_prod fun i _ => b.contDiff.comp (contDiff_apply ℝ _ _),.intro (isCompact_univ_pi fun _ => b.hasCompactSupport) fun x h => ?_,by simp [b.one_of_mem_closedBall (x:=0) (by simp [b])],fun σ x => Equiv.prod_comp σ fun i => b (x i)⟩
    --> x : XX 5;  h : x ∉ Set.univ.pi fun x => tsupport ↑b  ⊢ ∏ i, ↑b (x i) = 0
    obtain ⟨i,h⟩ := not_forall.1 (mt Set.mem_univ_pi.2 h); /-> i : Fin 5;  h : x i ∉ tsupport ↑b -/ exact Finset.prod_eq_zero (Finset.mem_univ i) (image_eq_zero_of_notMem_tsupport h)
  have L : ∀ {a b F : XX 5 → ℝ}, Continuous a → Continuous b → HasCompactSupport b → Integrable F → ∃ v : ℕ → ℝ, (∀ n, HV (fun x => a (ep n•x)*b (ep n•x)*F x) (v n)) ∧ Tendsto v atTop (𝓝 (a 0*b 0*∫ x, F x)) := fun {a b F} p q c i => by
    --> a b F : XX 5 → ℝ;  p : Continuous a;  q : Continuous b;  c : HasCompactSupport b
    --> i : Integrable F volume
    --> ⊢ ∃ v, (∀ (n : ℕ), HV (fun x => a (ep n • x) * b (ep n • x) * F x) (v n)) ∧ Tendsto v atTop (𝓝 (a 0 * b 0 * ∫ (x : XX 5), F x))
    obtain ⟨C,l⟩ := (c.mul_left (f:=a)).exists_bound_of_continuous (p.mul q)
    --> C : ℝ;  l : ∀ (x : XX 5), ‖(a * b) x‖ ≤ C
    have I := fun n => i.bdd_mul (f:=fun x => a (ep n•x)*b (ep n•x)) (Continuous.aestronglyMeasurable (by fun_prop)) (.of_forall fun x => l _)
    --> I : ∀ (n : ℕ), Integrable (fun x => a (ep n • x) * b (ep n • x) * F x) volume
    refine ⟨_,fun n => .of (I n),?_⟩; rw [← integral_const_mul]
    --> ⊢ Tendsto (fun n => ∫ (x : XX 5), a (ep n • x) * b (ep n • x) * F x) atTop (𝓝 (∫ (a_1 : XX 5), a 0 * b 0 * F a_1))
    exact tendsto_integral_of_dominated_convergence _ (fun n => (I n).1) (i.norm.const_mul C) (fun n => .of_forall fun x => norm_mul_le_of_le (l _) le_rfl) (.of_forall fun x => (((p.mul q).tendsto 0).comp (by simpa using ep_t.smul_const x)).mul_const _)
  have dc : ∀ i k, Continuous (Di i k χ) := fun i k => (s.continuous_fderiv (by simp)).clm_apply continuous_const
  obtain ⟨u,hu,tu⟩ := L s.continuous s.continuous c (ed_v U h h).1
  --> u : ℕ → ℝ;  hu : ∀ (n : ℕ), HV (fun x => χ (ep n • x) * χ (ep n • x) * ed U f f x) (u n)
  --> tu : Tendsto u atTop (𝓝 (χ 0 * χ 0 * ∫ (x : XX 5), ed U f f x))
  choose v hv tv using fun i k => L (dc i k) s.continuous c (h.2.1.mul (h.2.2 i k)).i0
  --> v : Fin 5 → Fin 3 → ℕ → ℝ
  --> hv : ∀ (i : Fin 5) (k : Fin 3) (n : ℕ), HV (fun x => Di i k χ (ep n • x) * χ (ep n • x) * (f x * Di i k f x)) (v i k n)
  --> tv : ∀ (i : Fin 5) (k : Fin 3), Tendsto (v i k) atTop (𝓝 (Di i k χ 0 * χ 0 * ∫ (x : XX 5), f x * Di i k f x))
  choose w hw tw using fun i k => L (dc i k) (dc i k) (c.fderiv_apply ℝ _) (h.2.1.mul h.2.1).i0
  --> w : Fin 5 → Fin 3 → ℕ → ℝ
  --> hw : ∀ (i : Fin 5) (k : Fin 3) (n : ℕ), HV (fun x => Di i k χ (ep n • x) * Di i k χ (ep n • x) * (f x * f x)) (w i k n)
  --> tw : ∀ (i : Fin 5) (k : Fin 3), Tendsto (w i k) atTop (𝓝 (Di i k χ 0 * Di i k χ 0 * ∫ (x : XX 5), f x * f x))
  have t := tu.add (tendsto_finset_sum .univ fun i _ => tendsto_finset_sum .univ fun k _ => ep_t.mul ((tv i k).add ((ep_t.div_const 2).mul (tw i k))))
  --> t : Tendsto (fun x => u x + ∑ c, ∑ c_1, ep x * (v c c_1 x + ep x / 2 * w c c_1 x)) atTop (𝓝 ((χ 0 * χ 0 * ∫ (x : XX 5), ed U f f x) + ∑ c, ∑ c_1, 0 * ((Di c c_1 χ 0 * χ 0 * ∫ (x : XX 5), f x * Di c c_1 f x) + 0 / 2 * (Di c c_1 χ 0 * Di c c_1 χ 0 * ∫ (x : XX 5), f x * f x))))
  obtain ⟨m,l⟩ := (t.eventually_lt_const (u:=0) (by simpa [o,Eb] using n)).exists
  --> m : ℕ;  l : u m + ∑ c, ∑ c_1, ep m * (v c c_1 m + ep m / 2 * w c c_1 m) < 0
  let g x := χ (ep m•x)*f x
  have s' : Smo fun x => χ (ep m•x) := by fun_prop
  have sg : Smo g := s'.mul h.1
  have cg : HasCompactSupport g := (c.comp_smul (ep_p m).ne').mul_right
  have H := ((hu m).add (.sum .univ fun i => .sum .univ fun k => ((hv i k m).add ((hw i k m).sm (ep m/2))).sm (ep m))).eq (g:=ed U g g) fun x => by
    --> x : XX 5
    --> ⊢ χ (ep m • x) * χ (ep m • x) * ed U f f x + ∑ i, ∑ i_1, ep m * (Di i i_1 χ (ep m • x) * χ (ep m • x) * (f x * Di i i_1 f x) + ep m / 2 * (Di i i_1 χ (ep m • x) * Di i i_1 χ (ep m • x) * (f x * f x))) = ed U g g x
    have d := fun i k => ((hd_Di s' i k).mul (hd_Di h.1 i k)).di sg
    --> d : ∀ (i : Fin 5) (k : Fin 3), (Di i k fun x => χ (ep m • x) * f x) = fun x => Di i k (fun x => χ (ep m • x)) x * f x + χ (ep m • x) * Di i k f x
    have e : ∀ i k, Di i k (fun x => χ (ep m•x)) x=ep m*Di i k χ (ep m•x) := by simp [Di,fderiv_comp_smul]
    simp only [ed,g,d,e,Fin.sum_univ_five,Fin.sum_univ_three]; ring
  --> H : HV (ed U g g) (u m + ∑ i, ∑ i_1, ep m * (v i i_1 m + ep m / 2 * w i i_1 m))
  rw [← H.2] at l
  --> l : ∫ (x : XX 5), ed U g g x < 0
  have I := (dc_sq sg.continuous cg).i0
  --> I : Integrable (fun x => g x ^ 2) volume
  have pg : Pauli 3 g := fun i j a b x => by simp only [g,p i j a b,← sy (Equiv.swap i j) (ep m•x),mul_neg]; /-> i j : Fin 5;  a : i ≠ j;  b : ↑i < 3 ↔ ↑j < 3;  x : Fin 5 → Space  ⊢ -(χ (ep m • x ∘ ⇑(Equiv.swap i j)) * f x) = -(χ ((ep m • x) ∘ ⇑(Equiv.swap i j)) * f x) -/ rfl
  have H := H.1; clear_value g
  --> H : Integrable (ed U g g) volume
  have N : 0<∫ x, g x^2 := by
    obtain ⟨x,e⟩ : ∃ x, g x≠0 := by by_contra! z; /-> z : ∀ (x : XX 5), g x = 0  ⊢ False -/ simp [funext z,ed,Di] at l
    exact integral_pos_of_integrable_nonneg_nonzero (x:=x) (sg.continuous.pow 2) I (fun _ => sq_nonneg _) (by simpa)
  obtain ⟨r,r0,e⟩ : ∃ r>0, r^2*∫ x, g x^2=1 := ⟨(√_)⁻¹,inv_pos.2 (sqrt_pos.2 N),by rw [inv_pow,sq_sqrt N.le,inv_mul_cancel₀ N.ne']⟩
  refine ⟨fun x => r*g x,⟨by fun_prop,cg.mul_left,fun i j a b x => by simp [pg i j a b],by simpa only [mul_pow,integral_const_mul]⟩,?_⟩
  --> ⊢ ((molecule 5 3 nuclei).energy fun x => r * g x) < U
  rw [Particles.energy,((((HV.of H).add ((HV.of I).sm U)).sm (r^2)).eq fun x => ?_).2]
  --> ⊢ r ^ 2 * ((∫ (x : XX 5), ed U g g x) + U * ∫ (x : XX 5), g x ^ 2) < U
  · linear_combination U*e+mul_neg_of_pos_of_neg (pow_pos r0 2) l
  --> x : XX 5
  --> ⊢ r ^ 2 * (ed U g g x + U * g x ^ 2) = kinetic (molecule 5 3 nuclei).mass (fun x => r * g x) x + (molecule 5 3 nuclei).potential x * (r * g x) ^ 2
  change _=∑ i, ∑ k, Di i k (fun x => r*g x) x^2/(2*1)+Vp x*_
  --> ⊢ r ^ 2 * (ed U g g x + U * g x ^ 2) = ∑ i, ∑ k, Di i k (fun x => r * g x) x ^ 2 / (2 * 1) + Vp x * (r * g x) ^ 2
  simp only [Di_sm sg,ed,Fin.sum_univ_five,Fin.sum_univ_three]; ring
end PartU
noncomputable section PartV
open MeasureTheory Real Filter Topology Matrix Numerics
lemma ex5 {A B : Mat} (_ : A 0 0=B 0 0) (_ : A 0 1=B 0 1) (_ : A 0 2=B 0 2) (_ : A 0 3=B 0 3) (_ : A 0 4=B 0 4) (_ : A 1 0=B 1 0) (_ : A 1 1=B 1 1) (_ : A 1 2=B 1 2) (_ : A 1 3=B 1 3) (_ : A 1 4=B 1 4) (_ : A 2 0=B 2 0) (_ : A 2 1=B 2 1) (_ : A 2 2=B 2 2) (_ : A 2 3=B 2 3) (_ : A 2 4=B 2 4) (_ : A 3 0=B 3 0) (_ : A 3 1=B 3 1) (_ : A 3 2=B 3 2) (_ : A 3 3=B 3 3) (_ : A 3 4=B 3 4) (_ : A 4 0=B 4 0) (_ : A 4 1=B 4 1) (_ : A 4 2=B 4 2) (_ : A 4 3=B 4 3) (_ : A 4 4=B 4 4) : A=B := by
  ext i j; have k : ∀ i : Fin 5, i=0∨i=1∨i=2∨i=3∨i=4 := by decide
  --> i j : Fin 5  ⊢ A i j = B i j
  rcases k i with rfl|rfl|rfl|rfl|rfl <;> rcases k j with rfl|rfl|rfl|rfl|rfl <;> assumption
def Sy (c00 c10 c11 c20 c21 c22 c30 c31 c32 c33 c40 c41 c42 c43 c44 : ℝ) : Mat := !![c00,c10,c20,c30,c40;c10,c11,c21,c31,c41;c20,c21,c22,c32,c42;c30,c31,c32,c33,c43;c40,c41,c42,c43,c44]
lemma ldl {b00 b10 b11 b20 b21 b22 b30 b31 b32 b33 b40 b41 b42 b43 b44 d0 r0 u10 w10 d1 r1 u20 w20 u21 w21 d2 r2 u30 w30 u31 w31 u32 w32 d3 r3 u40 w40 u41 w41 u42 w42 u43 w43 d4 r4 c44 c43 c33 c42 c32 c22 c41 c31 c21 c11 c40 c30 c20 c10 c00 : ℝ} (P : Pd (Sy b00 b10 b11 b20 b21 b22 b30 b31 b32 b33 b40 b41 b42 b43 b44)) (hd0 : d0=b00) (hr0 : r0=1/d0) (hu10 : u10=b10) (hw10 : w10=u10*r0) (hd1 : d1=b11 - u10*w10) (hr1 : r1=1/d1) (hu20 : u20=b20) (hw20 : w20=u20*r0) (hu21 : u21=b21 - u20*w10) (hw21 : w21=u21*r1) (hd2 : d2=b22 - u20*w20 - u21*w21) (hr2 : r2=1/d2) (hu30 : u30=b30) (hw30 : w30=u30*r0) (hu31 : u31=b31 - u30*w10) (hw31 : w31=u31*r1) (hu32 : u32=b32 - u30*w20 - u31*w21) (hw32 : w32=u32*r2) (hd3 : d3=b33 - u30*w30 - u31*w31 - u32*w32) (hr3 : r3=1/d3) (hu40 : u40=b40) (hw40 : w40=u40*r0) (hu41 : u41=b41 - u40*w10) (hw41 : w41=u41*r1) (hu42 : u42=b42 - u40*w20 - u41*w21) (hw42 : w42=u42*r2) (hu43 : u43=b43 - u40*w30 - u41*w31 - u42*w32) (hw43 : w43=u43*r3) (hd4 : d4=b44 - u40*w40 - u41*w41 - u42*w42 - u43*w43) (hr4 : r4=1/d4) (hc44 : c44=r4) (hc43 : c43=-(c44*w43)) (hc33 : c33=r3 - c43*w43) (hc42 : c42=-(c43*w32 + c44*w42)) (hc32 : c32=-(c33*w32 + c43*w42)) (hc22 : c22=r2 - c32*w32 - c42*w42) (hc41 : c41=-(c42*w21 + c43*w31 + c44*w41)) (hc31 : c31=-(c32*w21 + c33*w31 + c43*w41)) (hc21 : c21=-(c22*w21 + c32*w31 + c42*w41)) (hc11 : c11=r1 - c21*w21 - c31*w31 - c41*w41) (hc40 : c40=-(c41*w10 + c42*w20 + c43*w30 + c44*w40)) (hc30 : c30=-(c31*w10 + c32*w20 + c33*w30 + c43*w40)) (hc20 : c20=-(c21*w10 + c22*w20 + c32*w30 + c42*w40)) (hc10 : c10=-(c11*w10 + c21*w20 + c31*w30 + c41*w40)) (hc00 : c00=r0 - c10*w10 - c20*w20 - c30*w30 - c40*w40) : Sy b00 b10 b11 b20 b21 b22 b30 b31 b32 b33 b40 b41 b42 b43 b44*Sy c00 c10 c11 c20 c21 c22 c30 c31 c32 c33 c40 c41 c42 c43 c44=1 ∧ (Sy b00 b10 b11 b20 b21 b22 b30 b31 b32 b33 b40 b41 b42 b43 b44).det=d0*d1*d2*d3*d4 := by
  obtain rfl : b00=d0+0 := by linear_combination -hd0
  --> ⊢ Sy (d0 + 0) b10 b11 b20 b21 b22 b30 b31 b32 b33 b40 b41 b42 b43 b44 * … = 1 ∧ det (Sy (d0 + 0) b10 b11 b20 b21 b22 b30 b31 b32 b33 b40 b41 b42 b43 b44) = d0 * d1 * d2 * d3 * d4
  clear hd0
  have p0 : 0<d0 := (P.pos (y:=![1,0,0,0,0]) fun h => one_ne_zero (congrFun h 0)).trans_eq (by simp only [Sy,dotProduct,mulVec,Fin.sum_univ_five,of_apply,Matrix.cons_val]; /-> ⊢ 1 * ((d0 + 0) * 1 + b10 * 0 + b20 * 0 + b30 * 0 + b40 * 0) + 0 * (b10 * 1 + b11 * 0 + b21 * 0 + b31 * 0 + b41 * 0) + 0 * (b20 * 1 + b21 * 0 + b22 * 0 + b32 * 0 + b42 * 0) + 0 * (b30 * 1 + b31 * 0 + b32 * 0 + b33 * 0 + b43 * 0) + 0 * (b40 * 1 + b41 * 0 + b42 * 0 + b43 * 0 + b44 * 0) = d0 -/ ring)
  obtain rfl : u10=w10*d0 := by rw [hw10,hr0]; /-> ⊢ u10 = u10 * (1 / d0) * d0 -/ field_simp
  subst b10; clear hw10
  --> P : Pd (Sy (d0 + 0) (w10 * d0) b11 b20 b21 b22 b30 b31 b32 b33 b40 b41 b42 b43 b44)
  --> ⊢ Sy (d0 + 0) (w10 * d0) b11 b20 b21 b22 b30 b31 b32 b33 b40 b41 b42 b43 b44 * … = 1 ∧ det (Sy (d0 + 0) (w10 * d0) b11 b20 b21 b22 b30 b31 b32 b33 b40 b41 b42 b43 b44) = d0 * d1 * d2 * d3 * d4
  obtain rfl : b11=d1+w10*d0*w10+0 := by linear_combination -hd1
  --> ⊢ Sy (d0 + 0) (w10 * d0) (d1 + w10 * d0 * w10 + 0) b20 b21 b22 b30 b31 b32 b33 b40 b41 b42 b43 b44 * … = 1 ∧ det (Sy (d0 + 0) (w10 * d0) (d1 + w10 * d0 * w10 + 0) b20 b21 b22 b30 b31 b32 b33 b40 b41 b42 b43 b44) = d0 * d1 * d2 * d3 * d4
  clear hd1
  have p1 : 0<d1 := (P.pos (y:=![(-(1*w10)),1,0,0,0]) fun h => one_ne_zero (congrFun h 1)).trans_eq (by simp only [Sy,dotProduct,mulVec,Fin.sum_univ_five,of_apply,Matrix.cons_val]; /-> ⊢ -(1 * w10) * ((d0 + 0) * -(1 * w10) + w10 * d0 * 1 + b20 * 0 + b30 * 0 + b40 * 0) + 1 * (w10 * d0 * -(1 * w10) + (d1 + w10 * d0 * w10 + 0) * 1 + b21 * 0 + b31 * 0 + b41 * 0) + 0 * (b20 * -(1 * w10) + b21 * 1 + b22 * 0 + b32 * 0 + b42 * 0) + 0 * (b30 * -(1 * w10) + b31 * 1 + b32 * 0 + b33 * 0 + b43 * 0) + 0 * (b40 * -(1 * w10) + b41 * 1 + b42 * 0 + b43 * 0 + b44 * 0) = d1 -/ ring)
  obtain rfl : u20=w20*d0 := by rw [hw20,hr0]; /-> ⊢ u20 = u20 * (1 / d0) * d0 -/ field_simp
  subst b20; clear hw20
  --> P : Pd (Sy (d0 + 0) (w10 * d0) (d1 + w10 * d0 * w10 + 0) (w20 * d0) b21 b22 b30 b31 b32 b33 b40 b41 b42 b43 b44)
  --> ⊢ Sy (d0 + 0) (w10 * d0) (d1 + w10 * d0 * w10 + 0) (w20 * d0) b21 b22 b30 b31 b32 b33 b40 b41 b42 b43 b44 * … = 1 ∧ det (Sy (d0 + 0) (w10 * d0) (d1 + w10 * d0 * w10 + 0) (w20 * d0) b21 b22 b30 b31 b32 b33 b40 b41 b42 b43 b44) = d0 * d1 * d2 * d3 * d4
  obtain rfl : b21=u21+w20*d0*w10 := by linear_combination -hu21
  --> ⊢ Sy (d0 + 0) (w10 * d0) (d1 + w10 * d0 * w10 + 0) (w20 * d0) (u21 + w20 * d0 * w10) b22 b30 b31 b32 b33 b40 b41 b42 b43 b44 * … = 1 ∧ det (Sy (d0 + 0) (w10 * d0) (d1 + w10 * d0 * w10 + 0) (w20 * d0) (u21 + w20 * d0 * w10) b22 b30 b31 b32 b33 b40 b41 b42 b43 b44) = d0 * d1 * d2 * d3 * d4
  obtain rfl : u21=w21*d1 := by rw [hw21,hr1]; /-> ⊢ u21 = u21 * (1 / d1) * d1 -/ field_simp
  --> ⊢ Sy (d0 + 0) (w10 * d0) (d1 + w10 * d0 * w10 + 0) (w20 * d0) (w21 * d1 + w20 * d0 * w10) b22 b30 b31 b32 b33 b40 b41 b42 b43 b44 * … = 1 ∧ det (Sy (d0 + 0) (w10 * d0) (d1 + w10 * d0 * w10 + 0) (w20 * d0) (w21 * d1 + w20 * d0 * w10) b22 b30 b31 b32 b33 b40 b41 b42 b43 b44) = d0 * d1 * d2 * d3 * d4
  clear hu21 hw21
  obtain rfl : b22=d2+w20*d0*w20+w21*d1*w21+0 := by linear_combination -hd2
  --> ⊢ Sy (d0 + 0) (w10 * d0) (d1 + w10 * d0 * w10 + 0) (w20 * d0) (w21 * d1 + w20 * d0 * w10) (d2 + w20 * d0 * w20 + w21 * d1 * w21 + 0) b30 b31 b32 b33 b40 b41 b42 b43 b44 * … = 1 ∧ det (Sy (d0 + 0) (w10 * d0) (d1 + w10 * d0 * w10 + 0) (w20 * d0) (w21 * d1 + w20 * d0 * w10) (d2 + w20 * d0 * w20 + w21 * d1 * w21 + 0) b30 b31 b32 b33 b40 b41 b42 b43 b44) = d0 * d1 * d2 * d3 * d4
  clear hd2
  have p2 : 0<d2 := (P.pos (y:=![(-((-(1*w21))*w10 + 1*w20)),(-(1*w21)),1,0,0]) fun h => one_ne_zero (congrFun h 2)).trans_eq (by simp only [Sy,dotProduct,mulVec,Fin.sum_univ_five,of_apply,Matrix.cons_val]; ring)
  obtain rfl : u30=w30*d0 := by rw [hw30,hr0]; /-> ⊢ u30 = u30 * (1 / d0) * d0 -/ field_simp
  subst b30; clear hw30
  --> P : Pd (Sy (d0 + 0) (w10 * d0) (d1 + w10 * d0 * w10 + 0) (w20 * d0) (w21 * d1 + w20 * d0 * w10) … (w30 * d0) b31 b32 b33 b40 b41 b42 b43 b44)
  --> ⊢ Sy (d0 + 0) (w10 * d0) (d1 + w10 * d0 * w10 + 0) (w20 * d0) (w21 * d1 + w20 * d0 * w10) … (w30 * d0) b31 b32 b33 b40 b41 b42 b43 b44 * … = 1 ∧ det (Sy (d0 + 0) (w10 * d0) (d1 + w10 * d0 * w10 + 0) (w20 * d0) (w21 * d1 + w20 * d0 * w10) … (w30 * d0) b31 b32 b33 b40 b41 b42 b43 b44) = d0 * d1 * d2 * d3 * d4
  obtain rfl : b31=u31+w30*d0*w10 := by linear_combination -hu31
  --> ⊢ Sy (d0 + 0) (w10 * d0) (d1 + w10 * d0 * w10 + 0) (w20 * d0) (w21 * d1 + w20 * d0 * w10) … (w30 * d0) (u31 + w30 * d0 * w10) b32 b33 b40 b41 b42 b43 b44 * … = 1 ∧ det (Sy (d0 + 0) (w10 * d0) (d1 + w10 * d0 * w10 + 0) (w20 * d0) (w21 * d1 + w20 * d0 * w10) … (w30 * d0) (u31 + w30 * d0 * w10) b32 b33 b40 b41 b42 b43 b44) = d0 * d1 * d2 * d3 * d4
  obtain rfl : u31=w31*d1 := by rw [hw31,hr1]; /-> ⊢ u31 = u31 * (1 / d1) * d1 -/ field_simp
  --> ⊢ Sy (d0 + 0) (w10 * d0) (d1 + w10 * d0 * w10 + 0) (w20 * d0) (w21 * d1 + w20 * d0 * w10) … (w30 * d0) (w31 * d1 + w30 * d0 * w10) b32 b33 b40 b41 b42 b43 b44 * … = 1 ∧ det (Sy (d0 + 0) (w10 * d0) (d1 + w10 * d0 * w10 + 0) (w20 * d0) (w21 * d1 + w20 * d0 * w10) … (w30 * d0) (w31 * d1 + w30 * d0 * w10) b32 b33 b40 b41 b42 b43 b44) = d0 * d1 * d2 * d3 * d4
  clear hu31 hw31
  obtain rfl : b32=u32+w30*d0*w20+w31*d1*w21 := by linear_combination -hu32
  obtain rfl : u32=w32*d2 := by rw [hw32,hr2]; /-> ⊢ u32 = u32 * (1 / d2) * d2 -/ field_simp
  clear hu32 hw32
  obtain rfl : b33=d3+w30*d0*w30+w31*d1*w31+w32*d2*w32+0 := by linear_combination -hd3
  clear hd3
  have p3 : 0<d3 := (P.pos (y:=![(-((-((-(1*w32))*w21 + 1*w31))*w10 + (-(1*w32))*w20 + 1*w30)),(-((-(1*w32))*w21 + 1*w31)),(-(1*w32)),1,0]) fun h => one_ne_zero (congrFun h 3)).trans_eq (by simp only [Sy,dotProduct,mulVec,Fin.sum_univ_five,of_apply,Matrix.cons_val]; ring)
  obtain rfl : u40=w40*d0 := by rw [hw40,hr0]; /-> ⊢ u40 = u40 * (1 / d0) * d0 -/ field_simp
  subst b40; clear hw40
  --> P : Pd (Sy (d0 + 0) (w10 * d0) (d1 + w10 * d0 * w10 + 0) (w20 * d0) (w21 * d1 + w20 * d0 * w10) … (w30 * d0) (w31 * d1 + w30 * d0 * w10) … … (w40 * d0) b41 b42 b43 b44)
  --> ⊢ (long)
  obtain rfl : b41=u41+w40*d0*w10 := by linear_combination -hu41
  obtain rfl : u41=w41*d1 := by rw [hw41,hr1]; /-> ⊢ u41 = u41 * (1 / d1) * d1 -/ field_simp
  clear hu41 hw41
  obtain rfl : b42=u42+w40*d0*w20+w41*d1*w21 := by linear_combination -hu42
  obtain rfl : u42=w42*d2 := by rw [hw42,hr2]; /-> ⊢ u42 = u42 * (1 / d2) * d2 -/ field_simp
  clear hu42 hw42
  obtain rfl : b43=u43+w40*d0*w30+w41*d1*w31+w42*d2*w32 := by linear_combination -hu43
  obtain rfl : u43=w43*d3 := by rw [hw43,hr3]; /-> ⊢ u43 = u43 * (1 / d3) * d3 -/ field_simp
  clear hu43 hw43
  obtain rfl : b44=d4+w40*d0*w40+w41*d1*w41+w42*d2*w42+w43*d3*w43+0 := by linear_combination -hd4
  clear hd4
  have p4 : 0<d4 := (P.pos (y:=![(-((-((-((-(1*w43))*w32 + 1*w42))*w21 + (-(1*w43))*w31 + 1*w41))*w10 + (-((-(1*w43))*w32 + 1*w42))*w20 + (-(1*w43))*w30 + 1*w40)),(-((-((-(1*w43))*w32 + 1*w42))*w21 + (-(1*w43))*w31 + 1*w41)),(-((-(1*w43))*w32 + 1*w42)),(-(1*w43)),1]) fun h => one_ne_zero (congrFun h 4)).trans_eq (by simp only [Sy,dotProduct,mulVec,Fin.sum_univ_five,of_apply,Matrix.cons_val]; ring)
  clear P; constructor
  · skip
    let N : Mat := !![1,0,0,0,0;w10,1,0,0,0;w20,w21,1,0,0;w30,w31,w32,1,0;w40,w41,w42,w43,1]
    have e : Nᵀ*(Sy c00 c10 c11 c20 c21 c22 c30 c31 c32 c33 c40 c41 c42 c43 c44*N)=diagonal ![r0,r1,r2,r3,r4] := by
      apply ex5 <;> simp only [Matrix.mul_apply,Fin.sum_univ_five,transpose_apply,N,Sy,of_apply,Matrix.cons_val,diagonal_apply,Fin.reduceEq,if_true,if_false]
      --> ⊢ 1 * (c00 * 1 + c10 * w10 + c20 * w20 + c30 * w30 + c40 * w40) + w10 * (c10 * 1 + c11 * w10 + c21 * w20 + c31 * w30 + c41 * w40) + w20 * (c20 * 1 + c21 * w10 + c22 * w20 + c32 * w30 + c42 * w40) + w30 * (c30 * 1 + c31 * w10 + c32 * w20 + c33 * w30 + c43 * w40) + w40 * (c40 * 1 + c41 * w10 + c42 * w20 + c43 * w30 + c44 * w40) = r0
      · linear_combination hc00+w10*hc10+w20*hc20+w30*hc30+w40*hc40
      --> ⊢ 1 * (c00 * 0 + c10 * 1 + c20 * w21 + c30 * w31 + c40 * w41) + w10 * (c10 * 0 + c11 * 1 + c21 * w21 + c31 * w31 + c41 * w41) + w20 * (c20 * 0 + c21 * 1 + c22 * w21 + c32 * w31 + c42 * w41) + w30 * (c30 * 0 + c31 * 1 + c32 * w21 + c33 * w31 + c43 * w41) + w40 * (c40 * 0 + c41 * 1 + c42 * w21 + c43 * w31 + c44 * w41) = 0
      · linear_combination hc10+w21*hc20+w31*hc30+w41*hc40
      --> ⊢ 1 * (c00 * 0 + c10 * 0 + c20 * 1 + c30 * w32 + c40 * w42) + w10 * (c10 * 0 + c11 * 0 + c21 * 1 + c31 * w32 + c41 * w42) + w20 * (c20 * 0 + c21 * 0 + c22 * 1 + c32 * w32 + c42 * w42) + w30 * (c30 * 0 + c31 * 0 + c32 * 1 + c33 * w32 + c43 * w42) + w40 * (c40 * 0 + c41 * 0 + c42 * 1 + c43 * w32 + c44 * w42) = 0
      · linear_combination hc20+w32*hc30+w42*hc40
      --> ⊢ 1 * (c00 * 0 + c10 * 0 + c20 * 0 + c30 * 1 + c40 * w43) + w10 * (c10 * 0 + c11 * 0 + c21 * 0 + c31 * 1 + c41 * w43) + w20 * (c20 * 0 + c21 * 0 + c22 * 0 + c32 * 1 + c42 * w43) + w30 * (c30 * 0 + c31 * 0 + c32 * 0 + c33 * 1 + c43 * w43) + w40 * (c40 * 0 + c41 * 0 + c42 * 0 + c43 * 1 + c44 * w43) = 0
      · linear_combination hc30+w43*hc40
      --> ⊢ 1 * (c00 * 0 + c10 * 0 + c20 * 0 + c30 * 0 + c40 * 1) + w10 * (c10 * 0 + c11 * 0 + c21 * 0 + c31 * 0 + c41 * 1) + w20 * (c20 * 0 + c21 * 0 + c22 * 0 + c32 * 0 + c42 * 1) + w30 * (c30 * 0 + c31 * 0 + c32 * 0 + c33 * 0 + c43 * 1) + w40 * (c40 * 0 + c41 * 0 + c42 * 0 + c43 * 0 + c44 * 1) = 0
      · linear_combination hc40
      --> ⊢ 0 * (c00 * 1 + c10 * w10 + c20 * w20 + c30 * w30 + c40 * w40) + 1 * (c10 * 1 + c11 * w10 + c21 * w20 + c31 * w30 + c41 * w40) + w21 * (c20 * 1 + c21 * w10 + c22 * w20 + c32 * w30 + c42 * w40) + w31 * (c30 * 1 + c31 * w10 + c32 * w20 + c33 * w30 + c43 * w40) + w41 * (c40 * 1 + c41 * w10 + c42 * w20 + c43 * w30 + c44 * w40) = 0
      · linear_combination hc10+w21*hc20+w31*hc30+w41*hc40
      --> ⊢ 0 * (c00 * 0 + c10 * 1 + c20 * w21 + c30 * w31 + c40 * w41) + 1 * (c10 * 0 + c11 * 1 + c21 * w21 + c31 * w31 + c41 * w41) + w21 * (c20 * 0 + c21 * 1 + c22 * w21 + c32 * w31 + c42 * w41) + w31 * (c30 * 0 + c31 * 1 + c32 * w21 + c33 * w31 + c43 * w41) + w41 * (c40 * 0 + c41 * 1 + c42 * w21 + c43 * w31 + c44 * w41) = r1
      · linear_combination hc11+w21*hc21+w31*hc31+w41*hc41
      --> ⊢ 0 * (c00 * 0 + c10 * 0 + c20 * 1 + c30 * w32 + c40 * w42) + 1 * (c10 * 0 + c11 * 0 + c21 * 1 + c31 * w32 + c41 * w42) + w21 * (c20 * 0 + c21 * 0 + c22 * 1 + c32 * w32 + c42 * w42) + w31 * (c30 * 0 + c31 * 0 + c32 * 1 + c33 * w32 + c43 * w42) + w41 * (c40 * 0 + c41 * 0 + c42 * 1 + c43 * w32 + c44 * w42) = 0
      · linear_combination hc21+w32*hc31+w42*hc41
      --> ⊢ 0 * (c00 * 0 + c10 * 0 + c20 * 0 + c30 * 1 + c40 * w43) + 1 * (c10 * 0 + c11 * 0 + c21 * 0 + c31 * 1 + c41 * w43) + w21 * (c20 * 0 + c21 * 0 + c22 * 0 + c32 * 1 + c42 * w43) + w31 * (c30 * 0 + c31 * 0 + c32 * 0 + c33 * 1 + c43 * w43) + w41 * (c40 * 0 + c41 * 0 + c42 * 0 + c43 * 1 + c44 * w43) = 0
      · linear_combination hc31+w43*hc41
      --> ⊢ 0 * (c00 * 0 + c10 * 0 + c20 * 0 + c30 * 0 + c40 * 1) + 1 * (c10 * 0 + c11 * 0 + c21 * 0 + c31 * 0 + c41 * 1) + w21 * (c20 * 0 + c21 * 0 + c22 * 0 + c32 * 0 + c42 * 1) + w31 * (c30 * 0 + c31 * 0 + c32 * 0 + c33 * 0 + c43 * 1) + w41 * (c40 * 0 + c41 * 0 + c42 * 0 + c43 * 0 + c44 * 1) = 0
      · linear_combination hc41
      --> ⊢ 0 * (c00 * 1 + c10 * w10 + c20 * w20 + c30 * w30 + c40 * w40) + 0 * (c10 * 1 + c11 * w10 + c21 * w20 + c31 * w30 + c41 * w40) + 1 * (c20 * 1 + c21 * w10 + c22 * w20 + c32 * w30 + c42 * w40) + w32 * (c30 * 1 + c31 * w10 + c32 * w20 + c33 * w30 + c43 * w40) + w42 * (c40 * 1 + c41 * w10 + c42 * w20 + c43 * w30 + c44 * w40) = 0
      · linear_combination hc20+w32*hc30+w42*hc40
      --> ⊢ 0 * (c00 * 0 + c10 * 1 + c20 * w21 + c30 * w31 + c40 * w41) + 0 * (c10 * 0 + c11 * 1 + c21 * w21 + c31 * w31 + c41 * w41) + 1 * (c20 * 0 + c21 * 1 + c22 * w21 + c32 * w31 + c42 * w41) + w32 * (c30 * 0 + c31 * 1 + c32 * w21 + c33 * w31 + c43 * w41) + w42 * (c40 * 0 + c41 * 1 + c42 * w21 + c43 * w31 + c44 * w41) = 0
      · linear_combination hc21+w32*hc31+w42*hc41
      --> ⊢ 0 * (c00 * 0 + c10 * 0 + c20 * 1 + c30 * w32 + c40 * w42) + 0 * (c10 * 0 + c11 * 0 + c21 * 1 + c31 * w32 + c41 * w42) + 1 * (c20 * 0 + c21 * 0 + c22 * 1 + c32 * w32 + c42 * w42) + w32 * (c30 * 0 + c31 * 0 + c32 * 1 + c33 * w32 + c43 * w42) + w42 * (c40 * 0 + c41 * 0 + c42 * 1 + c43 * w32 + c44 * w42) = r2
      · linear_combination hc22+w32*hc32+w42*hc42
      --> ⊢ 0 * (c00 * 0 + c10 * 0 + c20 * 0 + c30 * 1 + c40 * w43) + 0 * (c10 * 0 + c11 * 0 + c21 * 0 + c31 * 1 + c41 * w43) + 1 * (c20 * 0 + c21 * 0 + c22 * 0 + c32 * 1 + c42 * w43) + w32 * (c30 * 0 + c31 * 0 + c32 * 0 + c33 * 1 + c43 * w43) + w42 * (c40 * 0 + c41 * 0 + c42 * 0 + c43 * 1 + c44 * w43) = 0
      · linear_combination hc32+w43*hc42
      --> ⊢ 0 * (c00 * 0 + c10 * 0 + c20 * 0 + c30 * 0 + c40 * 1) + 0 * (c10 * 0 + c11 * 0 + c21 * 0 + c31 * 0 + c41 * 1) + 1 * (c20 * 0 + c21 * 0 + c22 * 0 + c32 * 0 + c42 * 1) + w32 * (c30 * 0 + c31 * 0 + c32 * 0 + c33 * 0 + c43 * 1) + w42 * (c40 * 0 + c41 * 0 + c42 * 0 + c43 * 0 + c44 * 1) = 0
      · linear_combination hc42
      --> ⊢ 0 * (c00 * 1 + c10 * w10 + c20 * w20 + c30 * w30 + c40 * w40) + 0 * (c10 * 1 + c11 * w10 + c21 * w20 + c31 * w30 + c41 * w40) + 0 * (c20 * 1 + c21 * w10 + c22 * w20 + c32 * w30 + c42 * w40) + 1 * (c30 * 1 + c31 * w10 + c32 * w20 + c33 * w30 + c43 * w40) + w43 * (c40 * 1 + c41 * w10 + c42 * w20 + c43 * w30 + c44 * w40) = 0
      · linear_combination hc30+w43*hc40
      --> ⊢ 0 * (c00 * 0 + c10 * 1 + c20 * w21 + c30 * w31 + c40 * w41) + 0 * (c10 * 0 + c11 * 1 + c21 * w21 + c31 * w31 + c41 * w41) + 0 * (c20 * 0 + c21 * 1 + c22 * w21 + c32 * w31 + c42 * w41) + 1 * (c30 * 0 + c31 * 1 + c32 * w21 + c33 * w31 + c43 * w41) + w43 * (c40 * 0 + c41 * 1 + c42 * w21 + c43 * w31 + c44 * w41) = 0
      · linear_combination hc31+w43*hc41
      --> ⊢ 0 * (c00 * 0 + c10 * 0 + c20 * 1 + c30 * w32 + c40 * w42) + 0 * (c10 * 0 + c11 * 0 + c21 * 1 + c31 * w32 + c41 * w42) + 0 * (c20 * 0 + c21 * 0 + c22 * 1 + c32 * w32 + c42 * w42) + 1 * (c30 * 0 + c31 * 0 + c32 * 1 + c33 * w32 + c43 * w42) + w43 * (c40 * 0 + c41 * 0 + c42 * 1 + c43 * w32 + c44 * w42) = 0
      · linear_combination hc32+w43*hc42
      --> ⊢ 0 * (c00 * 0 + c10 * 0 + c20 * 0 + c30 * 1 + c40 * w43) + 0 * (c10 * 0 + c11 * 0 + c21 * 0 + c31 * 1 + c41 * w43) + 0 * (c20 * 0 + c21 * 0 + c22 * 0 + c32 * 1 + c42 * w43) + 1 * (c30 * 0 + c31 * 0 + c32 * 0 + c33 * 1 + c43 * w43) + w43 * (c40 * 0 + c41 * 0 + c42 * 0 + c43 * 1 + c44 * w43) = r3
      · linear_combination hc33+w43*hc43
      --> ⊢ 0 * (c00 * 0 + c10 * 0 + c20 * 0 + c30 * 0 + c40 * 1) + 0 * (c10 * 0 + c11 * 0 + c21 * 0 + c31 * 0 + c41 * 1) + 0 * (c20 * 0 + c21 * 0 + c22 * 0 + c32 * 0 + c42 * 1) + 1 * (c30 * 0 + c31 * 0 + c32 * 0 + c33 * 0 + c43 * 1) + w43 * (c40 * 0 + c41 * 0 + c42 * 0 + c43 * 0 + c44 * 1) = 0
      · linear_combination hc43
      --> ⊢ 0 * (c00 * 1 + c10 * w10 + c20 * w20 + c30 * w30 + c40 * w40) + 0 * (c10 * 1 + c11 * w10 + c21 * w20 + c31 * w30 + c41 * w40) + 0 * (c20 * 1 + c21 * w10 + c22 * w20 + c32 * w30 + c42 * w40) + 0 * (c30 * 1 + c31 * w10 + c32 * w20 + c33 * w30 + c43 * w40) + 1 * (c40 * 1 + c41 * w10 + c42 * w20 + c43 * w30 + c44 * w40) = 0
      · linear_combination hc40
      --> ⊢ 0 * (c00 * 0 + c10 * 1 + c20 * w21 + c30 * w31 + c40 * w41) + 0 * (c10 * 0 + c11 * 1 + c21 * w21 + c31 * w31 + c41 * w41) + 0 * (c20 * 0 + c21 * 1 + c22 * w21 + c32 * w31 + c42 * w41) + 0 * (c30 * 0 + c31 * 1 + c32 * w21 + c33 * w31 + c43 * w41) + 1 * (c40 * 0 + c41 * 1 + c42 * w21 + c43 * w31 + c44 * w41) = 0
      · linear_combination hc41
      --> ⊢ 0 * (c00 * 0 + c10 * 0 + c20 * 1 + c30 * w32 + c40 * w42) + 0 * (c10 * 0 + c11 * 0 + c21 * 1 + c31 * w32 + c41 * w42) + 0 * (c20 * 0 + c21 * 0 + c22 * 1 + c32 * w32 + c42 * w42) + 0 * (c30 * 0 + c31 * 0 + c32 * 1 + c33 * w32 + c43 * w42) + 1 * (c40 * 0 + c41 * 0 + c42 * 1 + c43 * w32 + c44 * w42) = 0
      · linear_combination hc42
      --> ⊢ 0 * (c00 * 0 + c10 * 0 + c20 * 0 + c30 * 1 + c40 * w43) + 0 * (c10 * 0 + c11 * 0 + c21 * 0 + c31 * 1 + c41 * w43) + 0 * (c20 * 0 + c21 * 0 + c22 * 0 + c32 * 1 + c42 * w43) + 0 * (c30 * 0 + c31 * 0 + c32 * 0 + c33 * 1 + c43 * w43) + 1 * (c40 * 0 + c41 * 0 + c42 * 0 + c43 * 1 + c44 * w43) = 0
      · linear_combination hc43
      --> ⊢ 0 * (c00 * 0 + c10 * 0 + c20 * 0 + c30 * 0 + c40 * 1) + 0 * (c10 * 0 + c11 * 0 + c21 * 0 + c31 * 0 + c41 * 1) + 0 * (c20 * 0 + c21 * 0 + c22 * 0 + c32 * 0 + c42 * 1) + 0 * (c30 * 0 + c31 * 0 + c32 * 0 + c33 * 0 + c43 * 1) + 1 * (c40 * 0 + c41 * 0 + c42 * 0 + c43 * 0 + c44 * 1) = r4
      · linear_combination hc44
    have z : diagonal ![d0,d1,d2,d3,d4]*diagonal ![r0,r1,r2,r3,r4]=(1:Mat) := by
      rw [diagonal_mul_diagonal,← diagonal_one]; congr 1; ext i; /-> i : Fin (Nat.succ 0).succ.succ.succ.succ  ⊢ ![d0, d1, d2, d3, d4] i * ![r0, r1, r2, r3, r4] i = 1 -/ fin_cases i <;> simp [hr0,hr1,hr2,hr3,hr4,p0.ne',p1.ne',p2.ne',p3.ne',p4.ne']
    rw [← e,← Matrix.mul_assoc,← Matrix.mul_assoc,mul_eq_one_comm,← Matrix.mul_assoc] at z
    --> z : N * (diagonal ![d0, d1, d2, d3, d4] * Nᵀ) * Sy c00 c10 c11 c20 c21 c22 c30 c31 c32 c33 c40 c41 c42 c43 c44 = 1
    --> ⊢ (long)
    refine Eq.trans (congrArg (·*_) ?_) z
    apply ex5 <;> rw [Matrix.mul_apply] <;> simp only [diagonal_mul,Fin.sum_univ_five,transpose_apply,N,Sy,of_apply,Matrix.cons_val] <;> ring
  let L : Mat := !![1,w10,w20,w30,w40;0,1,w21,w31,w41;0,0,1,w32,w42;0,0,0,1,w43;0,0,0,0,1]
  have l : L.det=1 := by rw [det_of_upperTriangular (by intro i j h; fin_cases i <;> fin_cases j <;> first | exact absurd h (by decide) | rfl)]; /-> ⊢ ∏ i, L i i = 1 -/ simp [L,Fin.prod_univ_five]
  trans (Lᵀ*diagonal ![d0,d1,d2,d3,d4]*L).det
  · refine congrArg det ?_; apply ex5 <;> rw [Matrix.mul_apply] <;> simp only [mul_diagonal,transpose_apply,Fin.sum_univ_five,Sy,L,of_apply,Matrix.cons_val] <;> ring
  --> ⊢ (Lᵀ * diagonal ![d0, d1, d2, d3, d4] * L).det = d0 * d1 * d2 * d3 * d4
  rw [det_mul,det_mul,det_transpose,l,det_diagonal]; /-> ⊢ (1 * ∏ i, ![d0, d1, d2, d3, d4] i) * 1 = d0 * d1 * d2 * d3 * d4 -/ simp [Fin.prod_univ_five]
lemma el1_e (i j p) {b00 b10 b11 b20 b21 b22 b30 b31 b32 b33 b40 b41 b42 b43 b44 : ℝ} (P : Pd (Sy b00 b10 b11 b20 b21 b22 b30 b31 b32 b33 b40 b41 b42 b43 b44)) : ∃ c00 c10 c11 c20 c21 c22 c30 c31 c32 c33 c40 c41 c42 c43 c44, Sy b00 b10 b11 b20 b21 b22 b30 b31 b32 b33 b40 b41 b42 b43 b44*Sy c00 c10 c11 c20 c21 c22 c30 c31 c32 c33 c40 c41 c42 c43 c44=1 ∧ el1 i j p b00 b10 b11 b20 b21 b22 b30 b31 b32 b33 b40 b41 b42 b43 b44=el2 i j p (Sy b00 b10 b11 b20 b21 b22 b30 b31 b32 b33 b40 b41 b42 b43 b44).det c00 c10 c11 c20 c21 c22 c30 c31 c32 c33 c40 c41 c42 c43 c44 := by
  unfold el1; extract_lets -merge d0 r0 u10 w10 d1 r1 u20 w20 u21 w21 d2 r2 u30 w30 u31 w31 u32 w32 d3 r3 u40 w40 u41 w41 u42 w42 u43 w43 d4 r4 c44 c43 c33 c42 c32 c22 c41 c31 c21 c11 c40 c30 c20 c10 c00
  --> d0 r0 u10 w10 d1 r1 u20 w20 u21 w21 d2 r2 u30 w30 u31 w31 u32 w32 d3 r3 u40 w40 u41 w41 u42 w42 u43 w43 d4 r4 c44 c43 c33 c42 c32 c22 c41 c31 c21 c11 c40 c30 c20 c10 c00 : ℝ
  --> ⊢ ∃ c00_1 c10_1 c11_1 c20_1 c21_1 c22_1 c30_1 c31_1 c32_1 c33_1 c40_1 c41_1 c42_1 c43_1 c44_1, … * Sy c00_1 c10_1 c11_1 c20_1 c21_1 c22_1 c30_1 c31_1 c32_1 c33_1 c40_1 c41_1 c42_1 c43_1 c44_1 = 1 ∧ el2 i j p (d0 * d1 * d2 * d3 * d4) c00 c10 c11 c20 c21 c22 c30 c31 c32 c33 c40 c41 c42 c43 c44 = el2 i j p … c00_1 c10_1 c11_1 c20_1 c21_1 c22_1 c30_1 c31_1 c32_1 c33_1 c40_1 c41_1 c42_1 c43_1 c44_1
  obtain ⟨x,y⟩ := ldl (d0:=d0) (r0:=r0) (u10:=u10) (w10:=w10) (d1:=d1) (r1:=r1) (u20:=u20) (w20:=w20) (u21:=u21) (w21:=w21) (d2:=d2) (r2:=r2) (u30:=u30) (w30:=w30) (u31:=u31) (w31:=w31) (u32:=u32) (w32:=w32) (d3:=d3) (r3:=r3) (u40:=u40) (w40:=w40) (u41:=u41) (w41:=w41) (u42:=u42) (w42:=w42) (u43:=u43) (w43:=w43) (d4:=d4) (r4:=r4) (c44:=c44) (c43:=c43) (c33:=c33) (c42:=c42) (c32:=c32) (c22:=c22) (c41:=c41) (c31:=c31) (c21:=c21) (c11:=c11) (c40:=c40) (c30:=c30) (c20:=c20) (c10:=c10) (c00:=c00) P rfl rfl rfl rfl rfl rfl rfl rfl rfl rfl rfl rfl rfl rfl rfl rfl rfl rfl rfl rfl rfl rfl rfl rfl rfl rfl rfl rfl rfl rfl rfl rfl rfl rfl rfl rfl rfl rfl rfl rfl rfl rfl rfl rfl rfl 
  --> x : Sy b00 b10 b11 b20 b21 b22 b30 b31 b32 b33 b40 b41 b42 b43 b44 * Sy c00 c10 c11 c20 c21 c22 c30 c31 c32 c33 c40 c41 c42 c43 c44 = 1
  --> y : det (Sy b00 b10 b11 b20 b21 b22 b30 b31 b32 b33 b40 b41 b42 b43 b44) = d0 * d1 * d2 * d3 * d4
  exact ⟨c00,c10,c11,c20,c21,c22,c30,c31,c32,c33,c40,c41,c42,c43,c44,x,by rw [y]⟩
def AG (i : ℕ) : Mat := of fun r s => GA i r s
def vG (i : ℕ) : Vec := fun r => gv i r
abbrev Pm := Equiv.Perm (Fin 5)
def pp (p : ℕ) : Pm := Equiv.swap 2 (Fin.ofNat 5 (p%3))*Equiv.swap 1 (Fin.ofNat 5 (p/3%2))*Equiv.swap 4 (Fin.ofNat 5 (3+p/6))
lemma pp_e : ∀ p<12, (∀ r : Fin 5, (pp p r).val=pt p r) ∧ (Equiv.Perm.sign (pp p):ℤ)=if sgp p=0 then 1 else -1 := by decide +kernel
def GP : Finset Pm := {σ | ∀ r, (σ r).val<3 ↔ r.val<3}
lemma mGP {σ} : σ∈GP ↔ ∀ r, (σ r).val<3 ↔ r.val<3 := by simp [GP]
lemma GP_e : GP=(rg 12).image pp ∧ ∀ p∈rg 12, ∀ q∈rg 12, pp p=pp q → p=q := by decide +kernel
lemma dperm (σ : Pm) (u v : Vec) : (u∘σ)⬝ᵥ(v∘σ)=u⬝ᵥv := Equiv.sum_comp σ fun i => u i*v i
lemma qperm (σ : Pm) (A : Mat) (y : Vec) : (y∘σ)⬝ᵥ(A.submatrix σ σ*ᵥ(y∘σ))=y⬝ᵥ(A*ᵥy) := by
  rw [← dperm σ y]; congr 1; ext i; /-> i : Fin 5  ⊢ (submatrix A ⇑σ ⇑σ *ᵥ y ∘ ⇑σ) i = ((A *ᵥ y) ∘ ⇑σ) i -/ exact dperm σ (A (σ i)) y
lemma Pd.perm {A} (p : Pd A) (σ : Pm) : Pd (A.submatrix σ σ) := ⟨by simp [p.1],fun y => by
  --> ⊢ y ⬝ᵥ y / 100 ≤ y ⬝ᵥ submatrix A ⇑σ ⇑σ *ᵥ y
  have := p.2 (y∘σ.symm); rw [← qperm σ,← dperm σ] at this; /-> this : (y ∘ ⇑(Equiv.symm σ)) ∘ ⇑σ ⬝ᵥ (y ∘ ⇑(Equiv.symm σ)) ∘ ⇑σ / 100 ≤ (y ∘ ⇑(Equiv.symm σ)) ∘ ⇑σ ⬝ᵥ submatrix A ⇑σ ⇑σ *ᵥ (y ∘ ⇑(Equiv.symm σ)) ∘ ⇑σ -/ simpa [Function.comp_def] using this⟩
lemma gs_p (A : Mat) (v : Vec) (σ : Pm) : (fun x => gs' A v (x∘σ.symm))=gs' (A.submatrix σ σ) (v∘σ) := by
  ext x; have : ∀ k, cl3 k x=cl3 k (x∘σ.symm)∘σ := fun k => by ext; /-> x : Fin 5 → Space;  k : Fin 3;  x✝ : Fin 5  ⊢ cl3 k x x✝ = (cl3 k (x ∘ ⇑(Equiv.symm σ)) ∘ ⇑σ) x✝ -/ simp [cl3]
  --> x : Fin 5 → Space  ⊢ gs' A v (x ∘ ⇑(Equiv.symm σ)) = gs' (submatrix A ⇑σ ⇑σ) (v ∘ ⇑σ) x
  simp only [gs',ll,ga,this,dperm,qperm]
lemma elem (U) {A A' C : Mat} (p : Pd A) (q : Pd A') (e : (A+A')*C=1) (s : Cᵀ=C) (v w) : Eb U (gs' A v) (gs' A' w)=(∫ x, ga (A+A') x)/2*(-U*(v⬝ᵥ(C*ᵥw))+∑ i, (2*(v i-A i⬝ᵥ(C*ᵥv))*(A i⬝ᵥ(C*ᵥw))+3*(A i i-A i⬝ᵥ(C*ᵥA i))*(v⬝ᵥ(C*ᵥw)))+
    cq*∑ i, ((∑ j, cou (3*(v⬝ᵥ(C*ᵥw))) (C i i+C j j-C i j-C i j) ((C*ᵥv) i-(C*ᵥv) j) ((C*ᵥw) i-(C*ᵥw) j))/2-25*cou (3*(v⬝ᵥ(C*ᵥw))) (C i i) ((C*ᵥv) i) ((C*ᵥw) i))) := by
  have P := p.add q
  --> P : Pd (A + A')
  have m : ∀ a b x, a*ga A x*(b*ga A' x)=a*b*ga (A+A') x := fun a b x => by simp only [ga,add_mulVec,dotProduct_add,Finset.sum_add_distrib,neg_add,exp_add]; /-> a b : ℝ;  x : XX 5  ⊢ a * rexp (-∑ k, cl3 k x ⬝ᵥ A *ᵥ cl3 k x) * (b * rexp (-∑ k, cl3 k x ⬝ᵥ A' *ᵥ cl3 k x)) = a * b * (rexp (-∑ x_1, cl3 x_1 x ⬝ᵥ A *ᵥ cl3 x_1 x) * rexp (-∑ x_1, cl3 x_1 x ⬝ᵥ A' *ᵥ cl3 x_1 x)) -/ ring
  have c := coul P e v w; have k := kin1 P e s v w; have o := wick2 P e w 2 v 2
  --> c : ∀ (w_1 : Vec), w_1 ≠ 0 → (Ex (A + A') fun x => 1 / ‖∑ i, w_1 i • x i‖ * (ll v 2 x * ll w 2 x)) = (∫ (x : XX 5), ga (A + A') x) / (3 * √π) * ((3 * v ⬝ᵥ C *ᵥ w * w_1 ⬝ᵥ C *ᵥ w_1 - w_1 ⬝ᵥ C *ᵥ v * w_1 ⬝ᵥ C *ᵥ w) / (w_1 ⬝ᵥ C *ᵥ w_1 * √(w_1 ⬝ᵥ C *ᵥ w_1)))
  --> k : ∀ (i : Fin 5), (∑ k, Ex (A + A') fun x => gp A v i k x * gp A' w i k x) = (∫ (x : XX 5), ga (A + A') x) * (2 * (v i - A i ⬝ᵥ C *ᵥ v) * A i ⬝ᵥ C *ᵥ w + 3 * (A i i - A i ⬝ᵥ C *ᵥ A i) * v ⬝ᵥ C *ᵥ w)
  --> o : (Ex (A + A') fun x => ll w 2 x * ll v 2 x) = (de 2 2 * v ⬝ᵥ C *ᵥ w * ∫ (x : XX 5), ga (A + A') x) / 2
  simp only [Ex,mul_comm (ll w 2 _),mul_assoc (1/_)] at c k o
  --> c : ∀ (w_1 : Vec), w_1 ≠ 0 → ∫ (x : XX 5), … * ga (A + A') x = …
  --> k : ∀ (i : Fin 5), ∑ k, ∫ (x : XX 5), gp A v i k x * gp A' w i k x * ga (A + A') x = …
  --> o : ∫ (x : XX 5), ll v 2 x * ll w 2 x * ga (A + A') x = (de 2 2 * v ⬝ᵥ C *ᵥ w * ∫ (x : XX 5), ga (A + A') x) / 2
  have c1 : ∀ i, ∫ x : XX 5, 1/‖x i‖*(ll v 2 x*ll w 2 x*ga (A+A') x)=(∫ x, ga (A+A') x)/(3*√π)*cou (3*(v⬝ᵥ(C*ᵥw))) (C i i) ((C*ᵥv) i) ((C*ᵥw) i) := fun i => by
    --> i : Fin 5
    --> ⊢ ∫ (x : XX 5), 1 / ‖x i‖ * (ll v 2 x * ll w 2 x * ga (A + A') x) = (∫ (x : XX 5), ga (A + A') x) / (3 * √π) * …
    simpa [mul_assoc,cou,Pi.single_apply] using c (Pi.single i 1) (by simp)
  have c2 : ∀ i j, ∫ x : XX 5, 1/‖x i-x j‖*(ll v 2 x*ll w 2 x*ga (A+A') x)=(∫ x, ga (A+A') x)/(3*√π)*cou (3*(v⬝ᵥ(C*ᵥw))) (C i i+C j j-C i j-C i j) ((C*ᵥv) i-(C*ᵥv) j) ((C*ᵥw) i-(C*ᵥw) j) := fun i j => by
    --> i j : Fin 5
    --> ⊢ ∫ (x : XX 5), 1 / ‖x i - x j‖ * (ll v 2 x * ll w 2 x * ga (A + A') x) = (∫ (x : XX 5), ga (A + A') x) / (3 * √π) * …
    by_cases h : i=j; /-> h : i = j -/ simp [h,cou]
    --> h : ¬i = j
    have := c (Pi.single i 1-Pi.single j 1) fun z => by simpa [h] using congrFun z i
    rw [show (Pi.single i 1-Pi.single j 1)⬝ᵥ(C*ᵥ(Pi.single i 1-Pi.single j 1))=C i i+C j j-C i j-C i j by simp [mulVec_sub,show C j i=C i j from congrFun₂ s i j]; ring] at this
    --> this : ∫ (x : XX 5), 1 / ‖∑ i_1, (Pi.single i 1 - Pi.single j 1) i_1 • x i_1‖ * (ll v 2 x * ll w 2 x) * ga (A + A') x = (∫ (x : XX 5), ga (A + A') x) / (3 * √π) * ((3 * v ⬝ᵥ C *ᵥ w * (C i i + C j j - C i j - C i j) - (Pi.single i 1 - Pi.single j 1) ⬝ᵥ C *ᵥ v * (Pi.single i 1 - Pi.single j 1) ⬝ᵥ C *ᵥ w) / ((C i i + C j j - C i j - C i j) * √(C i i + C j j - C i j - C i j)))
    simpa [mul_assoc,cou,Pi.single_apply,sub_smul] using this
  rw [Eb,(ed_v U (p.gf v) (q.gf w)).2]; simp only [gs_d p,gs_d q]; simp only [gs',m,k,o,c1,c2,de,if_true,cq,Fin.sum_univ_five]; ring
lemma cou_s (s a b c x y z w) : cou s (a+b-c-c) (x-y) (z-w)=cou s (b+a-c-c) (y-x) (w-z) := by unfold cou; rw [add_comm a]; /-> ⊢ (s * (b + a - c - c) - (x - y) * (z - w)) / ((b + a - c - c) * √(b + a - c - c)) = (s * (b + a - c - c) - (y - x) * (w - z)) / ((b + a - c - c) * √(b + a - c - c)) -/ ring
lemma cou_t (s a x y) : cou s (a+a-a-a) x y=0 := by simp [cou]
variable [Fact Facts]
lemma AG_p {i} (h : i<NG) : Pd (AG i) := ⟨by ext r s; simp [AG,GA,min_comm,max_comm],fun y => by
  --> ⊢ y ⬝ᵥ y / 100 ≤ y ⬝ᵥ AG i *ᵥ y
  have := f_gpd i h fun r => if h : r<5 then y ⟨r,h⟩ else 0
  --> this : 0 ≤ ∑ i_1 ∈ rg 5, ∑ j ∈ rg 5, (if h : i_1 < 5 then y ⟨i_1, h⟩ else 0) * (fun r s => GA i r s - 1 / 100 * dl r s) i_1 j * if h : j < 5 then y ⟨j, h⟩ else 0
  simp only [Finset.sum_range,Fin.is_lt,dite_true,Fin.eta,dl,Fin.val_inj] at this; simp only [AG,dotProduct,mulVec,of_apply,Fin.sum_univ_five,Fin.reduceEq,if_true,if_false] at this ⊢; linarith⟩
def fG (i) := gs' (AG i) (vG i)
lemma el_e {i j p} (a : i<NG) (b : j<NG) (c : p<12) : Eb eu (fG i) (fun x => fG j (x∘(pp p).symm))=(π*√π)^5/2*el i j p := by
  have q := (AG_p b).perm (pp p); have P := (AG_p a).add q
  --> q : Pd (submatrix (AG j) ⇑(pp p) ⇑(pp p));  P : Pd (AG i + submatrix (AG j) ⇑(pp p) ⇑(pp p))
  have S : ∀ B : Mat, Bᵀ=B → B=Sy (B 0 0) (B 1 0) (B 1 1) (B 2 0) (B 2 1) (B 2 2) (B 3 0) (B 3 1) (B 3 2) (B 3 3) (B 4 0) (B 4 1) (B 4 2) (B 4 3) (B 4 4) := fun B h => by
    --> B : Mat;  h : Bᵀ = B
    --> ⊢ B = Sy (B 0 0) (B 1 0) (B 1 1) (B 2 0) (B 2 1) (B 2 2) (B 3 0) (B 3 1) (B 3 2) (B 3 3) (B 4 0) (B 4 1) (B 4 2) (B 4 3) (B 4 4)
    ext r s; /-> r s : Fin 5  ⊢ B r s = Sy (B 0 0) (B 1 0) (B 1 1) (B 2 0) (B 2 1) (B 2 2) (B 3 0) (B 3 1) (B 3 2) (B 3 3) (B 4 0) (B 4 1) (B 4 2) (B 4 3) (B 4 4) r s -/ fin_cases r <;> fin_cases s <;> first | rfl | exact congrFun₂ h _ _
  have S := S _ P.1
  obtain ⟨c00,c10,c11,c20,c21,c22,c30,c31,c32,c33,c40,c41,c42,c43,c44,e,l⟩ := el1_e i j p (S ▸ P)
  --> c00 c10 c11 c20 c21 c22 c30 c31 c32 c33 c40 c41 c42 c43 c44 : ℝ
  rw [← S] at e l
  --> e : (AG i + submatrix (AG j) ⇑(pp p) ⇑(pp p)) * Sy c00 c10 c11 c20 c21 c22 c30 c31 c32 c33 c40 c41 c42 c43 c44 = 1
  conv_lhs at l => simp only [Matrix.add_apply,submatrix_apply,AG,of_apply,(pp_e p c).1]
  rw [show el i j p=_ from l,fG,fG,gs_p,elem eu (AG_p a) q e (by ext r s; fin_cases r <;> fin_cases s <;> rfl),ga_i P]
  generalize det (AG i+(AG j).submatrix (pp p) (pp p))=d; clear l e S
  --> d : ℝ  ⊢ (long)
  simp only [el2,Gv,G2,Gt,Finset.sum_range_succ,Finset.sum_range_zero]
  have v : ((0:Fin 5):ℕ)=0 ∧ ((1:Fin 5):ℕ)=1 ∧ ((2:Fin 5):ℕ)=2 ∧ ((3:Fin 5):ℕ)=3 ∧ ((4:Fin 5):ℕ)=4 := by decide
  simp only [mulVec,dotProduct,Fin.sum_univ_five,Sy,AG,vG,of_apply,Matrix.cons_val,Function.comp,(pp_e p c).1,v,cou_t]
  simp only [cou_s _ c00,cou_s _ c11 c22,cou_s _ c11 c33,cou_s _ c11 c44,cou_s _ c22 c33,cou_s _ c22 c44,cou_s _ c33 c44]
  generalize (π*√π)^5=W
  --> W : ℝ  ⊢ (long)
  rw [show ∀ a b : ℝ, W/a/2*b=W/2*(b/a) from fun a b => by ring]
  refine congrArg (fun t => W/2*(t/(d*√d))) (congrArg₂ (·+·) ?_ (congrArg (cq*·) ?_))
  · ring
  generalize 3*(gv i 0*_+_+_+_+_)=s
  --> s : ℝ  ⊢ (long)
  ring
def sgn (σ : Pm) : ℝ := (Equiv.Perm.sign σ:ℤ)
def AS (i) := lc GP sgn fun σ x => fG i (x∘σ.symm)
lemma fG_g {i} (a : i<NG) (σ : Pm) : Gf fun x => fG i (x∘σ.symm) := by rw [fG,gs_p]; /-> ⊢ Gf (gs' (submatrix (AG i) ⇑σ ⇑σ) (vG i ∘ ⇑σ)) -/ exact ((AG_p a).perm σ).gf _
lemma AS_g {i} (a : i<NG) : Gf (AS i) := .lc _ fun σ _ => fG_g a σ
lemma sgn2 (σ) : sgn σ*sgn σ=1 := by unfold sgn; /-> ⊢ ↑↑(Equiv.Perm.sign σ) * ↑↑(Equiv.Perm.sign σ) = 1 -/ rcases Int.units_eq_one_or (Equiv.Perm.sign σ) with h|h <;> simp [h]
lemma AS_p (i) {τ} (h : τ∈GP) (x : XX 5) : AS i (x∘τ)=sgn τ*AS i x := by
  simp only [AS,lc,Finset.mul_sum]; symm
  --> ⊢ ∑ i_1 ∈ GP, sgn τ * (sgn i_1 * fG i (x ∘ ⇑(Equiv.symm i_1))) = ∑ x_1 ∈ GP, sgn x_1 * fG i ((x ∘ ⇑τ) ∘ ⇑(Equiv.symm x_1))
  refine Finset.sum_equiv (Equiv.mulRight τ) (fun σ => ?_) fun σ _ => ?_
  --> σ : Pm  ⊢ σ ∈ GP ↔ (Equiv.mulRight τ) σ ∈ GP
  · simp only [mGP] at h ⊢; rw [← τ.forall_congr_right]; /-> h : ∀ (r : Fin 5), ↑(τ r) < 3 ↔ ↑r < 3  ⊢ (∀ (a : Fin 5), ↑(σ (τ a)) < 3 ↔ ↑(τ a) < 3) ↔ ∀ (r : Fin 5), ↑(((Equiv.mulRight τ) σ) r) < 3 ↔ ↑r < 3 -/ simp [h]
  --> σ : Pm;  x✝ : σ ∈ GP
  --> ⊢ sgn τ * (sgn σ * fG i (x ∘ ⇑(Equiv.symm σ))) = sgn ((Equiv.mulRight τ) σ) * fG i ((x ∘ ⇑τ) ∘ ⇑(Equiv.symm ((Equiv.mulRight τ) σ)))
  · rw [← mul_assoc]; congr 1; simp [sgn,mul_comm]; congr 1; funext r; /-> r : Fin 5  ⊢ (x ∘ ⇑(Equiv.symm σ)) r = ((x ∘ ⇑τ) ∘ ⇑(Equiv.symm ((Equiv.mulRight τ) σ))) r -/ simp [Equiv.Perm.mul_def]
lemma AS_e {i j} (a : i<NG) (b : j<NG) : Eb eu (AS j) (AS i)=GP.card*((π*√π)^5/2*Ge i j) := by
  refine (Eb_lc _ _ (fun σ _ => fG_g a σ) (AS_g b)).trans ?_
  --> ⊢ (∑ j_1 ∈ GP, sgn j_1 * Eb eu (AS j) fun x => fG i (x ∘ ⇑(Equiv.symm j_1))) = …
  rw [← nsmul_eq_mul,← Finset.sum_const]; refine Finset.sum_congr rfl fun σ h => ?_
  --> σ : Pm;  h : σ ∈ GP
  --> ⊢ (sgn σ * Eb eu (AS j) fun x => fG i (x ∘ ⇑(Equiv.symm σ))) = (π * √π) ^ 5 / 2 * Ge i j
  rw [Eb_c,← Eb_p _ (fG_g a σ).1 (AS_g b).1 σ]; simp only [AS_p j h,Function.comp_assoc,Equiv.self_comp_symm,Function.comp_id]
  --> ⊢ (sgn σ * Eb eu (fun x => fG i x) fun x => sgn σ * AS j x) = (π * √π) ^ 5 / 2 * Ge i j
  rw [Eb_sm _ _ (AS_g b).1,← mul_assoc,sgn2,one_mul,AS,Eb_lc _ _ (fun σ _ => fG_g b σ) (g:=fG i) ((AG_p a).gf _),GP_e.1,Finset.sum_image GP_e.2,Ge,Finset.mul_sum]
  --> ⊢ (∑ x ∈ rg 12, sgn (pp x) * Eb eu (fG i) fun x_1 => fG j (x_1 ∘ ⇑(Equiv.symm (pp x)))) = ∑ i_1 ∈ rg 12, (π * √π) ^ 5 / 2 * if sgp i_1 = 0 then el i j i_1 else -el i j i_1
  refine Finset.sum_congr rfl fun p m => ?_
  --> p : ℕ;  m : p ∈ rg 12
  --> ⊢ (sgn (pp p) * Eb eu (fG i) fun x => fG j (x ∘ ⇑(Equiv.symm (pp p)))) = (π * √π) ^ 5 / 2 * if sgp p = 0 then el i j p else -el i j p
  rw [Finset.mem_range] at m; rw [el_e a b m,sgn,(pp_e p m).2]; /-> m : p < 12  ⊢ ↑(if sgp p = 0 then 1 else -1) * ((π * √π) ^ 5 / 2 * el i j p) = … -/ split_ifs <;> simp
lemma upper : ∃ ψ, (molecule 5 3 nuclei).IsState ψ ∧ (molecule 5 3 nuclei).energy ψ<eu := by
  have g : ∀ i∈rg NG, Gf (AS i) := fun i m => AS_g (Finset.mem_range.1 m)
  refine exst (Gf.lc gc g) (fun i j n s x => ?_) ?_
  --> i j : Fin 5;  n : i ≠ j;  s : ↑i < 3 ↔ ↑j < 3;  x : Fin 5 → Space
  --> ⊢ lc (rg NG) gc AS (x ∘ ⇑(Equiv.swap i j)) = -lc (rg NG) gc AS x
  · have : Equiv.swap i j∈GP := mGP.2 fun r => by rw [Equiv.swap_apply_def]; split_ifs with a b; rw [a,s]; rw [b,s]; /-> r : Fin 5;  a : ¬r = i;  b : ¬r = j  ⊢ ↑r < 3 ↔ ↑r < 3 -/ rfl
    simp [lc,AS_p _ this,sgn,n]
  --> ⊢ Eb eu (lc (rg NG) gc AS) (lc (rg NG) gc AS) < 0
  have : ∀ n≤NG, ∑ i∈rg n, gc i*∑ j∈rg n, gc j*Eb eu (AS i) (AS j)=GP.card*((π*√π)^5/2)*∑ i∈rg n, Gw i := fun n h => by
    --> n : ℕ;  h : n ≤ NG
    --> ⊢ ∑ i ∈ rg n, gc i * ∑ j ∈ rg n, gc j * Eb eu (AS i) (AS j) = ↑GP.card * ((π * √π) ^ 5 / 2) * ∑ i ∈ rg n, Gw i
    induction n with
    --> h : 0 ≤ NG
    --> ⊢ ∑ i ∈ rg 0, gc i * ∑ j ∈ rg 0, gc j * Eb eu (AS i) (AS j) = ↑GP.card * ((π * √π) ^ 5 / 2) * ∑ i ∈ rg 0, Gw i
    | zero => simp
    | succ n ih =>
      --> ih : n ≤ NG → ∑ i ∈ rg n, gc i * ∑ j ∈ rg n, gc j * Eb eu (AS i) (AS j) = ↑GP.card * ((π * √π) ^ 5 / 2) * ∑ i ∈ rg n, Gw i
      --> h : n + 1 ≤ NG
      --> ⊢ ∑ i ∈ rg (n + 1), gc i * ∑ j ∈ rg (n + 1), gc j * Eb eu (AS i) (AS j) = ↑GP.card * ((π * √π) ^ 5 / 2) * ∑ i ∈ rg (n + 1), Gw i
      simp only [Finset.sum_range_succ,mul_add,Finset.sum_add_distrib,ih (by omega)]
      --> ⊢ ↑GP.card * ((π * √π) ^ 5 / 2) * ∑ i ∈ rg n, Gw i + gc n * ∑ j ∈ rg n, gc j * Eb eu (AS n) (AS j) + (∑ x ∈ rg n, gc x * (gc n * Eb eu (AS x) (AS n)) + gc n * (gc n * Eb eu (AS n) (AS n))) = ↑GP.card * ((π * √π) ^ 5 / 2) * ∑ i ∈ rg n, Gw i + ↑GP.card * ((π * √π) ^ 5 / 2) * Gw n
      have : ∑ j∈rg n, gc j*Eb eu (AS j) (AS n)=GP.card*((π*√π)^5/2)*∑ j∈rg n, gc j*Ge n j := by
        rw [Finset.mul_sum]; refine Finset.sum_congr rfl fun j m => ?_; rw [AS_e h (by simp at m; omega)]; /-> j : ℕ;  m : j ∈ rg n  ⊢ gc j * (↑GP.card * ((π * √π) ^ 5 / 2 * Ge n j)) = ↑GP.card * ((π * √π) ^ 5 / 2) * (gc j * Ge n j) -/ ring
      rw [AS_e h h,Gw.eq_1 n]; simp only [Eb_c eu (AS n),mul_left_comm _ (gc n) (Eb ..),← Finset.mul_sum,this]; /-> ⊢ … + gc n * (↑GP.card * ((π * √π) ^ 5 / 2) * ∑ j ∈ rg n, gc j * Ge n j) + (gc n * (↑GP.card * ((π * √π) ^ 5 / 2) * ∑ j ∈ rg n, gc j * Ge n j) + gc n * (gc n * (↑GP.card * ((π * √π) ^ 5 / 2 * Ge n n)))) = … + ↑GP.card * ((π * √π) ^ 5 / 2) * (gc n * (gc n * Ge n n + 2 * ∑ j ∈ rg n, gc j * Ge n j)) -/ ring
  rw [Eb_lc _ _ g (.lc _ g),Finset.sum_congr rfl fun i m => by rw [Eb_c,Eb_lc _ _ g (g i m)],this _ le_rfl]
  --> ⊢ ↑GP.card * ((π * √π) ^ 5 / 2) * ∑ i ∈ rg NG, Gw i < 0
  have : 0<GP.card := Finset.card_pos.2 ⟨1,mGP.2 (by simp)⟩
  exact mul_neg_of_pos_of_neg (by positivity) f_upper
end PartV
noncomputable section PartG
open MeasureTheory Real Numerics
open Finset (sum_congr mem_range mul_sum sum_mul sum_add_distrib sum_sub_distrib sum_comm sum_div)
variable [Fact Facts]
lemma sc {n : ℕ} {f g : ℕ → ℝ} (h : ∀ i<n, f i=g i) : ∑ i∈rg n, f i=∑ i∈rg n, g i := sum_congr rfl fun i m => h i (mem_range.1 m)
macro "sx " xs:(colGt ident)* : tactic => do
  let mut t ← `(tactic| skip)
  for x in (xs : Array (Lean.TSyntax `ident)) do
    t ← `(tactic| ($t; refine Finset.sum_congr rfl fun $x $(Lean.mkIdent (x.raw.getId.appendBefore "h")) => ?_; try rw [Finset.mem_range] at $(Lean.mkIdent (x.raw.getId.appendBefore "h")):ident))
  return t
lemma pul {ι κ} (t : Finset κ) (s : Finset ι) (f : ι → κ → ℝ) : ∑ i∈s, ∑ j∈t, f i j=∑ j∈t, ∑ i∈s, f i j := sum_comm
lemma k2 : 2≤kap := f_sizes.2.2
lemma k0 : 0<kap := by linarith [k2]
lemma SC0 : SC≠0 := by norm_num [SC]
lemma iz (a b : ℝ) : (if a=0 then 0 else a*b)=a*b := by split_ifs with h <;> simp [h]
def YY (a : ℕ) (x : Space) := ∑ m∈rg (ny a), mc a m*mon (me a m 0) (me a m 1) (me a m 2) x
@[fun_prop] lemma YY_c (a) : Continuous (YY a) := by unfold YY; /-> ⊢ Continuous fun x => ∑ m ∈ rg (ny a), mc a m * mon (me a m 0) (me a m 1) (me a m 2) x -/ fun_prop
lemma ly5 {a} (h : a<25) : ly a<5 := (f_ylib a h).1
lemma YY_p {a} (h : a<25) : Pl (ly a) (YY a) := Pl.sum _ fun m k => .smul _ (.mon _ _ _ ((f_ylib a h).2.2 m (mem_range.1 k)).le)
lemma YY_h {a} (h : a<25) (r : ℝ) (x) : YY a (r•x)=r^ly a*YY a x := by
  simp only [YY,mul_sum]; sx m; rw [← (f_ylib a h).2.2 m hm]; simp [mon]; /-> m : ℕ;  hm : m < ny a  ⊢ mc a m * ((r * x.ofLp 0) ^ me a m 0 * (r * x.ofLp 1) ^ me a m 1 * (r * x.ofLp 2) ^ me a m 2) = r ^ (me a m 0 + me a m 1 + me a m 2) * (mc a m * (x.ofLp 0 ^ me a m 0 * x.ofLp 1 ^ me a m 1 * x.ofLp 2 ^ me a m 2)) -/ ring
lemma DD_lc {s : Finset ℕ} (c : ℕ → ℝ) {f : ℕ → Space → ℝ} (h : ∀ m, Smo (f m)) (i) : DD i (fun x => ∑ m∈s, c m*f m x)=fun x => ∑ m∈s, c m*DD i (f m) x := by
  ext x; rw [DD,fderiv_fun_sum fun m _ => (sdif (h m) x).const_mul _]; /-> x : Space  ⊢ (∑ i ∈ s, fderiv ℝ (fun y => c i * f i y) x) (ee i) = ∑ m ∈ s, c m * DD i (f m) x -/ simp [fderiv_const_mul (sdif (h _) x),DD]
lemma YY_d (a i) : DD i (YY a)=fun x => ∑ m∈rg (ny a), mc a m*DD i (mon (me a m 0) (me a m 1) (me a m 2)) x := DD_lc _ (fun _ => mon_sm ..) i
lemma YY_e {a} (h : a<25) (x : Space) : ∑ i, x i*DD i (YY a) x=ly a*YY a x := by
  simp only [YY_d,YY,Fin.sum_univ_three,mul_sum,← sum_add_distrib,DD_mon]; sx m; rw [← (f_ylib a h).2.2 m hm]
  --> m : ℕ;  hm : m < ny a
  --> ⊢ x.ofLp 0 * (mc a m * (↑(me a m 0) * mon (me a m 0 - 1) (me a m 1) (me a m 2) x)) + x.ofLp 1 * (mc a m * (↑(me a m 1) * mon (me a m 0) (me a m 1 - 1) (me a m 2) x)) + x.ofLp 2 * (mc a m * (↑(me a m 2) * mon (me a m 0) (me a m 1) (me a m 2 - 1) x)) = ↑(me a m 0 + me a m 1 + me a m 2) * (mc a m * mon (me a m 0) (me a m 1) (me a m 2) x)
  rcases me a m 0 with _|p <;> rcases me a m 1 with _|q <;> rcases me a m 2 with _|r <;> simp [mon] <;> ring
def E5 (c : ℕ → ℕ → ℕ → ℝ) (v : Space) := ∑ x∈rg 5, ∑ y∈rg 5, ∑ z∈rg 5, c x y z*mon x y z v
lemma E5_s {a b c} (h : a<5 ∧ b<5 ∧ c<5) (v) : E5 (fun x y z => same a b c x y z) v=mon a b c v := by simp [E5,same,h]
lemma E5_a (c d v) : E5 (fun x y z => c x y z+d x y z) v=E5 c v+E5 d v := by simp only [E5,add_mul,sum_add_distrib]
lemma E5_m (r : ℝ) (c v) : E5 (fun x y z => r*c x y z) v=r*E5 c v := by simp only [E5,mul_sum,mul_assoc]
lemma E5_r (r : ℝ) (c v) : E5 (fun x y z => c x y z*r) v=E5 c v*r := by simp only [mul_comm _ r,E5_m]
lemma E5_u (s : Finset ℕ) (c : ℕ → ℕ → ℕ → ℕ → ℝ) (v) : E5 (fun x y z => ∑ m∈s, c m x y z) v=∑ m∈s, E5 (c m) v := by simp only [E5,sum_mul,pul s]
lemma E5_c {c d} (h : ∀ x<5, ∀ y<5, ∀ z<5, c x y z=d x y z) (v) : E5 c v=E5 d v := by unfold E5; sx x y z; /-> x : ℕ;  hx : x < 5;  y : ℕ;  hy : y < 5;  z : ℕ;  hz : z < 5  ⊢ c x y z * mon x y z v = d x y z * mon x y z v -/ rw [h x hx y hy z hz]
lemma YY_l {a} (h : a<25) (x) : lap (YY a) x=0 := by
  refine Eq.trans ?_ ((E5_c (f_harm a h) x).trans (by simp [E5]))
  --> ⊢ lap (YY a) x = E5 (fun x y z => ∑ m ∈ rg (ny a), mc a m * (ff (me a m 0) * same (me a m 0 - 2) (me a m 1) (me a m 2) x y z + ff (me a m 1) * same (me a m 0) (me a m 1 - 2) (me a m 2) x y z + ff (me a m 2) * same (me a m 0) (me a m 1) (me a m 2 - 2) x y z)) x
  simp only [lap,YY_d,DD_lc _ fun _ => DD_sm (mon_sm ..) _,E5_u,E5_m,E5_a]
  --> ⊢ ∑ x_1, ∑ m ∈ rg (ny a), mc a m * DD x_1 (DD x_1 (mon (me a m 0) (me a m 1) (me a m 2))) x = ∑ x_1 ∈ rg (ny a), mc a x_1 * (ff (me a x_1 0) * E5 (same (me a x_1 0 - 2) (me a x_1 1) (me a x_1 2)) x + ff (me a x_1 1) * E5 (same (me a x_1 0) (me a x_1 1 - 2) (me a x_1 2)) x + ff (me a x_1 2) * E5 (same (me a x_1 0) (me a x_1 1) (me a x_1 2 - 2)) x)
  rw [sum_comm]; sx m
  --> m : ℕ;  hm : m < ny a
  --> ⊢ ∑ x_1, … = mc a m * (ff (me a m 0) * E5 (same (me a m 0 - 2) (me a m 1) (me a m 2)) x + ff (me a m 1) * E5 (same (me a m 0) (me a m 1 - 2) (me a m 2)) x + ff (me a m 2) * E5 (same (me a m 0) (me a m 1) (me a m 2 - 2)) x)
  have := (f_ylib a h).2.2 m hm; have := ly5 h
  --> this✝ : me a m 0 + me a m 1 + me a m 2 = ly a;  this : ly a < 5
  have f : ∀ n : ℕ, ff n=n*(n-1:ℕ) := fun n => by cases n <;> simp [ff]
  rw [E5_s (by omega),E5_s (by omega),E5_s (by omega)]
  --> ⊢ … = mc a m * (ff (me a m 0) * mon (me a m 0 - 2) (me a m 1) (me a m 2) x + ff (me a m 1) * mon (me a m 0) (me a m 1 - 2) (me a m 2) x + ff (me a m 2) * mon (me a m 0) (me a m 1) (me a m 2 - 2) x)
  simp only [Fin.sum_univ_three,DD_mon]; ddsimp; simp only [DD_mon,f,Nat.sub_sub]; ring
lemma E5_b (c d v) : E5 (fun x y z => c x y z-d x y z) v=E5 c v-E5 d v := by simp only [E5,sub_mul,sum_sub_distrib]
lemma YY_cp {t n} (ht : t<NT) (hn : n<nu t) (x y : Space) : ∑ r∈rg (nt t), uc t r n*((∑ i, y i*DD i (YY (ta t r)) x)*YY (tb t r) y)=∑ r∈rg (nt t), uc t r n*∑ s∈rg (nt t), cp t r s*YY (ta t s) x*YY (tb t s) y := by
  have := (E5_c (fun a ha b hb c hc => E5_c (f_coup t ht n hn a ha b hb c hc) y) x).trans (show _=0 by simp [E5])
  --> this : E5 (fun a b c => E5 (fun x y z => ∑ r ∈ rg (nt t), uct t r n * cres t r a b c x y z) y) x = 0
  simp only [cres,uct] at this; simp only [E5_u,E5_m,E5_r,E5_b] at this
  --> this : ∑ x_1 ∈ rg (nt t), uc t x_1 n * (∑ x_2 ∈ rg 3, E5 (ydn (ta t x_1) x_2) x * E5 (yup (tb t x_1) x_2) y - ∑ x_2 ∈ rg (nt t), cp t x_1 x_2 * E5 (yc (ta t x_2)) x * E5 (yc (tb t x_2)) y) = 0
  simp only [mul_sub,sum_sub_distrib,sub_eq_zero] at this
  --> this : ∑ x_1 ∈ rg (nt t), uc t x_1 n * … = ∑ x_1 ∈ rg (nt t), uc t x_1 n * …
  have T := (f_tl t ht).2.2.1
  --> T : ∀ r < nt t, ta t r < 25 ∧ tb t r < 25 ∧ ly (ta t r) < 3 ∧ ly (tb t r) < 3
  have e : ∀ a<25, ∀ x, E5 (fun x y z => yc a x y z) x=YY a x := fun a h x => by
    --> this : ∑ x ∈ rg (nt t), uc t x n * ∑ x_1 ∈ rg 3, E5 (ydn (ta t x) x_1) x✝ * E5 (yup (tb t x) x_1) y = ∑ x ∈ rg (nt t), uc t x n * ∑ x_1 ∈ rg (nt t), cp t x x_1 * E5 (yc (ta t x_1)) x✝ * E5 (yc (tb t x_1)) y
    --> a : ℕ;  h : a < 25  ⊢ E5 (fun x y z => yc a x y z) x = YY a x
    simp only [yc,E5_u,E5_m,YY]; sx m; have := (f_ylib a h).2.2 m hm; have := ly5 h; /-> m : ℕ;  hm : m < ny a;  this✝ : me a m 0 + me a m 1 + me a m 2 = ly a;  this : ly a < 5  ⊢ mc a m * E5 (same (me a m 0) (me a m 1) (me a m 2)) x = mc a m * mon (me a m 0) (me a m 1) (me a m 2) x -/ rw [E5_s (by omega)]
  refine Eq.trans ?_ (this.trans (by sx r; congr 1; sx s; /-> r : ℕ;  hr : r < nt t;  s : ℕ;  hs : s < nt t  ⊢ cp t r s * E5 (yc (ta t s)) x * E5 (yc (tb t s)) y = cp t r s * YY (ta t s) x * YY (tb t s) y -/ rw [e _ (T s hs).1,e _ (T s hs).2.1]))
  --> ⊢ … = ∑ x_1 ∈ rg (nt t), uc t x_1 n * ∑ x_2 ∈ rg 3, E5 (ydn (ta t x_1) x_2) x * E5 (yup (tb t x_1) x_2) y
  clear this; sx r; congr 1; obtain ⟨a,b,c,d⟩ := T r hr
  --> r : ℕ;  hr : r < nt t;  a : ta t r < 25;  b : tb t r < 25;  c : ly (ta t r) < 3;  d : ly (tb t r) < 3
  --> ⊢ … * YY (tb t r) y = ∑ x_1 ∈ rg 3, E5 (ydn (ta t r) x_1) x * E5 (yup (tb t r) x_1) y
  rw [Finset.sum_range,sum_mul]; sx i
  --> i : Fin 3;  hi : i ∈ Finset.univ
  --> ⊢ y.ofLp i * DD i (YY (ta t r)) x * YY (tb t r) y = E5 (ydn (ta t r) ↑i) x * E5 (yup (tb t r) ↑i) y
  rw [mul_comm (y i),mul_assoc]; unfold ydn yup; simp only [E5_u,E5_m,YY_d,YY]; rw [mul_sum]
  congr 1 <;> sx m
  --> m : ℕ;  hm : m < ny (ta t r)
  --> ⊢ mc (ta t r) m * DD i (mon (me (ta t r) m 0) (me (ta t r) m 1) (me (ta t r) m 2)) x = mc (ta t r) m * ↑(me (ta t r) m ↑i) * E5 (same (me (ta t r) m 0 - if ↑i = 0 then 1 else 0) (me (ta t r) m 1 - if ↑i = 1 then 1 else 0) (me (ta t r) m 2 - if ↑i = 2 then 1 else 0)) x
  · have := (f_ylib _ a).2.2 m hm; rw [E5_s (by omega)]
    --> this : me (ta t r) m 0 + me (ta t r) m 1 + me (ta t r) m 2 = ly (ta t r)
    --> ⊢ … = mc (ta t r) m * ↑(me (ta t r) m ↑i) * mon … … … x
    fin_cases i <;> simp [DD_mon,mul_assoc]
  --> m : ℕ;  hm : m < ny (tb t r)
  --> ⊢ y.ofLp i * (mc (tb t r) m * mon (me (tb t r) m 0) (me (tb t r) m 1) (me (tb t r) m 2) y) = mc (tb t r) m * E5 (same (me (tb t r) m 0 + if ↑i = 0 then 1 else 0) (me (tb t r) m 1 + if ↑i = 1 then 1 else 0) (me (tb t r) m 2 + if ↑i = 2 then 1 else 0)) y
  · have := (f_ylib _ b).2.2 m hm; rw [E5_s (by split_ifs <;> omega)]
    --> this : me (tb t r) m 0 + me (tb t r) m 1 + me (tb t r) m 2 = ly (tb t r)
    --> ⊢ … = mc (tb t r) m * mon … … … y
    fin_cases i <;> simp [mon] <;> ring
lemma df_e : ∀ n, df n=dfa n
  | 0 => by rw [df]; /-> ⊢ (if 0 = 0 then 1 else if 0 = 1 then 0 else ↑(0 - 1) * df (0 - 2)) = dfa 0 -/ rfl
  | 1 => by rw [df]; /-> ⊢ (if 1 = 0 then 1 else if 1 = 1 then 0 else ↑(1 - 1) * df (1 - 2)) = dfa 1 -/ rfl
  | n+2 => by rw [df]; /-> ⊢ (if n + 2 = 0 then 1 else if n + 2 = 1 then 0 else ↑(n + 2 - 1) * df (n + 2 - 2)) = dfa (n + 2) -/ simp [dfa,df_e n]
lemma Mo_e (a b x y z) : Mo a b x y z=SC*Sp fun v => YY a v*YY b v*mon x y z v := by
  simp only [YY,Finset.sum_mul_sum]; simp (disch := fun_prop) only [sum_mul,Sp_sum,Mo,mul_sum]; sx m n
  --> m : ℕ;  hm : m < ny a;  n : ℕ;  hn : n < ny b  ⊢ (long)
  rw [Sp_eq (g:=fun v => mc a m*mc b n*mon (me a m 0+me b n 0+x) (me a m 1+me b n 1+y) (me a m 2+me b n 2+z) v) fun v => by unfold mon; ring,Sp_mul]
  erw [← mo,mo_eq]; simp only [df_e]; split_ifs with h; simp [h]; /-> h : ¬dfa (me a m 0 + me b n 0 + x + (me a m 1 + me b n 1 + y) + (me a m 2 + me b n 2 + z) + 2) = 0  ⊢ (long) -/ ring
def RH (b c i : ℕ) (n : Space) := ∑ j∈rg (ly b+ly c+1), ∑ g∈rg (j+1), ∑ h∈rg (g+1), rh b c i j g h*mon h (g-h) (j-g) n
@[fun_prop] lemma RH_c (b c i) : Continuous (RH b c i) := by unfold RH; /-> ⊢ Continuous fun n => ∑ j ∈ rg (ly b + ly c + 1), ∑ g ∈ rg (j + 1), ∑ h ∈ rg (g + 1), rh b c i j g h * mon h (g - h) (j - g) n -/ fun_prop
lemma Sp_RH {f : Space → ℝ} (k : Continuous f) (b c i) : Sp (fun n => f n*RH b c i n)=∑ j∈rg (ly b+ly c+1), ∑ g∈rg (j+1), ∑ h∈rg (g+1), rh b c i j g h*Sp fun n => f n*mon h (g-h) (j-g) n := by
  simp (disch := fun_prop) only [RH,mul_sum,Sp_sum,mul_left_comm (f _),Sp_mul]
lemma Ang_e (i a a' b b') : Ang i a a' b b'=SC*Sp fun n => YY a n*YY a' n*RH b b' i n := by
  rw [Sp_RH (by fun_prop)]; /-> ⊢ Ang i a a' b b' = SC * ∑ j ∈ rg (ly b + ly b' + 1), ∑ g ∈ rg (j + 1), ∑ h ∈ rg (g + 1), rh b b' i j g h * Sp fun n => YY a n * YY a' n * mon h (g - h) (j - g) n -/ simp only [Ang,Mo_e,mul_sum,mul_left_comm SC]
lemma A3_e (a b c i a' b' c' i') : A3 a b c i a' b' c' i'=SC*Sp fun n => YY a n*YY a' n*RH b' c' i' n*RH b c i n := by
  rw [Sp_RH (by fun_prop)]; simp only [A3,iz,mul_right_comm _ (RH ..)]; simp only [mul_sum]; sx j g h
  --> j : ℕ;  hj : j < ly b + ly c + 1;  g : ℕ;  hg : g < j + 1;  h : ℕ;  hh : h < g + 1
  --> ⊢ ∑ x ∈ rg (ly b' + ly c' + 1), ∑ x_1 ∈ rg (x + 1), ∑ i_1 ∈ rg (x_1 + 1), rh b c i j g h * (rh b' c' i' x x_1 i_1 * Mo a a' (h + i_1) (g - h + (x_1 - i_1)) (j - g + (x - x_1))) = SC * (rh b c i j g h * Sp fun n => YY a n * YY a' n * mon h (g - h) (j - g) n * RH b' c' i' n)
  rw [Sp_RH (by fun_prop)]; simp only [mul_sum]; sx k l m; simp only [Mo_e,← Sp_mul]; apply Sp_eq; intro v; unfold mon; ring
lemma funk2 {b c} (hb : b<25) (hc : c<25) {n : Space} (hn : ‖n‖=1) {F : ℝ → ℝ} (k : Continuous F) : Sp (fun x => YY b x*YY c x*F (dot n x))=∑ i∈rg (ly b+ly c+1), RH b c i n/SC*II fun c => c^i*F c := by
  obtain ⟨s,e⟩ := funk ((YY_p hb).mul (YY_p hc)) hn
  --> s : ℕ → ℝ
  --> e : ∀ (F : ℝ → ℝ), Continuous F → (Sp fun x => YY b x * YY c x * F (dot n x)) = ∑ i ∈ rg (ly b + ly c + 1), s i * II fun c => c ^ i * F c
  rw [e F k]; sx i; congr 1; rw [eq_div_iff SC0]
  --> i : ℕ;  hi : i < ly b + ly c + 1  ⊢ s i * SC = RH b c i n
  have H := fun k h => f_hinv (ly b+ly c) (by have := ly5 hb; have := ly5 hc; omega) i hi k h
  --> H : ∀ k < ly b + ly c + 1, ∑ j ∈ rg (ly b + ly c + 1), Hi (ly b + ly c) i j * (12252240 * (1 - (-1) ^ (k + j + 1)) / ↑(k + j + 1)) = 12252240 * if k = i then 1 else 0
  trans ∑ j∈rg (ly b+ly c+1), Hi (ly b+ly c) i j*(SC*Sp fun x => YY b x*YY c x*dot n x^j)
  --> ⊢ s i * SC = ∑ j ∈ rg (ly b + ly c + 1), Hi (ly b + ly c) i j * (SC * Sp fun x => YY b x * YY c x * dot n x ^ j)
  · simp only [fun j : ℕ => e (·^j) (by fun_prop),mul_sum]; rw [sum_comm]
    --> ⊢ s i * SC = ∑ y ∈ rg (ly b + ly c + 1), ∑ x ∈ rg (ly b + ly c + 1), Hi (ly b + ly c) i x * (SC * (s y * II fun c => c ^ y * c ^ x))
    trans ∑ k∈rg (ly b+ly c+1), s k*SC/12252240*(12252240*if k=i then 1 else 0)
    --> ⊢ s i * SC = ∑ k ∈ rg (ly b + ly c + 1), s k * SC / 12252240 * (12252240 * if k = i then 1 else 0)
    · simp [hi]
    --> ⊢ ∑ k ∈ rg (ly b + ly c + 1), s k * SC / 12252240 * (12252240 * if k = i then 1 else 0) = …
    sx k; rw [← H k hk,mul_sum]; sx j; simp only [II,← pow_add,integral_pow]; push_cast; /-> k : ℕ;  hk : k < ly b + ly c + 1;  j : ℕ;  hj : j < ly b + ly c + 1  ⊢ s k * SC / 12252240 * (Hi (ly b + ly c) i j * (12252240 * (1 - (-1) ^ (k + j + 1)) / (↑k + ↑j + 1))) = Hi (ly b + ly c) i j * (SC * (s k * ((1 ^ (k + j + 1) - (-1) ^ (k + j + 1)) / (↑k + ↑j + 1)))) -/ ring
  --> ⊢ ∑ j ∈ rg (ly b + ly c + 1), Hi (ly b + ly c) i j * (SC * Sp fun x => YY b x * YY c x * dot n x ^ j) = RH b c i n
  unfold RH; sx j; simp (disch := fun_prop) only [dot,add_pow,mul_sum,sum_mul,Sp_sum]; sx g h
  --> j : ℕ;  hj : j < ly b + ly c + 1;  g : ℕ;  hg : g < j + 1;  h : ℕ;  hh : h < g + 1
  --> ⊢ Hi (ly b + ly c) i j * (SC * Sp fun x => YY b x * YY c x * ((n.ofLp 0 * x.ofLp 0) ^ h * (n.ofLp 1 * x.ofLp 1) ^ (g - h) * ↑(g.choose h) * (n.ofLp 2 * x.ofLp 2) ^ (j - g) * ↑(j.choose g))) = rh b c i j g h * mon h (g - h) (j - g) n
  rw [mul_comm (rh ..)]; simp only [rh,Mo_e,← Sp_mul]; apply Sp_eq; intro v; unfold mon; /-> v : Space  ⊢ Hi (ly b + ly c) i j * (SC * (YY b v * YY c v * ((n.ofLp 0 * v.ofLp 0) ^ h * (n.ofLp 1 * v.ofLp 1) ^ (g - h) * ↑(g.choose h) * (n.ofLp 2 * v.ofLp 2) ^ (j - g) * ↑(j.choose g)))) = n.ofLp 0 ^ h * n.ofLp 1 ^ (g - h) * n.ofLp 2 ^ (j - g) * (Hi (ly b + ly c) i j * (↑(j.choose g) * ↑(g.choose h) * (SC * (YY b v * YY c v * (v.ofLp 0 ^ h * v.ofLp 1 ^ (g - h) * v.ofLp 2 ^ (j - g)))))) -/ ring
def Ev (L : ℕ) (c : ℕ → ℕ → ℝ) (x : ℝ) := ∑ e∈rg 2, ∑ n∈rg L, c e n*(x^n*exp (-(2*kap*e)*x))
lemma Ev_sh {L a} (h : a≤L) (c : ℕ → ℕ → ℝ) (x) : Ev L (fun e n => if a≤n then c e (n-a) else 0) x=x^a*Ev (L-a) c x := by
  obtain ⟨L,rfl⟩ := Nat.exists_eq_add_of_le h
  --> h : a ≤ a + L
  --> ⊢ Ev (a + L) (fun e n => if a ≤ n then c e (n - a) else 0) x = x ^ a * Ev (a + L - a) c x
  simp only [Ev,mul_sum,Nat.add_sub_cancel_left]; sx e
  --> e : ℕ;  he : e < 2
  --> ⊢ ∑ x_1 ∈ rg (a + L), (if a ≤ x_1 then c e (x_1 - a) else 0) * (x ^ x_1 * rexp (-(2 * kap * ↑e) * x)) = ∑ i ∈ rg L, x ^ a * (c e i * (x ^ i * rexp (-(2 * kap * ↑e) * x)))
  rw [Finset.sum_range_add,Finset.sum_eq_zero fun n h => by simp [not_le.2 (mem_range.1 h)],zero_add]; sx n; simp; /-> n : ℕ;  hn : n < L  ⊢ c e n * (x ^ (a + n) * rexp (-(2 * kap * ↑e * x))) = x ^ a * (c e n * (x ^ n * rexp (-(2 * kap * ↑e * x)))) -/ ring
lemma Ev_lc (L) (s : Finset ℕ) (z : ℕ → ℝ) (c : ℕ → ℕ → ℕ → ℝ) (x) : Ev L (fun e n => ∑ m∈s, z m*c m e n) x=∑ m∈s, z m*Ev L (c m) x := by simp only [Ev,sum_mul,mul_sum,pul s,mul_assoc]
lemma pot {x : ℝ} (p : 0<x) (i : ℕ) : ∀ b k L, b+k+2*i+2≤L → L≤72 → HI (fun r => r^b*exp (-(2*kap)*r)*mu i k x r) (Ev L (Qc i b k) x) := by
  induction i with
  | succ i ih =>
    --> ih : ∀ (b k L : ℕ), b + k + 2 * i + 2 ≤ L → L ≤ 72 → HI (fun r => r ^ b * rexp (-(2 * kap) * r) * mu i k x r) (Ev L (Qc i b k) x)
    --> ⊢ ∀ (b k L : ℕ), b + k + 2 * (i + 1) + 2 ≤ L → L ≤ 72 → HI (fun r => r ^ b * rexp (-(2 * kap) * r) * mu (i + 1) k x r) (Ev L (Qc (i + 1) b k) x)
    intro b k L h l
    --> b k L : ℕ;  h : b + k + 2 * (i + 1) + 2 ≤ L;  l : L ≤ 72
    refine (((((ih b k (L-2) (by omega) (by omega)).sm (x^2)).add (ih (b+2) k L (by omega) l)).add ((ih b (k+2) L (by omega) l).sm (-1))).sm (1/2)).eq x (fun r q n => by simp only [mu_s p q n]; ring) ?_
    --> ⊢ 1 / 2 * (x ^ 2 * Ev (L - 2) (Qc i b k) x + Ev L (Qc i (b + 2) k) x + -1 * Ev L (Qc i b (k + 2)) x) = Ev L (Qc (i + 1) b k) x
    rw [← Ev_sh (by omega)]; simp only [Ev,mul_sum,← sum_add_distrib]; sx e n
    --> e : ℕ;  he : e < 2;  n : ℕ;  hn : n < L
    --> ⊢ 1 / 2 * ((if 2 ≤ n then Qc i b k e (n - 2) else 0) * (x ^ n * rexp (-(2 * kap * ↑e) * x)) + Qc i (b + 2) k e n * (x ^ n * rexp (-(2 * kap * ↑e) * x)) + -1 * (Qc i b (k + 2) e n * (x ^ n * rexp (-(2 * kap * ↑e) * x)))) = Qc (i + 1) b k e n * (x ^ n * rexp (-(2 * kap * ↑e) * x))
    rw [Qc.eq_1 (i+1),if_neg (by omega : ¬72<_),if_neg i.succ_ne_zero,Nat.add_sub_cancel]; /-> ⊢ … = ((if 2 ≤ n then Qc i b k e (n - 2) else 0) + Qc i (b + 2) k e n - Qc i b (k + 2) e n) / 2 * … -/ ring
  | zero =>
    --> ⊢ ∀ (b k L : ℕ), b + k + 2 * 0 + 2 ≤ L → L ≤ 72 → HI (fun r => r ^ b * rexp (-(2 * kap) * r) * mu 0 k x r) (Ev L (Qc 0 b k) x)
    intro b k L h l
    --> b k L : ℕ;  h : b + k + 2 * 0 + 2 ≤ L;  l : L ≤ 72
    have g : ∀ n, HI _ (gm n) := hi_g (s:=2*kap) (by linarith [k0])
    --> g : ∀ (n : ℕ), HI (fun x => x ^ n * rexp (-(2 * kap) * x)) (gm n)
    have bi : ∀ m<L, ∀ r : ℝ, (x+r)^m=∑ n∈rg L, x^n*r^(m-n)*m.choose n := fun m h r => by
      --> m : ℕ;  h : m < L;  r : ℝ  ⊢ (x + r) ^ m = ∑ n ∈ rg L, x ^ n * r ^ (m - n) * ↑(m.choose n)
      rw [add_pow]; /-> ⊢ ∑ m_1 ∈ rg (m + 1), x ^ m_1 * r ^ (m - m_1) * ↑(m.choose m_1) = … -/ exact Finset.sum_subset (by simpa using h) fun n _ k => by rw [Nat.choose_eq_zero_of_lt (by simpa using k)]; /-> h✝ : b + k✝ + 2 * 0 + 2 ≤ L;  n : ℕ;  x✝ : n ∈ rg L;  k : n ∉ rg (m + 1)  ⊢ x ^ n * r ^ (m - n) * ↑0 = 0 -/ simp
    have A := (HI.sum (rg L) fun n _ => (g (b+(k+1-n))).sm (x^n*(k+1).choose n*(1-(-1)^(k+1-n)))).eq (g:=fun r => r^b*exp (-(2*kap)*r)*((x+r)^(k+1)-(x+ -r)^(k+1))) 0 (fun r _ _ => by simp only [bi (k+1) (by omega),← sum_sub_distrib,mul_sum]; sx n; rw [neg_pow r]; ring) rfl
    --> A : HI (fun r => r ^ b * rexp (-(2 * kap) * r) * ((x + r) ^ (k + 1) - (x + -r) ^ (k + 1))) (∑ i ∈ rg L, x ^ i * ↑((k + 1).choose i) * (1 - (-1) ^ (k + 1 - i)) * gm (b + (k + 1 - i)))
    have B := (HI.sum (rg L) fun n _ => (g (k+1+(b-n))).sm (x^n*b.choose n)).eq (g:=fun r => r^(k+1)*exp (-(2*kap)*r)*(x+r)^b) 0 (fun r _ _ => by simp only [bi b (by omega),mul_sum]; sx n; ring) rfl
    --> B : HI (fun r => r ^ (k + 1) * rexp (-(2 * kap) * r) * (x + r) ^ b) (∑ i ∈ rg L, x ^ i * ↑(b.choose i) * gm (k + 1 + (b - i)))
    refine ((A.add ((B.sh p).sm (((-1)^(k+1)-1)*exp (-(2*kap)*x)))).sm (1/(k+1))).eq x (fun r q n => ?_) ?_
    --> r : ℝ;  q : r > 0;  n : r ≠ x
    --> ⊢ 1 / (↑k + 1) * (r ^ b * rexp (-(2 * kap) * r) * ((x + r) ^ (k + 1) - (x + -r) ^ (k + 1)) + ((-1) ^ (k + 1) - 1) * rexp (-(2 * kap) * x) * if x < r then (r - x) ^ (k + 1) * rexp (-(2 * kap) * (r - x)) * (x + (r - x)) ^ b else 0) = …
    · simp only [mu_0 p q n]; split_ifs with c
      --> c : x < r
      --> ⊢ 1 / (↑k + 1) * (… + … * (… * (x + (r - x)) ^ b)) = r ^ b * rexp (-(2 * kap) * r) * (((x + r) ^ (k + 1) - |x - r| ^ (k + 1)) / (↑k + 1))
      · rw [abs_sub_comm,abs_of_pos (sub_pos.2 c),add_sub_cancel,show x+ -r= -(r-x) by ring,neg_pow (r-x),mul_sub (-(2*kap)),exp_sub]; field_simp; /-> ⊢ (x + r) ^ (k + 1) - (-1) ^ (k + 1) * (r - x) ^ (k + 1) + (r - x) ^ (k + 1) * ((-1) ^ (k + 1) - 1) = (x + r) ^ (k + 1) - (r - x) ^ (k + 1) -/ ring
      --> c : ¬x < r
      --> ⊢ 1 / (↑k + 1) * (… + … * 0) = r ^ b * rexp (-(2 * kap) * r) * (((x + r) ^ (k + 1) - |x - r| ^ (k + 1)) / (↑k + 1))
      · rw [abs_of_nonneg (by linarith)]; /-> ⊢ … = r ^ b * rexp (-(2 * kap) * r) * (((x + r) ^ (k + 1) - (x - r) ^ (k + 1)) / (↑k + 1)) -/ ring
    --> ⊢ 1 / (↑k + 1) * (∑ i ∈ rg L, x ^ i * ↑((k + 1).choose i) * (1 - (-1) ^ (k + 1 - i)) * gm (b + (k + 1 - i)) + ((-1) ^ (k + 1) - 1) * rexp (-(2 * kap) * x) * ∑ i ∈ rg L, x ^ i * ↑(b.choose i) * gm (k + 1 + (b - i))) = Ev L (Qc 0 b k) x
    · rw [Ev,sum_comm]; simp only [mul_sum,← sum_add_distrib]; sx n
      --> n : ℕ;  hn : n < L
      --> ⊢ 1 / (↑k + 1) * (x ^ n * ↑((k + 1).choose n) * (1 - (-1) ^ (k + 1 - n)) * gm (b + (k + 1 - n)) + … * (x ^ n * ↑(b.choose n) * gm (k + 1 + (b - n)))) = ∑ x_1 ∈ rg 2, Qc 0 b k x_1 n * (x ^ n * rexp (-(2 * kap * ↑x_1) * x))
      rw [Finset.sum_range_succ,Finset.sum_range_one,Qc.eq_1 0 b k 0,Qc.eq_1 0 b k 1]; simp only [if_neg (not_lt.2 (h.trans l))]; simp; /-> ⊢ (↑k + 1)⁻¹ * (… + ((-1) ^ (k + 1) - 1) * rexp (-(2 * kap * x)) * …) = ↑((k + 1).choose n) * ((1 - (-1) ^ (k + 1 - n)) * gm (b + (k + 1 - n))) / (↑k + 1) * x ^ n + ↑(b.choose n) * (((-1) ^ (k + 1) - 1) * gm (k + 1 + (b - n))) / (↑k + 1) * (x ^ n * rexp (-(2 * kap * x))) -/ ring
def Pt (i b k : ℕ) (x : ℝ) := Ev 72 (Qc i b k) x
lemma Pt_e {x : ℝ} (p : 0<x) {i b k L} (h : b+k+2*i+2≤L) (l : L≤72) : Ev L (Qc i b k) x=Pt i b k x := (pot p i b k L h l).2.symm.trans (pot p i b k 72 (by omega) le_rfl).2
lemma ns {r : ℝ} (p : 0<r) {n : Space} (h : ‖n‖=1) : ‖r•n‖=r := by simp [norm_smul,h,p.le]
lemma innr {b c} (hb : b<25) (hc : c<25) {n : Space} (hn : ‖n‖=1) {x : ℝ} (p : 0<x) {B k} (l : B+k+2*(ly b+ly c)≤70) :
    ∫ y, YY b y*YY c y*kk kap B k (x•n) y=∑ i∈rg (ly b+ly c+1), P4*RH b c i n/x^(i+1)*Pt i (B+(ly b+ly c-i)) k x := by
  rw [(polar (kk_i k2 ((YY_p hb).mul (YY_p hc)) ..)).2,← integral_const_mul]
  --> ⊢ ∫ (a : ℝ) in Set.Ioi 0, 4 * π * (a ^ 2 * Sp fun n_1 => YY b (a • n_1) * YY c (a • n_1) * kk kap B k (x • n) (a • n_1)) = …
  refine ((HI.sum _ fun i m => (pot p i _ k 72 (by rw [mem_range] at m; omega) le_rfl).sm _).eq x (fun r q e => ?_) rfl).2
  --> r : ℝ;  q : r > 0;  e : r ≠ x
  --> ⊢ ∑ i ∈ rg (ly b + ly c + 1), P4 * RH b c i n / x ^ (i + 1) * (r ^ (B + (ly b + ly c - i)) * rexp (-(2 * kap) * r) * mu i k x r) = 4 * π * (r ^ 2 * Sp fun n_1 => YY b (r • n_1) * YY c (r • n_1) * kk kap B k (x • n) (r • n_1))
  rw [Sp_congr (g:=fun m => r^(ly b+ly c)*r^B/r*exp (-(2*kap)*r)*(YY b m*YY c m*(ro x r (dot n m)^k/ro x r (dot n m)))) fun m h => by rw [kk,YY_h hb,YY_h hc,ro_n hn h,ns q h]; ring,Sp_mul,funk2 hb hc hn (ro_c p q e k)]
  --> ⊢ … = 4 * π * (r ^ 2 * (r ^ (ly b + ly c) * r ^ B / r * rexp (-(2 * kap) * r) * ∑ i ∈ rg (ly b + ly c + 1), RH b c i n / SC * II fun c => c ^ i * (ro x r c ^ k / ro x r c)))
  simp only [mul_sum]; sx i; obtain ⟨j,e⟩ := Nat.exists_eq_add_of_le (Nat.lt_succ_iff.1 hi)
  --> i : ℕ;  hi : i < ly b + ly c + 1;  j : ℕ;  e : ly b + ly c = i + j
  --> ⊢ … = 4 * π * (r ^ 2 * (… * (RH b c i n / SC * …)))
  rw [e,Nat.add_sub_cancel_left,mu,P4]; generalize II _=w; simp only [pow_add,mul_pow]; /-> w : ℝ  ⊢ 4 * π / SC * RH b c i n / (x ^ i * x ^ 1) * (r ^ B * r ^ j * rexp (-(2 * kap) * r) * (x ^ i * r ^ i * (x ^ 1 * r ^ 1) * w)) = 4 * π * (r ^ 2 * (r ^ i * r ^ j * r ^ B / r * rexp (-(2 * kap) * r) * (RH b c i n / SC * w))) -/ field_simp
lemma fp_e (e n : ℕ) : HF (fun x => x^n/x^12*exp (-(2*kap*(e+1))*x)) (fp e n) := by
  have p : 0<2*kap*(e+1) := by have := k0; /-> this : 0 < kap -/ positivity
  have g : ∀ m, HF (fun x => exp (-(2*kap*(e+1))*x)/x^(m+1)) (fng e m) := fun m => by
    --> m : ℕ  ⊢ HF (fun x => rexp (-(2 * kap * (↑e + 1)) * x) / x ^ (m + 1)) (fng e m)
    induction m with
    --> ⊢ HF (fun x => rexp (-(2 * kap * (↑e + 1)) * x) / x ^ (0 + 1)) (fng e 0)
    | zero => rw [fng]; /-> ⊢ HF … (if 0 = 0 then -log (2 * kap * ↑(e + 1)) else ((-(2 * kap * ↑(e + 1))) ^ 0 / ↑(Nat.factorial 0) - 2 * kap * ↑(e + 1) * fng e (0 - 1)) / ↑0) -/ simpa using hf_0 p
    --> h : HF (fun x => rexp (-(2 * kap * (↑e + 1)) * x) / x ^ (m + 1)) (fng e m)
    --> ⊢ HF (fun x => rexp (-(2 * kap * (↑e + 1)) * x) / x ^ (m + 1 + 1)) (fng e (m + 1))
    | succ m h => rw [fng]; /-> ⊢ HF … (if m + 1 = 0 then -log (2 * kap * ↑(e + 1)) else ((-(2 * kap * ↑(e + 1))) ^ (m + 1) / ↑(m + 1).factorial - 2 * kap * ↑(e + 1) * fng e (m + 1 - 1)) / ↑(m + 1)) -/ simpa using hf_s p m h
  unfold fp; split_ifs with h
  --> h : n < 12  ⊢ HF (fun x => x ^ n / x ^ 12 * rexp (-(2 * kap * (↑e + 1)) * x)) (fng e (11 - n))
  · exact (g _).eq (fun x q => by rw [show 11-n+1=12-n by omega,pow_sub₀ _ q.ne' h.le]; field_simp) rfl
  --> h : ¬n < 12  ⊢ HF … (↑(n - 12).factorial / (2 * kap * ↑(e + 1)) ^ (n - 12 + 1))
  · exact (hf_pos p (n-12)).eq (fun x q => by rw [pow_sub₀ _ q.ne' (by omega)]; rfl) (by simp)
lemma Ev_f (L c) (E N : ℕ) : HF (fun x => x^N/x^12*exp (-(2*kap*(E+1))*x)*Ev L c x) (∑ e∈rg 2, ∑ n∈rg L, c e n*fp (e+E) (n+N)) :=
  (HF.sum _ fun e _ => HF.sum _ fun n _ => (fp_e _ _).sm _).eq (fun x _ => by
    --> ⊢ ∑ i ∈ rg 2, ∑ i_1 ∈ rg L, c i i_1 * (x ^ (i_1 + N) / x ^ 12 * rexp (-(2 * kap * (↑(i + E) + 1)) * x)) = x ^ N / x ^ 12 * rexp (-(2 * kap * (↑E + 1)) * x) * Ev L c x
    simp only [Ev,mul_sum]; sx e n; rw [show -(2*kap*((e+E:ℕ)+1))*x= -(2*kap*(E+1))*x+ -(2*kap*e)*x by push_cast; ring,exp_add]; ring) rfl
lemma outr {f : Space → ℝ} (I : Integrable f) {ι} (s : Finset ι) {A : ι → Space → ℝ} {R : ι → ℝ → ℝ} {v : ι → ℝ} (c : ∀ i, Continuous (A i)) (h : ∀ i, HF (R i) (v i)) (e : ∀ x>0, ∀ n : Space, ‖n‖=1 → x^2*f (x•n)=∑ i∈s, R i x*A i n) : ∫ x, f x=∑ i∈s, P4*(SC*Sp (A i))*v i := by
  rw [(polar I).2,((HF.sum s fun i _ => (h i).sm (Sp (A i))).eq (fun x p => ?_) rfl).int (polar I).1,mul_sum]
  --> ⊢ ∑ i ∈ s, 4 * π * (Sp (A i) * v i) = ∑ i ∈ s, P4 * (SC * Sp (A i)) * v i
  · sx i; have := SC0; unfold P4; /-> i : ι;  hi : i ∈ s;  this : SC ≠ 0  ⊢ 4 * π * (Sp (A i) * v i) = 4 * π / SC * (SC * Sp (A i)) * v i -/ field_simp
  --> x : ℝ;  p : x > 0  ⊢ ∑ i ∈ s, Sp (A i) * R i x = x ^ 2 * Sp fun n => f (x • n)
  rw [← Sp_mul,Sp_congr (e x p),Sp_sum _ (by fun_prop)]; simp only [Sp_mul]; sx i; /-> i : ι;  hi : i ∈ s  ⊢ Sp (A i) * R i x = R i x * Sp (A i) -/ ring
lemma ex2 (x : ℝ) : exp (-(2*kap)*x)=exp (-kap*x)^2 := by rw [← exp_nat_mul]; congr 1; push_cast; /-> ⊢ -(2 * kap) * x = 2 * (-kap * x) -/ ring
def At (α β a b k : ℕ) := atm kap (YY α) (YY β) a b k
lemma At_l {α β} (p : α<25) (q : β<25) {a b k} (h : 1≤b) (w) : L2 (rw' w (At α β a b k)) := by
  obtain ⟨b,rfl⟩ := Nat.exists_eq_add_of_le' h; /-> h : 1 ≤ b + 1  ⊢ L2 (rw' w (At α β a (b + 1) k)) -/ exact atm_l k2 (YY_p p) (YY_p q) ..
lemma rw0 (f) : rw' 0 f=f := by ext; /-> x✝ : X2  ⊢ rw' 0 f x✝ = f x✝ -/ simp [rw']
lemma At_l0 {α β} (p : α<25) (q : β<25) {a b k} (h : 1≤b) : L2 (At α β a b k) := rw0 (At α β a b k) ▸ At_l p q h 0
lemma At_sw (α β a b k) : sw (At α β a b k)=At β α b a k := by ext v; simp only [sw,At,atm,Prod.swap,norm_sub_rev v.2]; /-> v : Space × Space  ⊢ YY α v.2 * zp ‖v.2‖ a * rexp (-kap * ‖v.2‖) * (YY β v.1 * zp ‖v.1‖ b * rexp (-kap * ‖v.1‖)) * zp ‖v.1 - v.2‖ k = YY β v.1 * zp ‖v.1‖ b * rexp (-kap * ‖v.1‖) * (YY α v.2 * zp ‖v.2‖ a * rexp (-kap * ‖v.2‖)) * zp ‖v.1 - v.2‖ k -/ ring
lemma gramA {α β α' β'} (p : α<25) (q : β<25) (p' : α'<25) (q' : β'<25) {a b k a' b' k' w} (l : L2 (At α' β' a' b' k')) (h : 1≤b ∧ 1≤k+k'+w ∧ b+b'+k+k'+w≤56) :
    ip (rw' w (At α β a b k)) (At α' β' a' b' k')=P4^2*∑ i∈rg (ly β+ly β'+1), Ang i α α' β β'*JJ i (a+a'+(ly α+ly α')) (b+b'-1+(ly β+ly β'-i)) (k+k'+w-1) := by
  have I := l2m (At_l (a:=a) (k:=k) p q h.1 w) l
  --> I : Integrable (fun x => rw' w (At α β a b k) x * At α' β' a' b' k' x) volume
  have := ly5 q; have := ly5 q'
  --> this✝ : ly β < 5;  this : ly β' < 5
  refine (integral_prod _ I).trans ((outr (Integrable.integral_prod_left I) (rg (ly β+ly β'+1)) (A:=fun i n => YY α n*YY α' n*RH β β' i n) (by fun_prop) (fun i => (Ev_f 72 (Qc i (b+b'-1+(ly β+ly β'-i)) (k+k'+w-1)) 0 (a+a'+(ly α+ly α')+(11-i))).sm P4) fun x X n hn => ?_).trans ?_); swap
  --> ⊢ ∑ i ∈ rg (ly β + ly β' + 1), P4 * (SC * Sp fun n => YY α n * YY α' n * RH β β' i n) * (P4 * ∑ e ∈ rg 2, ∑ n ∈ rg 72, Qc i (b + b' - 1 + (ly β + ly β' - i)) (k + k' + w - 1) e n * fp (e + 0) (n + (a + a' + (ly α + ly α') + (11 - i)))) = …
  · rw [mul_sum]; sx i; rw [Ang_e,JJ]; simp only [add_zero]; /-> i : ℕ;  hi : i < ly β + ly β' + 1  ⊢ … * (P4 * ∑ x ∈ rg 2, ∑ x_1 ∈ rg 72, Qc i (b + b' - 1 + (ly β + ly β' - i)) (k + k' + w - 1) x x_1 * fp x (x_1 + …)) = P4 ^ 2 * ((SC * Sp fun n => YY α n * YY α' n * RH β β' i n) * ∑ x ∈ rg 2, ∑ x_1 ∈ rg 72, Qc i (b + b' - 1 + (ly β + ly β' - i)) (k + k' + w - 1) x x_1 * fp x (x_1 + (a + a' + (ly α + ly α') + (11 - i)))) -/ ring
  --> x : ℝ;  X : x > 0;  n : Space;  hn : ‖n‖ = 1
  --> ⊢ x ^ 2 * ∫ (y : Space), rw' w (At α β a b k) (x • n, y) * At α' β' a' b' k' (x • n, y) = ∑ i ∈ rg (ly β + ly β' + 1), P4 * (x ^ (a + a' + (ly α + ly α') + (11 - i)) / x ^ 12 * rexp (-(2 * kap * (↑0 + 1)) * x) * Ev 72 (Qc i (b + b' - 1 + (ly β + ly β' - i)) (k + k' + w - 1)) x) * (YY α n * YY α' n * RH β β' i n)
  rw [integral_congr_ae (g:=fun y => x^(a+a'+(ly α+ly α'))/x^2*exp (-(2*kap)*x)*YY α n*YY α' n*(YY β y*YY β' y*kk kap (b+b'-1) (k+k'+w-1) (x•n) y)),integral_const_mul,innr q q' hn X (by omega)]
  --> ⊢ x ^ 2 * (x ^ (a + a' + (ly α + ly α')) / x ^ 2 * rexp (-(2 * kap) * x) * YY α n * YY α' n * ∑ i ∈ rg (ly β + ly β' + 1), P4 * RH β β' i n / x ^ (i + 1) * Pt i (b + b' - 1 + (ly β + ly β' - i)) (k + k' + w - 1) x) = …
  · simp only [mul_sum]; sx i; rw [pow_add _ _ (11-i),pow_sub₀ _ X.ne' (by omega),Pt,Nat.cast_zero,zero_add,mul_one,pow_succ x i]; /-> i : ℕ;  hi : i < ly β + ly β' + 1  ⊢ x ^ 2 * (… * (P4 * RH β β' i n / (x ^ i * x) * …)) = P4 * (x ^ (a + a' + (ly α + ly α')) * (x ^ 11 * (x ^ i)⁻¹) / x ^ 12 * rexp (-(2 * kap) * x) * Ev 72 (Qc i (b + b' - 1 + (ly β + ly β' - i)) (k + k' + w - 1)) x) * (YY α n * YY α' n * RH β β' i n) -/ field_simp
  --> ⊢ (fun y => …) =ᵐ[volume] fun y => x ^ (a + a' + (ly α + ly α')) / x ^ 2 * rexp (-(2 * kap) * x) * YY α n * YY α' n * (YY β y * YY β' y * kk kap (b + b' - 1) (k + k' + w - 1) (x • n) y)
  filter_upwards [ane 0,ane (x•n)] with y c d
  --> y : Space;  c : y ≠ 0;  d : y ≠ x • n
  --> ⊢ rw' w (At α β a b k) (x • n, y) * At α' β' a' b' k' (x • n, y) = x ^ (a + a' + (ly α + ly α')) / x ^ 2 * rexp (-(2 * kap) * x) * YY α n * YY α' n * (YY β y * YY β' y * kk kap (b + b' - 1) (k + k' + w - 1) (x • n) y)
  have c := norm_ne_zero_iff.2 c; have d := norm_ne_zero_iff.2 (sub_ne_zero.2 d.symm)
  --> c : ‖y‖ ≠ 0;  d : ‖x • n - y‖ ≠ 0
  simp only [rw',At,atm,kk,ns X hn,zp_e X.ne',zp_e c,zp_e d,YY_h p,YY_h p',ex2]
  rw [pow_sub₀ _ c (by omega),pow_sub₀ _ d (by omega)]; ring
lemma rw_lc {ι} (w) (s : Finset ι) (z f) : rw' w (lc s z f)=lc s z fun i => rw' w (f i) := by ext; /-> x✝ : X2  ⊢ rw' w (lc s z f) x✝ = lc s z (fun i => rw' w (f i)) x✝ -/ simp only [rw',lc,mul_sum,mul_left_comm]
lemma sw_lc {ι} (s : Finset ι) (z) (f : ι → X2 → ℝ) : sw (lc s z f)=lc s z fun i => sw (f i) := rfl
def ob (α : ℕ) (c : ℕ → ℝ) := lc (rg 26) c fun n x => YY α x*‖x‖^n*exp (-kap*‖x‖)
lemma wkA {α} (h : α<25) (y a k) : type_of% (wk_atom (YY_p h) _ (YY_l h) (YY_e h) k2 y a k) := wk_atom (YY_p h) _ (YY_l h) (YY_e h) k2 y a k
lemma ob_l0 {α} (h : α<25) (n : ℕ) : L2 fun x => YY α x*‖x‖^n*exp (-kap*‖x‖) := by simpa using (wkA h 0 n 0).l2.1
lemma ob_l {α} (h : α<25) (c) : L2 (ob α c) := l2c _ fun n _ => ob_l0 h n
lemma ob_ip {α β} (p : α<25) (q : β<25) (c d) : ip (ob α c) (ob β d)=P4*Mo α β 0 0 0*Bq (rg 26) (fun n m => gm (n+m+(ly α+ly β)+2)) c d := by
  rw [ob,ob,ip_ll _ _ (fun n _ => ob_l0 p n) fun n _ => ob_l0 q n]; simp only [Bq,mul_sum]; sx n m
  --> n : ℕ;  hn : n < 26;  m : ℕ;  hm : m < 26
  --> ⊢ (c n * ip (fun x => YY α x * ‖x‖ ^ n * rexp (-kap * ‖x‖)) fun x => YY β x * ‖x‖ ^ m * rexp (-kap * ‖x‖)) * d m = P4 * Mo α β 0 0 0 * (c n * gm (n + m + (ly α + ly β) + 2) * d m)
  rw [ip,outr (l2m (ob_l0 p n) (ob_l0 q m)) {()} (A:=fun _ v => YY α v*YY β v*mon 0 0 0 v) (by fun_prop) (fun _ => hf_pos (s:=2*kap) (by linarith [k0]) (n+m+(ly α+ly β)+2)) fun x X v h => by simp only [Finset.sum_singleton,YY_h p,YY_h q,ns X h,ex2,mon]; /-> x : ℝ;  X : x > 0;  v : Space;  h : ‖v‖ = 1  ⊢ x ^ 2 * (x ^ ly α * YY α v * x ^ n * rexp (-kap * x) * (x ^ ly β * YY β v * x ^ m * rexp (-kap * x))) = x ^ (n + m + (ly α + ly β) + 2) * rexp (-kap * x) ^ 2 * (YY α v * YY β v * (v.ofLp 0 ^ 0 * v.ofLp 1 ^ 0 * v.ofLp 2 ^ 0)) -/ ring]
  --> ⊢ (c n * ∑ i ∈ {()}, P4 * (SC * Sp fun v => YY α v * YY β v * mon 0 0 0 v) * (↑(n + m + (ly α + ly β) + 2).factorial / (2 * kap) ^ (n + m + (ly α + ly β) + 2 + 1))) * d m = …
  rw [Finset.sum_singleton,Mo_e,gm]; /-> ⊢ c n * (… * …) * d m = P4 * (SC * Sp fun v => YY α v * YY β v * mon 0 0 0 v) * (c n * (↑(n + m + (ly α + ly β) + 2).factorial / (2 * kap) ^ (n + m + (ly α + ly β) + 2 + 1)) * d m) -/ ring
lemma ob_wk {α} (h : α<25) (j) : Wk (ob α (pr (ly α) j)) (ob α (fr (ly α) j)) := by
  refine (Wk.sum (rg 26) fun n _ => (wkA h 0 n 0).sm (pr (ly α) j n)).eq (by simp [ob,lc]) ?_
  --> ⊢ ∀ᵐ (x : Space), ∑ i ∈ rg 26, pr (ly α) j i * (‖x‖ ^ i * ‖x - 0‖ ^ 0 * rexp (-kap * ‖x‖) * ((↑0 * ∑ i, WithLp.ofLp 0 i * DD i (YY α) x) / ‖x - 0‖ ^ 2 + YY α x * (35 - kap ^ 2 / 2 + (kap * (↑i + 1 + ↑(ly α) + ↑0 / 2) - 25) / ‖x‖ - ↑i * (↑i + 1 + 2 * ↑(ly α) + ↑0) / 2 / ‖x‖ ^ 2 + ↑0 / 2 * (↑i * ‖0‖ ^ 2 / ‖x‖ ^ 2 - (↑0 + 1 + 2 * ↑(ly α) + ↑i) + kap * ‖x‖ - kap * ‖0‖ ^ 2 / ‖x‖) / ‖x - 0‖ ^ 2))) = ob α (fr (ly α) j) x
  filter_upwards [ane 0] with x e; have := norm_ne_zero_iff.2 e
  --> x : Space;  e : x ≠ 0;  this : ‖x‖ ≠ 0
  have a : pr (ly α) j 1*(ly α+1)=pr (ly α) j 0*(kap*(ly α+1)-25) := by simp [pr]; /-> ⊢ pw (ly α) j 0 * (kap - 25 / (↑(ly α) + 1)) * (↑(ly α) + 1) = pw (ly α) j 0 * (kap * (↑(ly α) + 1) - 25) -/ field_simp
  have b : pr (ly α) j 26=0 ∧ pr (ly α) j 27=0 := by simp [pr]
  simp only [ob,lc,fr,Nat.cast_zero,zero_mul,zero_div,add_zero,zero_add,pow_zero,mul_one]; push_cast
  --> ⊢ ∑ x_1 ∈ rg 26, pr (ly α) j x_1 * (‖x‖ ^ x_1 * rexp (-kap * ‖x‖) * (YY α x * (35 - kap ^ 2 / 2 + (kap * (↑x_1 + 1 + ↑(ly α)) - 25) / ‖x‖ - ↑x_1 * (↑x_1 + 1 + 2 * ↑(ly α)) / 2 / ‖x‖ ^ 2))) = ∑ x_1 ∈ rg 26, ((35 - kap ^ 2 / 2) * pr (ly α) j x_1 + (kap * (↑x_1 + 2 + ↑(ly α)) - 25) * pr (ly α) j (x_1 + 1) - (↑x_1 + 2) * (↑x_1 + 3 + 2 * ↑(ly α)) / 2 * pr (ly α) j (x_1 + 2)) * (YY α x * ‖x‖ ^ x_1 * rexp (-kap * ‖x‖))
  simp only [Finset.sum_range_succ,Finset.sum_range_zero,Nat.reduceAdd,b,Nat.cast_ofNat,Nat.cast_zero,Nat.cast_one]
  generalize exp _=E
  --> E : ℝ  ⊢ (long)
  linear_combination (norm := skip) -YY α x*E/‖x‖*a
  field_simp; ring
def orb (p : ℕ) (x : Space) := yn (oa p)*ob (oa p) (fc (os p)) x
def phi (p : ℕ) (x : Space) := yn (oa p)*ob (oa p) (pc (os p)) x
lemma oa25 {p} (h : p<NM) : oa p<25 := (f_orb p h).1
lemma sle {p} (h : p<NM) : sl (os p)=ly (oa p) := (f_orb p h).2.1
lemma orb_wk {p} (h : p<NM) : Wk (phi p) (orb p) := by
  refine ((Wk.sum (rg 12) fun k _ => (ob_wk (oa25 h) k).sm (gs (sl (os p)) (sj (os p)) k/√(gn (sl (os p)) (sj (os p))))).sm (yn (oa p))).eq (fun x => ?_) (.of_forall fun x => ?_) <;>
  simp only [phi,orb,ob,lc,pc,fc,sle h,sum_mul,mul_sum,pul (rg 12) (rg 26),mul_assoc]
lemma orb_l {p} (h : p<NM) : L2 (orb p) := (orb_wk h).l2.2
lemma orb_ip {p q} (a : p<NM) (b : q<NM) (d) : ip (orb p) (fun x => yn (oa q)*ob (oa q) d x)=if oa p=oa q then Bq (rg 26) (fun n m => gm (n+m+2*ly (oa p)+2)) (fc (os p)) d else 0 := by
  unfold orb; rw [ip_sm,ip_sm',ob_ip (oa25 a) (oa25 b)]
  --> ⊢ yn (oa q) * (yn (oa p) * (P4 * Mo (oa p) (oa q) 0 0 0 * Bq (rg 26) (fun n m => gm (n + m + (ly (oa p) + ly (oa q)) + 2)) (fc (os p)) d)) = …
  obtain ⟨u,v⟩ := f_yorth _ (oa25 a)
  --> u : 0 < Mo (oa p) (oa p) 0 0 0;  v : ∀ b < 25, oa p = b ∨ Mo (oa p) b 0 0 0 = 0
  split_ifs with e
  --> e : oa p = oa q
  --> ⊢ yn (oa q) * (yn (oa p) * (P4 * Mo (oa p) (oa q) 0 0 0 * Bq (rg 26) (fun n m => gm (n + m + (ly (oa p) + ly (oa q)) + 2)) (fc (os p)) d)) = Bq (rg 26) (fun n m => gm (n + m + 2 * ly (oa p) + 2)) (fc (os p)) d
  · have : 0<P4*Mo (oa p) (oa p) 0 0 0 := by unfold P4 SC; /-> ⊢ 0 < 4 * π / 34459425 * Mo (oa p) (oa p) 0 0 0 -/ positivity
    rw [← e,two_mul,yn]; generalize P4*_=w at this; field_simp; /-> w : ℝ;  this : 0 < w  ⊢ w * Bq (rg 26) (fun n m => gm (n + m + (ly (oa p) + ly (oa p)) + 2)) (fc (os p)) d = √w ^ 2 * Bq (rg 26) (fun n m => gm (n + m + (ly (oa p) + ly (oa p)) + 2)) (fc (os p)) d -/ rw [sq_sqrt this.le]
  --> e : ¬oa p = oa q
  --> ⊢ yn (oa q) * (yn (oa p) * (P4 * Mo (oa p) (oa q) 0 0 0 * Bq (rg 26) (fun n m => gm (n + m + (ly (oa p) + ly (oa q)) + 2)) (fc (os p)) d)) = 0
  · simp [(v _ (oa25 b)).resolve_left e]
lemma Lm_e {p q} (a : p<NM) (b : q<NM) : ip (orb p) (phi q)=Lm p q := orb_ip a b _
lemma Bq_ll {ι κ} (s : Finset ι) (t : Finset κ) (K) (z : κ → ℝ) (a : κ → ι → ℝ) (b) : Bq s K (fun i => ∑ k∈t, z k*a k i) b=∑ k∈t, z k*Bq s K (a k) b := by
  simp only [Bq,sum_mul,mul_sum,pul t,mul_assoc]
lemma Bq_lr {ι κ} (s : Finset ι) (t : Finset κ) (K) (z : κ → ℝ) (a : κ → ι → ℝ) (b) : Bq s K b (fun i => ∑ k∈t, z k*a k i)=∑ k∈t, z k*Bq s K b (a k) := by
  simp only [Bq,mul_sum,pul t,mul_left_comm]
lemma Bq_l2 {ι κ} (s : Finset ι) (t : Finset κ) (K) (z w : κ → ℝ) (a b : κ → ι → ℝ) : Bq s K (fun i => ∑ k∈t, z k*a k i) (fun i => ∑ k∈t, w k*b k i)=Bq t (fun k l => Bq s K (a k) (b l)) z w := by
  rw [Bq_ll,Bq]; sx k; rw [Bq_lr,mul_sum]; sx l; /-> k : κ;  hk : k ∈ t;  l : κ;  hl : l ∈ t  ⊢ z k * (w l * Bq s K (a k) (b l)) = z k * Bq s K (a k) (b l) * w l -/ ring
lemma Bq_t {ι} (s : Finset ι) (K a b) : Bq s K a b=Bq s (fun i j => K j i) b a := by unfold Bq; rw [sum_comm]; sx i j; /-> i : ι;  hi : i ∈ s;  j : ι;  hj : j ∈ s  ⊢ a j * K j i * b i = b i * (fun i j => K j i) i j * a j -/ ring
lemma Bq_sy {ι} {s : Finset ι} {K : ι → ι → ℝ} (h : ∀ i j, K i j=K j i) (a b) : Bq s K a b=Bq s K b a := by rw [Bq_t]; congr 1; ext; /-> x✝¹ x✝ : ι  ⊢ K x✝ x✝¹ = K x✝¹ x✝ -/ apply h
lemma gs_o {l} (h : l<5) : ∀ j<12, ∀ i<12, i≠j → Bq (rg 12) (G0 l) (gs l i) (gs l j)=0 := by
  have S := Bq_sy (s:=rg 12) (K:=G0 l) fun i j => Bq_sy (s:=rg 26) (K:=fun n m => gm (n+m+2*l+2)) (fun n m => by rw [add_comm n]) _ _
  --> S : ∀ (a b : ℕ → ℝ), Bq (rg 12) (G0 l) a b = Bq (rg 12) (G0 l) b a
  have : ∀ j<12, ∀ i<j, Bq (rg 12) (G0 l) (gs l j) (gs l i)=0 := by
    intro j; induction j using Nat.strong_induction_on with | _ j ih => ?_
    --> j : ℕ;  ih : ∀ m < j, m < 12 → ∀ i < m, Bq (rg 12) (G0 l) (gs l m) (gs l i) = 0
    --> ⊢ j < 12 → ∀ i < j, Bq (rg 12) (G0 l) (gs l j) (gs l i) = 0
    intro hj i hi
    --> hj : j < 12;  i : ℕ;  hi : i < j
    rw [show gs l j=_ from funext (gs.eq_1 l j),Bq_sl,Bq_ll,Finset.sum_eq_single_of_mem i (mem_range.2 hi)]
    --> ⊢ Bq (rg 12) (G0 l) (fun x => if x = j then 1 else 0) (gs l i) - ((∑ m ∈ rg 12, G0 l j m * gs l i m) / ∑ n ∈ rg 12, ∑ m ∈ rg 12, gs l i n * G0 l n m * gs l i m) * Bq (rg 12) (G0 l) (gs l i) (gs l i) = 0
    · erw [div_mul_cancel₀ _ (f_gpos l h i (by omega)).ne']; /-> ⊢ Bq (rg 12) (G0 l) (fun x => if x = j then 1 else 0) (gs l i) - ∑ m ∈ rg 12, G0 l j m * gs l i m = 0 -/ simp [Bq,hj]
    --> ⊢ ∀ b ∈ rg j, b ≠ i → ((∑ m ∈ rg 12, G0 l j m * gs l b m) / ∑ n ∈ rg 12, ∑ m ∈ rg 12, gs l b n * G0 l n m * gs l b m) * Bq (rg 12) (G0 l) (gs l b) (gs l i) = 0
    intro k m n; rw [mem_range] at m; apply mul_eq_zero_of_right
    --> k : ℕ;  m : k < j;  n : k ≠ i  ⊢ Bq (rg 12) (G0 l) (gs l k) (gs l i) = 0
    rcases n.lt_or_gt with a|a
    --> a : k < i
    exacts [(S _ _).trans (ih i hi (by omega) k a),ih k m (by omega) i a]
  intro j hj i hi n; rcases n.lt_or_gt with a|a
  --> j : ℕ;  hj : j < 12;  i : ℕ;  hi : i < 12;  n : i ≠ j;  a : i < j
  exacts [(S _ _).trans (this j hj i a),this i hi j a]
lemma orb_o (p) (a : p<NM) (q) (b : q<NM) : ip (orb p) (orb q)=if p=q then 1 else 0 := by
  refine (orb_ip a b _).trans ?_
  --> ⊢ (if oa p = oa q then Bq (rg 26) (fun n m => gm (n + m + 2 * ly (oa p) + 2)) (fc (os p)) (fc (os q)) else 0) = if p = q then 1 else 0
  by_cases e : oa p=oa q; swap
  --> e : ¬oa p = oa q
  · rw [if_neg e,if_neg fun h => e (by rw [h])]
  --> e : oa p = oa q
  obtain ⟨_,_,j,_,d⟩ := f_orb p a
  --> left✝² : oa p < 25;  left✝¹ : sl (os p) = ly (oa p);  j : sj (os p) < 12
  --> left✝ : NA ≤ p ∨ ly (oa p) < 3;  d : ∀ q < NM, p = q ∨ oa p ≠ oa q ∨ sj (os p) ≠ sj (os q)
  have l := ly5 (oa25 a)
  --> l : ly (oa p) < 5
  rw [if_pos e]; unfold fc; rw [Bq_l2,sle a,sle b,← e]
  --> ⊢ (Bq (rg 12) (fun k l => Bq (rg 26) … (fr (ly (oa p)) k) (fr (ly (oa p)) l)) (fun k => gs (ly (oa p)) (sj (os p)) k / √(gn (ly (oa p)) (sj (os p)))) fun k => gs (ly (oa p)) (sj (os q)) k / √(gn (ly (oa p)) (sj (os q)))) = if p = q then 1 else 0
  have : ∀ (u v : ℕ → ℝ) (x y : ℝ) K, Bq (rg 12) K (u ·/x) (v ·/y)=Bq (rg 12) K u v/(x*y) := fun u v x y K => by simp only [Bq,sum_div]; sx i j; /-> u v : ℕ → ℝ;  x y : ℝ;  K : ℕ → ℕ → ℝ;  i : ℕ;  hi : i < 12;  j : ℕ;  hj : j < 12  ⊢ u i / x * K i j * (v j / y) = u i * K i j * v j / (x * y) -/ ring
  rw [this]; split_ifs with h
  --> h : p = q
  --> ⊢ Bq (rg 12) … (gs (ly (oa p)) (sj (os p))) (gs (ly (oa p)) (sj (os q))) / (√(gn (ly (oa p)) (sj (os p))) * √(gn (ly (oa p)) (sj (os q)))) = 1
  · subst h; have g := f_gpos _ l _ j; rw [mul_self_sqrt g.le]; /-> b : p < NM;  e : oa p = oa p;  g : 0 < gn (ly (oa p)) (sj (os p))  ⊢ Bq (rg 12) … (gs (ly (oa p)) (sj (os p))) (gs (ly (oa p)) (sj (os p))) / gn (ly (oa p)) (sj (os p)) = 1 -/ exact div_self g.ne'
  --> h : ¬p = q
  --> ⊢ Bq (rg 12) … (gs (ly (oa p)) (sj (os p))) (gs (ly (oa p)) (sj (os q))) / (√(gn (ly (oa p)) (sj (os p))) * √(gn (ly (oa p)) (sj (os q)))) = 0
  · exact div_eq_zero_iff.2 (.inl (gs_o l _ (f_orb q b).2.2.1 _ j (by have := d q b; /-> this : p = q ∨ oa p ≠ oa q ∨ sj (os p) ≠ sj (os q)  ⊢ sj (os p) ≠ sj (os q) -/ tauto)))
def oo (u : ℕ × ℕ) := tn (orb u.1) (orb u.2)
lemma oo_e (p q) : oo (p,q)=lc (PP 26) (fun n => yn (oa p)*yn (oa q)*fc (os p) n.1*fc (os q) n.2) fun n => At (oa p) (oa q) (n.1+1) (n.2+1) 1 := by
  ext v; simp only [oo,tn,orb,ob,lc,PP,Finset.sum_product]; rw [mul_sum,sum_mul]; sx n; simp only [mul_sum]; sx m; simp only [At,atm,zp]; /-> v : Space × Space;  n : ℕ;  hn : n < 26;  m : ℕ;  hm : m < 26  ⊢ yn (oa p) * (fc (os p) n * (YY (oa p) v.1 * ‖v.1‖ ^ n * rexp (-kap * ‖v.1‖))) * (yn (oa q) * (fc (os q) m * (YY (oa q) v.2 * ‖v.2‖ ^ m * rexp (-kap * ‖v.2‖)))) = yn (oa p) * yn (oa q) * fc (os p) n * fc (os q) m * (YY (oa p) v.1 * ‖v.1‖ ^ n * rexp (-kap * ‖v.1‖) * (YY (oa q) v.2 * ‖v.2‖ ^ m * rexp (-kap * ‖v.2‖)) * ‖v.1 - v.2‖ ^ 0) -/ ring
lemma oo_l {p q} (a : p<NM) (b : q<NM) (w) : L2 (rw' w (oo (p,q))) := by rw [oo_e,rw_lc]; /-> ⊢ L2 (lc (PP 26) (fun n => yn (oa p) * yn (oa q) * fc (os p) n.1 * fc (os q) n.2) fun i => rw' w (At (oa p) (oa q) (i.1 + 1) (i.2 + 1) 1)) -/ exact l2c _ fun n _ => At_l (oa25 a) (oa25 b) (by simp) w
lemma s3 {ι κ μ} (s : Finset ι) (t : Finset κ) (u : Finset μ) (f : ι → κ → μ → ℝ) : ∑ i∈s, ∑ j∈t, ∑ k∈u, f i j k=∑ k∈u, ∑ i∈s, ∑ j∈t, f i j k := by simp only [pul u]
lemma rf_e {p q r s} (a : p<NM) (b : q<NM) (c : r<NM) (d : s<NM) : ip (rw' 1 (oo (p,q))) (oo (r,s))=rf p q r s := by
  have l := fun n : ℕ × ℕ => At_l0 (a:=n.1+1) (b:=n.2+1) (k:=1) (oa25 c) (oa25 d) (by simp)
  --> l : ∀ (n : ℕ × ℕ), L2 (At (oa r) (oa s) (n.1 + 1) (n.2 + 1) 1)
  rw [oo_e,oo_e,rw_lc,ip_ll _ _ (fun n _ => At_l (oa25 a) (oa25 b) (by simp) 1) fun n _ => l n]
  --> ⊢ ∑ i ∈ PP 26, ∑ j ∈ PP 26, yn (oa p) * yn (oa q) * fc (os p) i.1 * fc (os q) i.2 * ip (rw' 1 (At (oa p) (oa q) (i.1 + 1) (i.2 + 1) 1)) (At (oa r) (oa s) (j.1 + 1) (j.2 + 1) 1) * (yn (oa r) * yn (oa s) * fc (os r) j.1 * fc (os s) j.2) = rf p q r s
  simp only [rf,RD,JE,JD,PP,Finset.sum_product,mul_sum,sle a,sle b,sle c,sle d]
  symm; rw [sum_comm]; sx i; rw [s3]; sx j; rw [sum_comm]; sx m; rw [sum_comm]; sx n
  --> i : ℕ;  hi : i < 26;  j : ℕ;  hj : j < 26;  m : ℕ;  hm : m < 26;  n : ℕ;  hn : n < 26  ⊢ (long)
  rw [gramA (oa25 a) (oa25 b) (oa25 c) (oa25 d) (l (m,n)) (by omega)]; simp only [mul_sum,sum_mul]; sx k
  --> k : ℕ;  hk : k < ly (oa q) + ly (oa s) + 1  ⊢ (long)
  rw [show j+1+(n+1)-1=j+n+1 by omega]; ring_nf
def AT (f t : ℕ) (i : ℕ × ℕ) := At (ya f t i.1) (yb f t i.1) (ea f t i.2) (eb f t i.2) (xe t i.2 2)
def PF (f t : ℕ) := lc (rg (nt t) ×ˢ rg (nn f t)) (fun i => co f t i.1 i.2) (AT f t)
lemma yok (f) {t r} (h : t<NT) (k : r<nt t) : ya f t r<25 ∧ yb f t r<25 ∧ ly (ya f t r)<3 ∧ ly (yb f t r)<3 := by
  have := (f_tl t h).2.2.1 r k; unfold ya yb; /-> this : ta t r < 25 ∧ tb t r < 25 ∧ ly (ta t r) < 3 ∧ ly (tb t r) < 3  ⊢ (if f % 3 = 1 then tb t r else ta t r) < 25 ∧ (if f % 3 = 1 then ta t r else tb t r) < 25 ∧ ly (if f % 3 = 1 then tb t r else ta t r) < 3 ∧ ly (if f % 3 = 1 then ta t r else tb t r) < 3 -/ split_ifs <;> omega
lemma eok {f t m} (h : t<NT) (k : m<nn f t) : ea f t m+eb f t m+xe t m 2≤22 ∧ (f<4 → 1≤eb f t m) ∧ (1≤ea f t m ∨ 1≤eb f t m) ∧ (f<2 → 1≤xe t m 2) := by
  obtain ⟨a,-,-,b⟩ := f_tl t h; have := b m (by unfold nn at k; /-> k : m < if f < 2 then nu t else nw t;  a : nu t ≤ nw t;  b : ∀ m < nw t, 1 ≤ xe t m 1 ∧ xe t m 0 + xe t m 1 + xe t m 2 ≤ 22 ∧ (nu t ≤ m ∨ 1 ≤ xe t m 0 ∧ 1 ≤ xe t m 2)  ⊢ m < nw t -/ split_ifs at k <;> omega)
  --> a : nu t ≤ nw t
  --> b : ∀ m < nw t, 1 ≤ xe t m 1 ∧ xe t m 0 + xe t m 1 + xe t m 2 ≤ 22 ∧ (nu t ≤ m ∨ 1 ≤ xe t m 0 ∧ 1 ≤ xe t m 2)
  --> this : 1 ≤ xe t m 1 ∧ xe t m 0 + xe t m 1 + xe t m 2 ≤ 22 ∧ (nu t ≤ m ∨ 1 ≤ xe t m 0 ∧ 1 ≤ xe t m 2)
  unfold ea eb; unfold nn at k; /-> k : m < if f < 2 then nu t else nw t  ⊢ ((if f % 3 = 1 then xe t m 1 else xe t m 0) + if f % 3 = 1 then xe t m 0 else xe t m 1) + xe t m 2 ≤ 22 ∧ (f < 4 → 1 ≤ if f % 3 = 1 then xe t m 0 else xe t m 1) ∧ ((1 ≤ if f % 3 = 1 then xe t m 1 else xe t m 0) ∨ 1 ≤ if f % 3 = 1 then xe t m 0 else xe t m 1) ∧ (f < 2 → 1 ≤ xe t m 2) -/ split_ifs at k ⊢ <;> omega
lemma rw_sw (w f) : rw' w (sw f)=sw (rw' w f) := by ext v; /-> v : X2  ⊢ rw' w (sw f) v = sw (rw' w f) v -/ simp [rw',sw,norm_sub_rev v.1]
lemma AT_l (f) {t} (h : t<NT) (w) : ∀ i∈rg (nt t) ×ˢ rg (nn f t), L2 (rw' w (AT f t i)) := fun i m => by
  --> ⊢ L2 (rw' w (AT f t i))
  simp only [Finset.mem_product,mem_range] at m; obtain ⟨a,b,_⟩ := yok f h m.1
  --> m : i.1 < nt t ∧ i.2 < nn f t;  a : ya f t i.1 < 25;  b : yb f t i.1 < 25
  --> right✝ : ly (ya f t i.1) < 3 ∧ ly (yb f t i.1) < 3
  rcases (eok h m.2).2.2.1 with e|e
  --> e : 1 ≤ ea f t i.2
  · rw [AT,← At_sw,rw_sw]; /-> ⊢ L2 (sw (rw' w (At (yb f t i.1) (ya f t i.1) (eb f t i.2) (ea f t i.2) (xe t i.2 2)))) -/ exact l2w (At_l b a e w)
  --> e : 1 ≤ eb f t i.2
  · exact At_l a b e w
lemma AT_0 (f) {t} (h : t<NT) : ∀ i∈rg (nt t) ×ˢ rg (nn f t), L2 (AT f t i) := by simpa only [rw0] using AT_l f h 0
lemma PF_w (f) {t} (h : t<NT) (w) : L2 (rw' w (PF f t)) := by rw [PF,rw_lc]; /-> ⊢ L2 (lc (rg (nt t) ×ˢ rg (nn f t)) (fun i => co f t i.1 i.2) fun i => rw' w (AT f t i)) -/ exact l2c _ (AT_l f h w)
lemma PF_l (f) {t} (h : t<NT) : L2 (PF f t) := l2c _ (AT_0 f h)
lemma Gr_e {f g w t u} (a : t<NT) (b : u<NT) (h : f<4 ∧ w<2 ∧ (g=0 ∨ w=1)) : ip (rw' w (PF f t)) (PF g u)=Gr f g w t u := by
  rw [PF,PF,rw_lc,ip_ll _ _ (AT_l f a w) (AT_0 g b)]; simp only [Gr,iz]; simp only [Finset.sum_product,mul_sum]
  sx r; rw [sum_comm]; sx s; symm; rw [sum_comm]; sx m; rw [sum_comm]; sx n
  --> r : ℕ;  hr : r < nt t;  s : ℕ;  hs : s < nt u;  m : ℕ;  hm : m < nn f t;  n : ℕ;  hn : n < nn g u
  --> ⊢ ∑ x ∈ rg (ly (yb f t r) + ly (yb g u s) + 1), P4 ^ 2 * (Ang x (ya f t r) (ya g u s) (yb f t r) (yb g u s) * (co f t r m * (co g u s n * JJ x (ea f t m + ea g u n + (ly (ya f t r) + ly (ya g u s))) (eb f t m + eb g u n - 1 + (ly (yb f t r) + ly (yb g u s) - x)) (xe t m 2 + xe u n 2 + w - 1)))) = co f t r m * ip (rw' w (AT f t (r, m))) (AT g u (s, n)) * co g u s n
  have x := yok f a hr; have y := yok g b hs; have := eok a hm; have := eok b hn
  --> x : ya f t r < 25 ∧ yb f t r < 25 ∧ ly (ya f t r) < 3 ∧ ly (yb f t r) < 3
  --> y : ya g u s < 25 ∧ yb g u s < 25 ∧ ly (ya g u s) < 3 ∧ ly (yb g u s) < 3
  --> this✝ : ea f t m + eb f t m + xe t m 2 ≤ 22 ∧ (f < 4 → 1 ≤ eb f t m) ∧ (1 ≤ ea f t m ∨ 1 ≤ eb f t m) ∧ (f < 2 → 1 ≤ xe t m 2)
  --> this : ea g u n + eb g u n + xe u n 2 ≤ 22 ∧ (g < 4 → 1 ≤ eb g u n) ∧ (1 ≤ ea g u n ∨ 1 ≤ eb g u n) ∧ (g < 2 → 1 ≤ xe u n 2)
  rw [AT,AT,gramA x.1 x.2.1 y.1 y.2.1 (AT_0 g b (s,n) (by simp [hs,hn])) (by dsimp only; omega)]; simp only [mul_sum,sum_mul]; sx i; /-> i : ℕ;  hi : i < ly (yb f t r) + ly (yb g u s) + 1  ⊢ (long) -/ ring
lemma Ov_e {w t p q} (a : t<NT) (b : p<NM) (c : q<NM) (h : w<2) : ip (rw' w (PF (3*w) t)) (oo (p,q))=Ov w t p q := by
  have l := fun n : ℕ × ℕ => At_l0 (a:=n.1+1) (b:=n.2+1) (k:=1) (oa25 b) (oa25 c) (by simp)
  --> l : ∀ (n : ℕ × ℕ), L2 (At (oa p) (oa q) (n.1 + 1) (n.2 + 1) 1)
  rw [PF,oo_e,rw_lc,ip_ll _ _ (AT_l _ a w) fun n _ => l n]; simp only [Ov,iz]; simp only [PP,Finset.sum_product,mul_sum]
  sx r; simp only [HJ,hr,if_true,mul_sum]; rw [sum_comm]; symm; rw [sum_comm]; sx i; rw [sum_comm]; symm; rw [sum_comm]; sx j; symm; rw [sum_comm]; sx m
  --> r : ℕ;  hr : r < nt t;  i : ℕ;  hi : i < 26;  j : ℕ;  hj : j < 26;  m : ℕ;  hm : m < nn (3 * w) t
  --> ⊢ (long)
  have x := yok (3*w) a hr; have := eok a hm
  --> x : ya (3 * w) t r < 25 ∧ yb (3 * w) t r < 25 ∧ ly (ya (3 * w) t r) < 3 ∧ ly (yb (3 * w) t r) < 3
  --> this : ea (3 * w) t m + eb (3 * w) t m + xe t m 2 ≤ 22 ∧ (3 * w < 4 → 1 ≤ eb (3 * w) t m) ∧ (1 ≤ ea (3 * w) t m ∨ 1 ≤ eb (3 * w) t m) ∧ (3 * w < 2 → 1 ≤ xe t m 2)
  --> ⊢ (long)
  rw [AT,gramA x.1 x.2.1 (oa25 b) (oa25 c) (l (i,j)) (by dsimp only; omega)]; simp only [mul_sum,sum_mul]; sx k
  --> k : ℕ;  hk : k < ly (yb (3 * w) t r) + ly (oa q) + 1  ⊢ (long)
  rw [show eb (3*w) t m+(j+1)-1=eb (3*w) t m+j by omega,show xe t m 2+1+w-1=xe t m 2+w by omega]; ring_nf
def CS (f t p : ℕ) := (rg (nt t)).sigma fun r => rg (ly (yb f t r)+ly (oa p)+1)
lemma AM {p} (h : p<NA) : p<NM := h.trans_le f_sizes.2.1
lemma con_e {f t p} (hf : f<4) (a : t<NT) (b : p<NA) {x : ℝ} (X : 0<x) {n : Space} (hn : ‖n‖=1) : con (orb p) (PF f t) (x•n)=∑ i∈CS f t p, yn (oa p)*P4*(YY (ya f t i.1) n*RH (yb f t i.1) (oa p) i.2 n)*(x^(ly (ya f t i.1)+5-i.2)/x^7*exp (-kap*x))*Ev 58 (rad f t i.1 (os p) i.2) x := by
  have o := oa25 (AM b); have l3 := (f_orb p (AM b)).2.2.2.1.resolve_left (by omega)
  --> o : oa p < 25;  l3 : ly (oa p) < 3
  rw [con,ip,integral_congr_ae (g:=fun y => ∑ i∈rg (nt t) ×ˢ rg (nn f t) ×ˢ rg 26, yn (oa p)*co f t i.1 i.2.1*fc (os p) i.2.2*YY (ya f t i.1) n*x^ly (ya f t i.1)*x^ea f t i.2.1/x*exp (-kap*x)*(YY (yb f t i.1) y*YY (oa p) y*kk kap (eb f t i.2.1+i.2.2) (xe t i.2.1 2) (x•n) y)),
    integral_finset_sum _ fun i m => (kk_i k2 ((YY_p (yok f a (mem_range.1 (Finset.mem_product.1 m).1)).2.1).mul (YY_p o)) ..).const_mul _]
  --> ⊢ ∑ i ∈ rg (nt t) ×ˢ rg (nn f t) ×ˢ rg 26, ∫ (a : Space), yn (oa p) * co f t i.1 i.2.1 * fc (os p) i.2.2 * YY (ya f t i.1) n * x ^ ly (ya f t i.1) * x ^ ea f t i.2.1 / x * rexp (-kap * x) * (YY (yb f t i.1) a * YY (oa p) a * kk kap (eb f t i.2.1 + i.2.2) (xe t i.2.1 2) (x • n) a) = …
  · simp only [CS,Finset.sum_sigma,Finset.sum_product,integral_const_mul]; sx r
    --> r : ℕ;  hr : r < nt t  ⊢ (long)
    have y := yok f a hr
    --> y : ya f t r < 25 ∧ yb f t r < 25 ∧ ly (ya f t r) < 3 ∧ ly (yb f t r) < 3  ⊢ (long)
    rw [sc fun m hm => sc fun j hj => by rw [innr y.2.1 o hn X (by have := eok a hm; /-> m : ℕ;  hm : m < nn f t;  j : ℕ;  hj : j < 26;  this : ea f t m + eb f t m + xe t m 2 ≤ 22 ∧ (f < 4 → 1 ≤ eb f t m) ∧ (1 ≤ ea f t m ∨ 1 ≤ eb f t m) ∧ (f < 2 → 1 ≤ xe t m 2)  ⊢ eb f t m + j + xe t m 2 + 2 * (ly (yb f t r) + ly (oa p)) ≤ 70 -/ omega)]]
    simp only [mul_sum]; rw [s3]; sx i; unfold rad; simp only [sle (AM b),hr,hi,and_self,if_true]; rw [Ev_lc,mul_sum]; sx m
    --> i : ℕ;  hi : i < ly (yb f t r) + ly (oa p) + 1;  m : ℕ;  hm : m < nn f t  ⊢ (long)
    have := eok a hm
    --> this : ea f t m + eb f t m + xe t m 2 ≤ 22 ∧ (f < 4 → 1 ≤ eb f t m) ∧ (1 ≤ ea f t m ∨ 1 ≤ eb f t m) ∧ (f < 2 → 1 ≤ xe t m 2)
    --> ⊢ (long)
    rw [Ev_sh (by omega)]; unfold PQ; rw [Ev_lc]; simp only [mul_sum]; sx j
    --> j : ℕ;  hj : j < 26  ⊢ (long)
    rw [Pt_e X (by omega) (by omega),pow_sub₀ _ X.ne' (by omega),add_right_comm (eb f t m)]; simp only [pow_add]; field_simp
  --> ⊢ (fun x_1 => orb p x_1 * PF f t (x • n, x_1)) =ᵐ[volume] fun y => ∑ i ∈ rg (nt t) ×ˢ rg (nn f t) ×ˢ rg 26, yn (oa p) * co f t i.1 i.2.1 * fc (os p) i.2.2 * YY (ya f t i.1) n * x ^ ly (ya f t i.1) * x ^ ea f t i.2.1 / x * rexp (-kap * x) * (YY (yb f t i.1) y * YY (oa p) y * kk kap (eb f t i.2.1 + i.2.2) (xe t i.2.1 2) (x • n) y)
  filter_upwards [ane 0,ane (x•n)] with y c d
  --> y : Space;  c : y ≠ 0;  d : y ≠ x • n  ⊢ orb p y * PF f t (x • n, y) = …
  have c := norm_ne_zero_iff.2 c; have d := norm_ne_zero_iff.2 (sub_ne_zero.2 d.symm)
  --> c : ‖y‖ ≠ 0;  d : ‖x • n - y‖ ≠ 0
  simp only [PF,lc,Finset.sum_product,mul_sum]; sx r m; simp only [orb,ob,lc,mul_sum,sum_mul]; sx j
  --> r : ℕ;  hr : r < nt t;  m : ℕ;  hm : m < nn f t;  j : ℕ;  hj : j < 26
  --> ⊢ yn (oa p) * (fc (os p) j * (YY (oa p) y * ‖y‖ ^ j * rexp (-kap * ‖y‖))) * (co f t r m * AT f t (r, m) (x • n, y)) = yn (oa p) * co f t r m * fc (os p) j * YY (ya f t r) n * x ^ ly (ya f t r) * x ^ ea f t m / x * rexp (-kap * x) * (YY (yb f t r) y * YY (oa p) y * kk kap (eb f t m + j) (xe t m 2) (x • n) y)
  simp only [AT,At,atm,kk,ns X hn,zp_e X.ne',zp_e c,zp_e d,YY_h (yok f a hr).1,ex2]; /-> ⊢ … * (co f t r m * (x ^ ly (ya f t r) * YY (ya f t r) n * (x ^ ea f t m / x) * rexp (-kap * x) * (YY (yb f t r) y * (‖y‖ ^ eb f t m / ‖y‖) * rexp (-kap * ‖y‖)) * (‖x • n - y‖ ^ xe t m 2 / ‖x • n - y‖))) = … * (YY (yb f t r) y * YY (oa p) y * (‖y‖ ^ (eb f t m + j) / ‖y‖ * (‖x • n - y‖ ^ xe t m 2 / ‖x • n - y‖) * rexp (-kap * ‖y‖) ^ 2)) -/ ring
lemma Ch_e {f g t u p q} (hf : f<4) (hg : g<4) (a : t<NT) (b : u<NT) (c : p<NA) (d : q<NA) : ip (con (orb p) (PF f t)) (con (orb q) (PF g u))=Ch f g t p u q := by
  refine (outr (l2m (l2con (orb_l (AM c)) (PF_l f a)) (l2con (orb_l (AM d)) (PF_l g b))) (CS f t p ×ˢ CS g u q) (A:=fun i n => YY (ya f t i.1.1) n*YY (ya g u i.2.1) n*RH (yb g u i.2.1) (oa q) i.2.2 n*RH (yb f t i.1.1) (oa p) i.1.2 n) (by fun_prop)
    (fun i => (HF.sum (rg 2) fun e _ => HF.sum (rg 58) fun n _ => (Ev_f 58 (rad g u i.2.1 (os q) i.2.2) e (n+(ly (ya f t i.1.1)+5-i.1.2)+(ly (ya g u i.2.1)+5-i.2.2))).sm (rad f t i.1.1 (os p) i.1.2 e n)).sm (yn (oa p)*yn (oa q)*P4^2)) fun x X n h => ?_).trans ?_
  --> x : ℝ;  X : x > 0;  n : Space;  h : ‖n‖ = 1  ⊢ (long)
  · rw [con_e hf a c X h,con_e hg b d X h,Finset.sum_mul_sum,Finset.sum_product]; simp only [mul_sum]; sx i j
    --> i : (_ : ℕ) × ℕ;  hi : i ∈ CS f t p;  j : (_ : ℕ) × ℕ;  hj : j ∈ CS g u q  ⊢ (long)
    generalize Ev 58 (rad g u _ _ _) x=E; simp only [Ev,mul_sum,sum_mul]; sx e m
    --> E : ℝ;  e : ℕ;  he : e < 2;  m : ℕ;  hm : m < 58  ⊢ (long)
    rw [show -(2*kap*(e+1))*x= -(2*kap)*x+ -(2*kap*e)*x by ring,exp_add,ex2]; simp only [pow_add]; field_simp
  · rw [Ch]; simp only [Finset.sum_product,CS,Finset.sum_sigma,mul_sum _ _ (_*P4^3)]; sx r i s j; simp only [Ch1,iz]; simp only [RF,A3_e]; /-> r : ℕ;  hr : r < nt t;  i : ℕ;  hi : i < ly (yb f t r) + ly (oa p) + 1;  s : ℕ;  hs : s < nt u;  j : ℕ;  hj : j < ly (yb g u s) + ly (oa q) + 1  ⊢ (long) -/ ring
lemma PF_s (t) : sw (PF 0 t)=PF 1 t ∧ sw (PF 3 t)=PF 4 t := by constructor <;> simp only [PF,sw_lc,AT,At_sw] <;> rfl
lemma sum_lt {a b : ℕ} (h : a≤b) (f : ℕ → ℝ) : ∑ i∈rg b, (if i<a then f i else 0)=∑ i∈rg a, f i := by rw [← Finset.sum_filter]; congr 1; ext; simp; /-> ⊢ a✝ < a → a✝ < b -/ omega
lemma PF_3 {t} (h : t<NT) : PF 3 t=fun v => PF 2 t v+lam t*PF 0 t v := by
  ext v; simp only [PF,lc,Finset.sum_product]; rw [mul_sum,← sum_add_distrib]; sx r
  --> v : X2;  r : ℕ;  hr : r < nt t
  --> ⊢ ∑ x ∈ rg (nn 3 t), co 3 t r x * AT 3 t (r, x) v = ∑ x ∈ rg (nn 2 t), co 2 t r x * AT 2 t (r, x) v + lam t * ∑ x ∈ rg (nn 0 t), co 0 t r x * AT 0 t (r, x) v
  simp [nn,co,add_mul,sum_add_distrib,sum_lt (f_tl t h).1,mul_sum,mul_assoc]; /-> ⊢ ∑ x ∈ rg (nw t), wc t r x * AT 3 t (r, x) v + ∑ i ∈ rg (nu t), lam t * (uc t r i * AT 3 t (r, i) v) = ∑ x ∈ rg (nw t), wc t r x * AT 2 t (r, x) v + ∑ i ∈ rg (nu t), lam t * (uc t r i * AT 0 t (r, i) v) -/ rfl
lemma PF_wk {t} (h : t<NT) (y) : Wk (fun x => PF 0 t (x,y)) fun x => PF 2 t (x,y) := by
  obtain ⟨le,-,T,E⟩ := f_tl t h
  --> le : nu t ≤ nw t;  T : ∀ r < nt t, ta t r < 25 ∧ tb t r < 25 ∧ ly (ta t r) < 3 ∧ ly (tb t r) < 3
  --> E : ∀ m < nw t, 1 ≤ xe t m 1 ∧ xe t m 0 + xe t m 1 + xe t m 2 ≤ 22 ∧ (nu t ≤ m ∨ 1 ≤ xe t m 0 ∧ 1 ≤ xe t m 2)
  have ex : ∀ m<nu t, ∃ a b k, xe t m 0=a+1 ∧ xe t m 1=b+1 ∧ xe t m 2=k+1 := fun m k => ⟨xe t m 0-1,xe t m 1-1,xe t m 2-1,by have := E m (by omega); /-> m : ℕ;  k : m < nu t;  this : 1 ≤ xe t m 1 ∧ xe t m 0 + xe t m 1 + xe t m 2 ≤ 22 ∧ (nu t ≤ m ∨ 1 ≤ xe t m 0 ∧ 1 ≤ xe t m 2)  ⊢ xe t m 0 = xe t m 0 - 1 + 1 ∧ xe t m 1 = xe t m 1 - 1 + 1 ∧ xe t m 2 = xe t m 2 - 1 + 1 -/ omega⟩
  refine (Wk.sum (rg (nu t)) fun m _ => Wk.sum (rg (nt t)) fun r k => (wkA (T r (mem_range.1 k)).1 y (xe t m 0-1) (xe t m 2-1)).sm (uc t r m*YY (tb t r) y*‖y‖^(xe t m 1-1)*exp (-kap*‖y‖))).eq (fun x => ?_) ?_
  --> x : Space
  --> ⊢ ∑ i ∈ rg (nu t), ∑ i_1 ∈ rg (nt t), uc t i_1 i * YY (tb t i_1) y * ‖y‖ ^ (xe t i 1 - 1) * rexp (-kap * ‖y‖) * (YY (ta t i_1) x * ‖x‖ ^ (xe t i 0 - 1) * ‖x - y‖ ^ (xe t i 2 - 1) * rexp (-kap * ‖x‖)) = PF 0 t (x, y)
  · rw [PF,lc,Finset.sum_product_right]; sx m r; obtain ⟨a,b,k,e⟩ := ex m hm; simp [co,AT,At,atm,ya,yb,ea,eb,e,zp]; /-> m : ℕ;  hm : m < nn 0 t;  r : ℕ;  hr : r < nt t;  a b k : ℕ;  e : xe t m 0 = a + 1 ∧ xe t m 1 = b + 1 ∧ xe t m 2 = k + 1  ⊢ uc t r m * YY (tb t r) y * ‖y‖ ^ b * rexp (-(kap * ‖y‖)) * (YY (ta t r) x * ‖x‖ ^ a * ‖x - y‖ ^ k * rexp (-(kap * ‖x‖))) = uc t r m * (YY (ta t r) x * ‖x‖ ^ a * rexp (-(kap * ‖x‖)) * (YY (tb t r) y * ‖y‖ ^ b * rexp (-(kap * ‖y‖))) * ‖x - y‖ ^ k) -/ ring
  filter_upwards [ane 0,ane y] with x c d
  --> x : Space;  c : x ≠ 0;  d : x ≠ y  ⊢ (long)
  have c := norm_ne_zero_iff.2 c; have d := norm_ne_zero_iff.2 (sub_ne_zero.2 d)
  --> c : ‖x‖ ≠ 0;  d : ‖x - y‖ ≠ 0  ⊢ (long)
  trans ∑ m∈rg (nu t), ∑ r∈rg (nt t), ∑ s∈rg 8, st t r m s*(YY (ta t r) x*YY (tb t r) y*(‖x‖^(xe t m 0+da s)/‖x‖^3*‖y‖^(xe t m 1-1+db s)*(‖x-y‖^xe t m 2/‖x-y‖^dc s/‖x-y‖)*exp (-kap*‖x‖)*exp (-kap*‖y‖)))
  · sx m; obtain ⟨a,b,k,e⟩ := ex m hm
    --> m : ℕ;  hm : m < nu t;  a b k : ℕ;  e : xe t m 0 = a + 1 ∧ xe t m 1 = b + 1 ∧ xe t m 2 = k + 1
    --> ⊢ (long)
    simp only [Finset.sum_range_succ _ 7,sum_add_distrib]
    rw [show ∀ z : ℝ, ∑ r∈rg (nt t), st t r m 7*(YY (ta t r) x*YY (tb t r) y*z)=∑ r∈rg (nt t), k*z*uc t r m*((∑ i, y i*DD i (YY (ta t r)) x)*YY (tb t r) y) from fun z => by
      --> z : ℝ
      --> ⊢ ∑ r ∈ rg (nt t), st t r m 7 * (YY (ta t r) x * YY (tb t r) y * z) = ∑ r ∈ rg (nt t), ↑k * z * uc t r m * ((∑ i, y.ofLp i * DD i (YY (ta t r)) x) * YY (tb t r) y)
      simp only [mul_assoc (k*z)]; rw [← mul_sum,YY_cp h hm]; simp only [st,if_true,mul_sum,sum_mul]; rw [sum_comm]; sx r s; simp [st0,e]; ring,← sum_add_distrib]
    sx r; generalize ∑ i, y i*DD i (YY (ta t r)) x=D; generalize exp (-kap*‖x‖)=U; generalize exp (-kap*‖y‖)=V
    --> r : ℕ;  hr : r < nt t;  D U V : ℝ  ⊢ (long)
    simp [Finset.sum_range_succ,st,st0,da,db,dc,e,pow_add]; field_simp; ring
  --> ⊢ ∑ m ∈ rg (nu t), ∑ r ∈ rg (nt t), ∑ s ∈ rg 8, st t r m s * (YY (ta t r) x * YY (tb t r) y * (‖x‖ ^ (xe t m 0 + da s) / ‖x‖ ^ 3 * ‖y‖ ^ (xe t m 1 - 1 + db s) * (‖x - y‖ ^ xe t m 2 / ‖x - y‖ ^ dc s / ‖x - y‖) * rexp (-kap * ‖x‖) * rexp (-kap * ‖y‖))) = PF 2 t (x, y)
  rw [PF,lc,Finset.sum_product,sum_comm]; sx r; change _=∑ n∈rg (nw t), wc t r n*AT 2 t (r,n) (x,y)
  --> r : ℕ;  hr : r < nt t
  --> ⊢ ∑ x_1 ∈ rg (nu t), ∑ s ∈ rg 8, st t r x_1 s * (YY (ta t r) x * YY (tb t r) y * (‖x‖ ^ (xe t x_1 0 + da s) / ‖x‖ ^ 3 * ‖y‖ ^ (xe t x_1 1 - 1 + db s) * (‖x - y‖ ^ xe t x_1 2 / ‖x - y‖ ^ dc s / ‖x - y‖) * rexp (-kap * ‖x‖) * rexp (-kap * ‖y‖))) = ∑ n ∈ rg (nw t), wc t r n * AT 2 t (r, n) (x, y)
  simp only [wc,sum_mul]; symm; rw [sum_comm]; sx m; rw [sum_comm]; sx s
  --> m : ℕ;  hm : m < nu t;  s : ℕ;  hs : s < 8
  --> ⊢ ∑ x_1 ∈ rg (nw t), (if tg t m s = x_1 then st t r m s else 0) * AT 2 t (r, x_1) (x, y) = st t r m s * (YY (ta t r) x * YY (tb t r) y * (‖x‖ ^ (xe t m 0 + da s) / ‖x‖ ^ 3 * ‖y‖ ^ (xe t m 1 - 1 + db s) * (‖x - y‖ ^ xe t m 2 / ‖x - y‖ ^ dc s / ‖x - y‖) * rexp (-kap * ‖x‖) * rexp (-kap * ‖y‖)))
  obtain ⟨l,k⟩ := f_sten t h r hr m hm s hs
  --> l : tg t m s < nw t
  --> k : xe t (tg t m s) 0 + 2 = xe t m 0 + da s ∧ xe t (tg t m s) 1 = xe t m 1 + db s ∧ xe t (tg t m s) 2 + dc s = xe t m 2 ∨ st t r m s = 0
  simp only [ite_mul,zero_mul,Finset.sum_ite_eq,mem_range,l,if_true]
  --> ⊢ st t r m s * AT 2 t (r, tg t m s) (x, y) = …
  rcases k with ⟨p,q,u⟩|z; swap; /-> z : st t r m s = 0 -/ simp [z]
  --> p : xe t (tg t m s) 0 + 2 = xe t m 0 + da s;  q : xe t (tg t m s) 1 = xe t m 1 + db s
  --> u : xe t (tg t m s) 2 + dc s = xe t m 2
  have := (E m (by omega)).1
  --> this : 1 ≤ xe t m 1
  rw [← p,← u]; congr 1; change At (ta t r) (tb t r) (xe t _ 0) (xe t _ 1) _ _=_
  --> ⊢ At (ta t r) (tb t r) (xe t (r, tg t m s).2 0) (xe t (r, tg t m s).2 1) (xe t (r, tg t m s).2 2) (x, y) = YY (ta t r) x * YY (tb t r) y * (‖x‖ ^ (xe t (tg t m s) 0 + 2) / ‖x‖ ^ 3 * ‖y‖ ^ (xe t m 1 - 1 + db s) * (‖x - y‖ ^ (xe t (tg t m s) 2 + dc s) / ‖x - y‖ ^ dc s / ‖x - y‖) * rexp (-kap * ‖x‖) * rexp (-kap * ‖y‖))
  simp only [At,atm,zp_e c,zp_e d]; rw [q,show xe t m 1+db s=xe t m 1-1+db s+1 by omega,zp]; simp only [pow_add]; field_simp
end PartG
noncomputable section PartH
open MeasureTheory Real Numerics
open Finset (sum_congr mem_range mul_sum sum_mul sum_add_distrib sum_sub_distrib sum_comm sum_div)
variable [Fact Facts]
section
variable {ι κ : Type} (s : Finset ι) (K L : ι → ι → ℝ) (a b : ι → ℝ)
lemma Bk_a : Bq s (fun i j => K i j+L i j) a b=Bq s K a b+Bq s L a b := by simp only [Bq,mul_add,add_mul,sum_add_distrib]
lemma Bk_s : Bq s (fun i j => K i j-L i j) a b=Bq s K a b-Bq s L a b := by simp only [Bq,mul_sub,sub_mul,sum_sub_distrib]
lemma Bk_m (r : ℝ) : Bq s (fun i j => r*K i j) a b=r*Bq s K a b := by simp only [Bq,mul_sum]; sx i j; /-> i : ι;  hi : i ∈ s;  j : ι;  hj : j ∈ s  ⊢ a i * (r * K i j) * b j = r * (a i * K i j * b j) -/ ring
lemma Bk_v (r : ℝ) : Bq s (fun i j => K i j/r) a b=Bq s K a b/r := by simp only [Bq,sum_div]; sx i j; /-> i : ι;  hi : i ∈ s;  j : ι;  hj : j ∈ s  ⊢ a i * (K i j / r) * b j = a i * K i j * b j / r -/ ring
lemma Bk_u (t : Finset κ) (K : κ → ι → ι → ℝ) : Bq s (fun i j => ∑ k∈t, K k i j) a b=∑ k∈t, Bq s (K k) a b := by simp only [Bq,mul_sum,sum_mul,pul t]
lemma Bk_r (u v : ι → ℝ) : Bq s (fun i j => u i*v j) a b=(∑ i∈s, a i*u i)*∑ i∈s, b i*v i := by rw [Bq,Finset.sum_mul_sum]; sx i j; /-> i : ι;  hi : i ∈ s;  j : ι;  hj : j ∈ s  ⊢ a i * (u i * v j) * b j = a i * u i * (b j * v j) -/ ring
lemma Bk_w (u : ι → ℝ) : Bq s (fun i j => u i*K i j*u j) a a=Bq s K (fun i => a i*u i) fun i => a i*u i := by unfold Bq; sx i j; /-> i : ι;  hi : i ∈ s;  j : ι;  hj : j ∈ s  ⊢ a i * (fun i j => u i * K i j * u j) i j * a j = (fun i => a i * u i) i * K i j * (fun i => a i * u i) j -/ ring
variable {s K L a b}
lemma Bk_c (h : ∀ i∈s, ∀ j∈s, K i j=L i j) : Bq s K a b=Bq s L a b := by unfold Bq; sx i j; /-> i : ι;  hi : i ∈ s;  j : ι;  hj : j ∈ s  ⊢ a i * K i j * b j = a i * L i j * b j -/ rw [h i hi j hj]
lemma Bv_c {c d : ι → ℝ} (h : ∀ i∈s, a i=c i) (k : ∀ i∈s, b i=d i) : Bq s K a b=Bq s K c d := by unfold Bq; sx i j; /-> i : ι;  hi : i ∈ s;  j : ι;  hj : j ∈ s  ⊢ a i * K i j * b j = c i * K i j * d j -/ rw [h i hi,k j hj]
end
lemma sdl {n p} (h : p<n) (a : ℕ → ℝ) : ∑ i∈rg n, a i*dl p i=a p := by simp [dl,h]
lemma Bk_d (n) (d a : ℕ → ℝ) : Bq (rg n) (fun i j => d i*dl i j) a a=∑ i∈rg n, d i*a i^2 := by unfold Bq; sx i; simp [dl,hi]; /-> i : ℕ;  hi : i < n  ⊢ a i * d i * a i = d i * a i ^ 2 -/ ring
lemma pB {n K} (h : psd n K) (a) : 0 ≤ Bq (rg n) K a a := h a
lemma mr {i n : ℕ} (h : i∈rg n) : i<n := mem_range.1 h
lemma mP {u n} : u∈PP n ↔ u.1<n ∧ u.2<n := by simp [PP]
lemma A5 {p} (h : p<5) : p<NA := h.trans_le f_sizes.1
lemma hKm {u v} (h : Wk u v) : Qf (rg NM) Km (fun p => ip (orb p) u) ≤ ip v u := by
  have k := pB f_kle fun p => ip (orb p) u
  --> k : 0 ≤ Bq (rg NM) (fun i j => ∑ p ∈ rg NM, K0 p i * (2 * dl p j - LK p j) - ∑ p ∈ rg 5, cc 0 p * ((dl p i - LK p i) * (dl p j - LK p j)) - Km i j) (fun p => ip (orb p) u) fun p => ip (orb p) u
  simp only [Bk_s,Bk_u,Bk_m,Bk_r] at k
  --> k : 0 ≤ ∑ x ∈ rg NM, (∑ i ∈ rg NM, ip (orb i) u * K0 x i) * ∑ i ∈ rg NM, ip (orb i) u * (2 * dl x i - LK x i) - ∑ x ∈ rg 5, cc 0 x * ((∑ i ∈ rg NM, ip (orb i) u * (dl x i - LK x i)) * ∑ i ∈ rg NM, ip (orb i) u * (dl x i - LK x i)) - Bq (rg NM) Km (fun p => ip (orb p) u) fun p => ip (orb p) u
  simp only [mul_sub,sum_sub_distrib,mul_left_comm _ (2:ℝ) (dl _ _),← mul_sum] at k
  let x p := ∑ i∈rg NM, ip (orb i) u*K0 p i
  have w : Wk (lc (rg NM) x phi) (lc (rg NM) x orb) := Wk.sum _ fun p m => (orb_wk (mr m)).sm _
  have n := w.sm (-1)
  --> n : Wk (fun x_1 => -1 * lc (rg NM) x phi x_1) fun x_1 => -1 * lc (rg NM) x orb x_1
  have P := wk_pos (φ:=phi) (f:=orb) (fun i h => orb_wk (AM (A5 h))) (cc 0) (fun i h => (f_cpos i h).1) (fun x => (f_lneg x).trans_eq (by sx i j; rw [Lm_e (AM (A5 hi)) (AM (A5 hj))])) (h.add n)
  --> P : 0 ≤ (ip (fun x_1 => v x_1 + -1 * lc (rg NM) x orb x_1) fun x_1 => u x_1 + -1 * lc (rg NM) x phi x_1) + ∑ i ∈ rg 5, cc 0 i * (ip (orb i) fun x_1 => u x_1 + -1 * lc (rg NM) x phi x_1) ^ 2
  have y : ∀ p<NM, ip (orb p) (lc (rg NM) x phi)=∑ i∈rg NM, ip (orb i) u*LK p i := fun p m => by
    --> p : ℕ;  m : p < NM  ⊢ ip (orb p) (lc (rg NM) x phi) = ∑ i ∈ rg NM, ip (orb i) u * LK p i
    rw [ip_lc (orb_l m) _ fun q k => (orb_wk (mr k)).l2.1]; simp only [x,LK,sum_mul,mul_sum]; rw [sum_comm]; sx i j; rw [Lm_e m hj]; /-> i : ℕ;  hi : i < NM;  j : ℕ;  hj : j < NM  ⊢ ip (orb i) u * K0 j i * Lm p j = ip (orb i) u * (Lm p j * K0 j i) -/ ring
  rw [ip_add' (h.add n).l2.1 h.l2.2 n.l2.2,sc fun p m => by rw [ip_add (orb_l (AM (A5 m))) h.l2.1 n.l2.1,ip_sm,y p (AM (A5 m))]] at P
  --> P : 0 ≤ ((ip v …) + ip (fun x_1 => -1 * lc (rg NM) x orb x_1) …) + ∑ i ∈ rg 5, cc 0 i * (ip (orb i) u + -1 * ∑ i_1 ∈ rg NM, ip (orb i_1) u * LK i i_1) ^ 2
  simp only [ip_add h.l2.2 h.l2.1 n.l2.1,ip_sm',ip_add w.l2.2 h.l2.1 n.l2.1,ip_sm,h.symm w,ip_lc' h.l2.1 x fun q k => orb_l (mr k),ip_lc' w.l2.1 x fun q k => orb_l (mr k)] at P
  --> P : 0 ≤ ip v u + -1 * ∑ i ∈ rg NM, x i * ip (orb i) u + -1 * (∑ i ∈ rg NM, x i * ip (orb i) u + -1 * ∑ i ∈ rg NM, x i * ip (orb i) (lc (rg NM) x phi)) + …
  refine le_of_sub_nonneg ((add_nonneg k P).trans_eq ?_)
  rw [sc (n:=NM) fun p m => by rewrite [sdl m,mul_left_comm]; rfl,sc (n:=NM) (f:=fun p => x p*ip (orb p) (lc _ _ _)) fun p m => by rw [y p m]]
  simp only [x,Qf,← mul_sum]
  simp only [Finset.sum_range_succ,Finset.sum_range_zero]; simp (disch := exact AM (A5 (by decide))) only [sdl]; ring
def UZ (f : ℕ) (z : ℕ → ℝ) := lc (rg NT) z (PF f)
lemma UZ_l (f z) : L2 (UZ f z) := l2c _ fun _ m => PF_l f (mr m)
lemma UZ_s (z) : sw (UZ 0 z)=UZ 1 z := by simp only [UZ,sw_lc,PF_s]
lemma UZ_c {f g p q} (hf : f<4) (hg : g<4) (a : p<NA) (b : q<NA) (z w) : ip (con (orb p) (UZ f z)) (con (orb q) (UZ g w))=Bq (rg NT) (fun t u => Ch f g t p u q) z w := by
  have k : ∀ {p h}, p<NA → L2 h → ∀ f z, ip h (con (orb p) (UZ f z))=∑ t∈rg NT, z t*ip (con (orb p) (PF f t)) h := fun a l f z => by
    --> hf : f✝ < 4;  h✝ : Space → ℝ;  a : p✝ < NA;  l : L2 h✝
    --> ⊢ ip h✝ (con (orb p✝) (UZ f z)) = ∑ t ∈ rg NT, z t * ip (con (orb p✝) (PF f t)) h✝
    have o := orb_l (AM a)
    --> o : L2 (orb p✝)
    rw [ip_con l o (UZ_l ..),UZ,ip_lc (l2t l o) _ fun _ m => PF_l f (mr m)]; sx t; /-> t : ℕ;  ht : t < NT  ⊢ z t * ip (tn h✝ (orb p✝)) (PF f t) = z t * ip (con (orb p✝) (PF f t)) h✝ -/ rw [← ip_con l o (PF_l f ht),ip_c]
  rw [ip_c,k a (l2con (orb_l (AM b)) (UZ_l ..)),Bq]; sx t; rw [k b (l2con (orb_l (AM a)) (PF_l f ht)),mul_sum]; sx u; rw [ip_c,Ch_e hf hg ht hu a b]; /-> t : ℕ;  ht : t < NT;  u : ℕ;  hu : u < NT  ⊢ z t * (w u * Ch f g t p u q) = z t * Ch f g t p u q * w u -/ ring
lemma UZ_g {f} (h : f<4) (z) : ip (UZ f z) (UZ 0 z)=Bq (rg NT) (Gr f 0 0) z z := by
  rw [UZ,UZ,ip_ll _ _ (fun _ m => PF_l f (mr m)) fun _ m => PF_l 0 (mr m),Bq]; sx t u; /-> t : ℕ;  ht : t < NT;  u : ℕ;  hu : u < NT  ⊢ z t * ip (PF f t) (PF 0 u) * z u = z t * Gr f 0 0 t u * z u -/ rw [← Gr_e ht hu (by omega),rw0]
def EE := (ex_par NM orb (fun _ => orb_l) orb_o).choose
lemma EE_s : Par EE ∧ (∀ p<NM, EE p=orb p) ∧ ∀ p, ∀ q<NM, ip (EE p) (EE q)=if p=q then 1 else 0 := (ex_par NM orb (fun _ => orb_l) orb_o).choose_spec
lemma EE_e {p} (h : p<NM) : EE p=orb p := EE_s.2.1 p h
lemma hat_U {p q} (a : p<NM) (b : q<NM) (z) : hat EE (UZ 0 z) p q=∑ t∈rg NT, z t*Ov 0 t p q := by
  rw [hat,EE_e a,EE_e b,UZ,ip_lc (l2t (orb_l a) (orb_l b)) _ fun _ m => PF_l 0 (mr m)]; sx t; rw [← Ov_e ht a b (by simp),rw0,ip_c]; /-> t : ℕ;  ht : t < NT  ⊢ z t * ip (PF 0 t) (tn (orb p) (orb q)) = z t * ip (PF (3 * 0) t) (oo (p, q)) -/ rfl
lemma KU_e {p q} (a : p<NM) (b : q<NM) (z w) : Bq (rg NM) Km (hat EE (UZ 0 z) · p) (hat EE (UZ 0 w) · q)=Bq (rg NT) (KU p q) z w := by
  rw [Bv_c (fun i m => hat_U (mr m) a z) fun i m => hat_U (mr m) b w,Bq_l2]; /-> ⊢ Bq (rg NT) (fun k l => Bq (rg NM) Km (fun i => Ov 0 k i p) fun i => Ov 0 l i q) z w = Bq (rg NT) (KU p q) z w -/ rfl
@[reducible] def OB : Ob where
  M := NM
  A := NA
  e := EE
  K := Km
  c2 := cc 2
  c3 := cc 3
  u := UZ 0
  w := UZ 2
  Re z q := Bq (rg NT) (Rd q) z z
  A5 := f_sizes.1
  AM := f_sizes.2.1
  P := EE_s.1
  o := EE_s.2.2
  lu := UZ_l 0
  lw := UZ_l 2
  wk z y := Wk.sum _ fun t m => (PF_wk (mr m) y).sm _
  hK u v h := le_of_eq_of_le (by apply Bv_c <;> intro p m <;> rw [EE_e (mr m)]) (hKm h)
  hC a b := by
    --> ⊢ -∑ p ∈ rg 5, cc 2 p * a p ^ 2 - ∑ p ∈ rg 5, cc 3 p * b p ^ 2 ≤ Qf (rg NM) Km fun p => a p - b p
    have k := pB f_kge fun p => a p-b p
    --> k : 0 ≤ Bq (rg NM) (fun i j => Km i j + ∑ p ∈ rg 5, cc 1 p * (dl p i * dl p j)) (fun p => a p - b p) fun p => a p - b p
    simp only [Bk_a,Bk_u,Bk_m,Bk_r] at k
    --> k : 0 ≤ (Bq (rg NM) Km (fun p => a p - b p) fun p => a p - b p) + ∑ x ∈ rg 5, cc 1 x * ((∑ i ∈ rg NM, (a i - b i) * dl x i) * ∑ i ∈ rg NM, (a i - b i) * dl x i)
    have : ∑ p∈rg 5, cc 1 p*((∑ i∈rg NM, (a i-b i)*dl p i)*∑ i∈rg NM, (a i-b i)*dl p i) ≤ ∑ p∈rg 5, (cc 2 p*a p^2+cc 3 p*b p^2) := Finset.sum_le_sum fun p m => by
      --> p : ℕ;  m : p ∈ rg 5
      --> ⊢ cc 1 p * ((∑ i ∈ rg NM, (a i - b i) * dl p i) * ∑ i ∈ rg NM, (a i - b i) * dl p i) ≤ cc 2 p * a p ^ 2 + cc 3 p * b p ^ 2
      rw [sdl (AM (A5 (mr m)))]; obtain ⟨-,x,y⟩ := f_cpos p (mr m)
      --> x : cc 1 p < cc 2 p;  y : cc 1 p ^ 2 ≤ (cc 2 p - cc 1 p) * (cc 3 p - cc 1 p)
      --> ⊢ cc 1 p * ((a p - b p) * (a p - b p)) ≤ cc 2 p * a p ^ 2 + cc 3 p * b p ^ 2
      apply le_of_mul_le_mul_left _ (sub_pos.2 x)
      --> ⊢ (cc 2 p - cc 1 p) * (cc 1 p * ((a p - b p) * (a p - b p))) ≤ (cc 2 p - cc 1 p) * (cc 2 p * a p ^ 2 + cc 3 p * b p ^ 2)
      linarith [sq_nonneg ((cc 2 p-cc 1 p)*a p+cc 1 p*b p),mul_le_mul_of_nonneg_left y (sq_nonneg (b p))]
    rw [sum_add_distrib] at this; rw [Qf]; /-> this : … ≤ ∑ x ∈ rg 5, cc 2 x * a x ^ 2 + ∑ x ∈ rg 5, cc 3 x * b x ^ 2  ⊢ … ≤ Bq (rg NM) Km (fun p => a p - b p) fun p => a p - b p -/ linarith
  hR z w p a q b := by
    --> ⊢ (ip (con (EE p) (UZ 2 z)) (con (EE q) (UZ 0 w)) - Bq (rg NM) Km (fun x => hat EE (UZ 0 z) x p) fun x => hat EE (UZ 0 w) x q) + (ip (con (EE q) (UZ 2 w)) (con (EE p) (UZ 0 z)) - Bq (rg NM) Km (fun x => hat EE (UZ 0 w) x q) fun x => hat EE (UZ 0 z) x p) ≤ Bq (rg NT) (Rd p) z z + Bq (rg NT) (Rd q) w w
    rw [KU_e (AM a) (AM b),KU_e (AM b) (AM a),EE_e (AM a),EE_e (AM b),UZ_c (by simp) (by simp) a b,UZ_c (by simp) (by simp) b a,← Bk_s,← Bk_s]
    --> ⊢ Bq (rg NT) (fun i j => Ch 2 0 i p j q - KU p q i j) z w + Bq (rg NT) (fun i j => Ch 2 0 i q j p - KU q p i j) w z ≤ …
    refine le_of_sub_nonneg ((f_rpsd p a q b fun i => if i<NT then z i else w (i-NT)).trans_eq ?_)
    --> ⊢ (∑ i ∈ rg (NT + NT), ∑ j ∈ rg (NT + NT), (if i < NT then z i else w (i - NT)) * (fun i j => if i < NT then if j < NT then Rd p i j else -Rm p q i (j - NT) else if j < NT then -Rm q p (i - NT) j else Rd q (i - NT) (j - NT)) i j * if j < NT then z j else w (j - NT)) = … - (Bq (rg NT) (fun i j => Ch 2 0 i p j q - KU p q i j) z w + Bq (rg NT) (fun i j => Ch 2 0 i q j p - KU q p i j) w z)
    simp only [Finset.sum_range_add,Bq,← sum_add_distrib,← sum_sub_distrib]; sx i j; simp [hi,hj,Rm]; /-> i : ℕ;  hi : i < NT;  j : ℕ;  hj : j < NT  ⊢ z i * Rd p i j * z j + z i * (KU p q i j - Ch 2 0 i p j q) * w j + (w i * (KU q p i j - Ch 2 0 i q j p) * z j + w i * Rd q i j * w j) = z i * Rd p i j * z j + w i * Rd q i j * w j - (z i * (Ch 2 0 i p j q - KU p q i j) * w j + w i * (Ch 2 0 i q j p - KU q p i j) * z j) -/ ring
def bu (b k : ℕ) := (bp b k,bq b k)
def pB' (u : ℕ × ℕ) := pb u.1 u.2
lemma xo8 (a b) : xo a b<8 := by unfold xo; /-> ⊢ (a + b) % 2 + 2 * ((a / 2 + b / 2) % 2) + 4 * ((a / 4 + b / 4) % 2) < 8 -/ omega
lemma sumB (F : ℕ × ℕ → ℝ) : ∑ u∈PP NM, F u=∑ b∈rg 8, ∑ k∈rg (bn b), F (bp b k,bq b k) := by
  rw [Finset.sum_sigma']; symm
  --> ⊢ ∑ x ∈ (rg 8).sigma fun b => rg (bn b), F (bp x.fst x.snd, bq x.fst x.snd) = ∑ u ∈ PP NM, F u
  refine Finset.sum_nbij' (fun i => (bp i.1 i.2,bq i.1 i.2)) (fun u => ⟨pb u.1 u.2,bi u.1 u.2⟩) ?_ ?_ ?_ ?_ fun _ _ => rfl <;> intro u m <;> simp only [mP,Finset.mem_sigma,mem_range] at m ⊢
  --> u : (_ : ℕ) × ℕ;  m : u.fst < 8 ∧ u.snd < bn u.fst  ⊢ bp u.fst u.snd < NM ∧ bq u.fst u.snd < NM
  · simp [f_blk2 _ m.1 _ m.2]
  --> u : ℕ × ℕ;  m : u.1 < NM ∧ u.2 < NM  ⊢ pb u.1 u.2 < 8 ∧ bi u.1 u.2 < bn (pb u.1 u.2)
  · exact ⟨xo8 ..,(f_blk1 _ m.1 _ m.2).1⟩
  --> u : (_ : ℕ) × ℕ;  m : u.fst < 8 ∧ u.snd < bn u.fst
  --> ⊢ ⟨pb (bp u.fst u.snd) (bq u.fst u.snd), bi (bp u.fst u.snd) (bq u.fst u.snd)⟩ = u
  · simp [f_blk2 _ m.1 _ m.2]
  --> u : ℕ × ℕ;  m : u.1 < NM ∧ u.2 < NM
  --> ⊢ (bp (pb u.1 u.2) (bi u.1 u.2), bq (pb u.1 u.2) (bi u.1 u.2)) = u
  · simp [f_blk1 _ m.1 _ m.2]
lemma BqB {K : ℕ × ℕ → ℕ × ℕ → ℝ} (h : ∀ p<NM, ∀ q<NM, ∀ r<NM, ∀ s<NM, pb p q≠pb r s → K (p,q) (r,s)=0) (a) : Bq (PP NM) K a a=∑ b∈rg 8, Bq (rg (bn b)) (fun i j => K (bp b i,bq b i) (bp b j,bq b j)) (fun i => a (bp b i,bq b i)) fun i => a (bp b i,bq b i) := by
  simp only [Bq,sumB]; sx b i; refine Finset.sum_eq_single_of_mem b (mem_range.2 hb) fun c m n => Finset.sum_eq_zero fun j l => ?_
  --> b : ℕ;  hb : b < 8;  i : ℕ;  hi : i < bn b;  c : ℕ;  m : c ∈ rg 8;  n : c ≠ b;  j : ℕ
  --> l : j ∈ rg (bn c)
  --> ⊢ a (bp b i, bq b i) * K (bp b i, bq b i) (bp c j, bq c j) * a (bp c j, bq c j) = 0
  have x := f_blk2 b hb i hi; have y := f_blk2 c (mr m) j (mr l)
  --> x : bp b i < NM ∧ bq b i < NM ∧ pb (bp b i) (bq b i) = b ∧ bi (bp b i) (bq b i) = i
  --> y : bp c j < NM ∧ bq c j < NM ∧ pb (bp c j) (bq c j) = c ∧ bi (bp c j) (bq c j) = j
  rw [h _ x.1 _ x.2.1 _ y.1 _ y.2.1 (by omega)]; /-> ⊢ a (bp b i, bq b i) * 0 * a (bp c j, bq c j) = 0 -/ simp
def XP (u v : ℕ × ℕ) := XF u.1 u.2 v.1 v.2
lemma XP_b (a) : Bq (PP NM) XP a a=∑ b∈rg 8, Bq (rg (bn b)) (Xb b) (fun i => a (bp b i,bq b i)) fun i => a (bp b i,bq b i) := by
  rw [BqB fun _ _ _ _ _ _ _ _ h => if_neg h]; sx b; refine Bk_c fun i m j l => ?_
  --> b : ℕ;  hb : b < 8;  i : ℕ;  m : i ∈ rg (bn b);  j : ℕ;  l : j ∈ rg (bn b)
  --> ⊢ XP (bp b i, bq b i) (bp b j, bq b j) = Xb b i j
  simp [XP,XF,f_blk2 b hb i (mr m),f_blk2 b hb j (mr l)]
lemma hdd (c) : ∑ u∈PP 5, dd u.1 u.2*c u^2 ≤ Qf (PP NM) XP c := by
  have : ∑ u∈PP 5, dd u.1 u.2*c u^2=∑ u∈PP NM, dm u.1 u.2*c u^2 := by
    simp only [dm,ite_mul,zero_mul,← Finset.sum_filter]; congr 1; ext; have := f_sizes; simp [mP]; /-> a✝ : ℕ × ℕ;  this : 5 ≤ NA ∧ NA ≤ NM ∧ 2 ≤ kap  ⊢ a✝.1 < 5 → a✝.2 < 5 → a✝.1 < NM ∧ a✝.2 < NM -/ omega
  rw [this,Qf,XP_b,sumB]; refine Finset.sum_le_sum fun b m => ?_
  --> b : ℕ;  m : b ∈ rg 8
  --> ⊢ ∑ k ∈ rg (bn b), dm (bp b k, bq b k).1 (bp b k, bq b k).2 * c (bp b k, bq b k) ^ 2 ≤ Bq (rg (bn b)) (Xb b) (fun i => c (bp b i, bq b i)) fun i => c (bp b i, bq b i)
  have := pB (f_xge b (mr m)) fun i => c (bp b i,bq b i); /-> this : 0 ≤ Bq (rg (bn b)) (fun i j => Xb b i j - dm (bp b i) (bq b i) * dl i j) (fun i => c (bp b i, bq b i)) fun i => c (bp b i, bq b i) -/ rwa [Bk_s,Bk_d,sub_nonneg] at this
lemma hXr (c) : ∃ y, Bq (PP NM) XP c c ≤ 2*∑ u∈PP NM, y u*c u-Bq (PP NM) (fun u v => rf u.1 u.2 v.1 v.2) y y := by
  let Y b i := ∑ j∈rg (bn b), X0 b i j*c (bp b j,bq b j)
  use fun u => Y (pb u.1 u.2) (bi u.1 u.2)
  --> ⊢ Bq (PP NM) XP c c ≤ 2 * ∑ u ∈ PP NM, (fun u => Y (pb u.1 u.2) (bi u.1 u.2)) u * c u - Bq (PP NM) (fun u v => rf u.1 u.2 v.1 v.2) (fun u => Y (pb u.1 u.2) (bi u.1 u.2)) fun u => Y (pb u.1 u.2) (bi u.1 u.2)
  rw [XP_b,BqB,sumB,mul_sum,← sum_sub_distrib]; swap
  --> ⊢ ∀ p < NM, ∀ q < NM, ∀ r < NM, ∀ s < NM, pb p q ≠ pb r s → rf (p, q).1 (p, q).2 (r, s).1 (r, s).2 = 0
  · intro p a q b r c s d h; rw [rf,Finset.sum_eq_zero]; /-> p : ℕ;  a : p < NM;  q : ℕ;  b : q < NM;  r : ℕ;  c : r < NM;  s : ℕ;  d : s < NM;  h : pb p q ≠ pb r s  ⊢ yn (oa (p, q).1) * yn (oa (p, q).2) * (yn (oa (r, s).1) * yn (oa (r, s).2)) * (P4 ^ 2 * 0) = 0 -/ simp
    --> p : ℕ;  a : p < NM;  q : ℕ;  b : q < NM;  r : ℕ;  c : r < NM;  s : ℕ;  d : s < NM
    --> h : pb p q ≠ pb r s
    --> ⊢ ∀ x ∈ rg (ly (oa (p, q).2) + ly (oa (r, s).2) + 1), Ang x (oa (p, q).1) (oa (r, s).1) (oa (p, q).2) (oa (r, s).2) * RD x (os (p, q).1) (os (r, s).1) (os (p, q).2) (os (r, s).2) = 0
    intro i m; /-> i : ℕ;  m : i ∈ rg (ly (oa (p, q).2) + ly (oa (r, s).2) + 1)  ⊢ Ang i (oa (p, q).1) (oa (r, s).1) (oa (p, q).2) (oa (r, s).2) * RD i (os (p, q).1) (os (r, s).1) (os (p, q).2) (os (r, s).2) = 0 -/ rw [(f_angz _ (oa25 a) _ (oa25 b) _ (oa25 c) _ (oa25 d)).resolve_left h i (by have := ly5 (oa25 b); have := ly5 (oa25 d); have := mr m; dsimp only at this; omega),zero_mul]
  refine Finset.sum_le_sum fun b m => ?_
  --> b : ℕ;  m : b ∈ rg 8  ⊢ (long)
  have e : ∀ i∈rg (bn b), Y (pb (bp b i) (bq b i)) (bi (bp b i) (bq b i))=Y b i := fun i l => by simp only [f_blk2 b (mr m) i (mr l)]
  simp only [Bv_c e e]; rw [sum_congr rfl fun i l => by rw [e i l]]
  --> ⊢ (Bq (rg (bn b)) (Xb b) (fun i => c (bp b i, bq b i)) fun i => c (bp b i, bq b i)) ≤ 2 * ∑ i ∈ rg (bn b), Y b i * c (bp b i, bq b i) - Bq (rg (bn b)) (fun i j => rf (bp b i) (bq b i) (bp b j) (bq b j)) (Y b) (Y b)
  obtain ⟨v,hv⟩ : ∃ v : ℕ → ℝ, ∀ i, c (bp b i,bq b i)=v i := ⟨_,fun _ => rfl⟩
  have hY : ∀ i, Y b i=∑ j∈rg (bn b), X0 b i j*v j := by simp [Y,hv]
  simp only [hv]; unfold Xb; rw [Bk_s,Bk_d _ fun _ => rp 3,← mul_sum]
  --> ⊢ (Bq (rg (bn b)) (X0 b) (fun i => v i) fun i => v i) - rp 3 * ∑ i ∈ rg (bn b), v i ^ 2 ≤ 2 * ∑ x ∈ rg (bn b), Y b x * v x - …
  have k := mul_le_mul_of_nonneg_right (f_xinv.2 b (mr m)) (by positivity : 0≤∑ i∈rg (bn b), v i^2)
  --> k : (rp 2 * ∑ i ∈ rg (bn b), ∑ j ∈ rg (bn b), X0 b i j ^ 2 + (∑ i ∈ rg (bn b), ∑ j ∈ rg (bn b), (dl i j - ∑ k ∈ rg (bn b), rb b i k * XT b j k) ^ 2) / rp 2) * ∑ i ∈ rg (bn b), v i ^ 2 ≤ 2 * rp 3 * ∑ i ∈ rg (bn b), v i ^ 2
  simp only [XT] at k
  --> k : (… + (∑ i ∈ rg (bn b), ∑ j ∈ rg (bn b), (dl i j - ∑ k ∈ rg (bn b), rb b i k * X0 b k j) ^ 2) / rp 2) * ∑ i ∈ rg (bn b), v i ^ 2 ≤ 2 * rp 3 * ∑ i ∈ rg (bn b), v i ^ 2
  have p := f_xinv.1
  --> p : 0 < rp 2
  have cs := fun A : ℕ → ℝ => Finset.sum_mul_sq_le_sq_mul_sq (rg (bn b)) A v
  --> cs : ∀ (A : ℕ → ℝ), (∑ i ∈ rg (bn b), A i * v i) ^ 2 ≤ (∑ i ∈ rg (bn b), A i ^ 2) * ∑ i ∈ rg (bn b), v i ^ 2
  suffices 2*(Bq (rg (bn b)) (X0 b) v v+Bq (rg (bn b)) (rb b) (Y b) (Y b)-2*∑ i∈rg (bn b), Y b i*v i) ≤ 2*rp 3*∑ i∈rg (bn b), v i^2 by unfold rb at this; /-> this : 2 * (Bq (rg (bn b)) (X0 b) v v + Bq (rg (bn b)) (fun i j => rf (bp b i) (bq b i) (bp b j) (bq b j)) (Y b) (Y b) - 2 * ∑ i ∈ rg (bn b), Y b i * v i) ≤ 2 * rp 3 * ∑ i ∈ rg (bn b), v i ^ 2 -/ linarith
  refine le_trans ?_ k
  --> ⊢ … ≤ (rp 2 * ∑ i ∈ rg (bn b), ∑ j ∈ rg (bn b), X0 b i j ^ 2 + (∑ i ∈ rg (bn b), ∑ j ∈ rg (bn b), (dl i j - ∑ k ∈ rg (bn b), rb b i k * X0 b k j) ^ 2) / rp 2) * ∑ i ∈ rg (bn b), v i ^ 2
  rw [mul_sum _ _ (rp 2),sum_div,← sum_add_distrib,sum_mul,Bq,Bq,mul_sum,← sum_add_distrib,← sum_sub_distrib,mul_sum]
  --> ⊢ ∑ i ∈ rg (bn b), 2 * (∑ j ∈ rg (bn b), v i * X0 b i j * v j + ∑ j ∈ rg (bn b), Y b i * rb b i j * Y b j - 2 * (Y b i * v i)) ≤ ∑ i ∈ rg (bn b), (rp 2 * ∑ j ∈ rg (bn b), X0 b i j ^ 2 + (∑ j ∈ rg (bn b), …) / rp 2) * ∑ i ∈ rg (bn b), v i ^ 2
  refine Finset.sum_le_sum fun i l => ?_
  --> i : ℕ;  l : i ∈ rg (bn b)
  --> ⊢ 2 * (∑ j ∈ rg (bn b), v i * X0 b i j * v j + ∑ j ∈ rg (bn b), Y b i * rb b i j * Y b j - 2 * (Y b i * v i)) ≤ (rp 2 * ∑ j ∈ rg (bn b), X0 b i j ^ 2 + (∑ j ∈ rg (bn b), (dl i j - ∑ k ∈ rg (bn b), rb b i k * X0 b k j) ^ 2) / rp 2) * ∑ i ∈ rg (bn b), v i ^ 2
  have x := cs (X0 b i); have y := cs fun j => dl i j-∑ k∈rg (bn b), rb b i k*X0 b k j
  --> x : (∑ i_1 ∈ rg (bn b), X0 b i i_1 * v i_1) ^ 2 ≤ (∑ i_1 ∈ rg (bn b), X0 b i i_1 ^ 2) * ∑ i ∈ rg (bn b), v i ^ 2
  --> y : (∑ i_1 ∈ rg (bn b), (dl i i_1 - ∑ k ∈ rg (bn b), rb b i k * X0 b k i_1) * v i_1) ^ 2 ≤ (∑ i_1 ∈ rg (bn b), (dl i i_1 - ∑ k ∈ rg (bn b), rb b i k * X0 b k i_1) ^ 2) * ∑ i ∈ rg (bn b), v i ^ 2
  rw [show ∑ j∈rg (bn b), (dl i j-∑ k∈rg (bn b), rb b i k*X0 b k j)*v j=v i-∑ k∈rg (bn b), rb b i k*Y b k by
    simp only [sub_mul,sum_sub_distrib,mul_comm (dl _ _),sdl (mr l),hY,sum_mul,mul_sum,mul_assoc]; rw [sum_comm]] at y
  --> y : (v i - ∑ k ∈ rg (bn b), rb b i k * Y b k) ^ 2 ≤ …
  simp only [mul_assoc (v i),mul_assoc (Y b i),← mul_sum,← hY] at x ⊢
  --> x : Y b i ^ 2 ≤ (∑ i_1 ∈ rg (bn b), X0 b i i_1 ^ 2) * ∑ i ∈ rg (bn b), v i ^ 2
  --> ⊢ 2 * (v i * Y b i + Y b i * ∑ i_1 ∈ rg (bn b), rb b i i_1 * Y b i_1 - 2 * (Y b i * v i)) ≤ …
  rw [add_mul,mul_assoc,div_mul_eq_mul_div]; grw [← x,← y]
  --> ⊢ … ≤ rp 2 * Y b i ^ 2 + (v i - ∑ k ∈ rg (bn b), rb b i k * Y b k) ^ 2 / rp 2
  generalize ∑ k∈rg (bn b), rb b i k*Y b k=w; field_simp; /-> w : ℝ  ⊢ 2 * Y b i * (v i + w - 2 * v i) * rp 2 ≤ Y b i ^ 2 * rp 2 ^ 2 + (v i - w) ^ 2 -/ linarith [sq_nonneg (rp 2*Y b i+(v i-w))]
def chi (t : ℕ) (v : X2) := PF 3 t v+eps t*PF 4 t v
lemma rw_a (w f g) (c : ℝ) : rw' w (fun v => f v+c*g v)=fun v => rw' w f v+c*rw' w g v := by ext; simp only [rw']; /-> x✝ : X2  ⊢ ‖x✝.1 - x✝.2‖ ^ w * (f x✝ + c * g x✝) = ‖x✝.1 - x✝.2‖ ^ w * f x✝ + c * (‖x✝.1 - x✝.2‖ ^ w * g x✝) -/ ring
lemma chi_l {t} (h : t<NT) : L2 (chi t) := (PF_l 3 h).add ((PF_l 4 h).const_mul _)
lemma chi_w {t} (h : t<NT) : L2 (rw' 1 (chi t)) := by unfold chi; rw [rw_a]; /-> ⊢ L2 fun v => rw' 1 (PF 3 t) v + eps t * rw' 1 (PF 4 t) v -/ exact (PF_w 3 h 1).add ((PF_w 4 h 1).const_mul _)
lemma ip_sw' (f g : X2 → ℝ) : ip (sw f) g=ip f (sw g) := ip_sw f (sw g)
lemma chi_i {t g} (h : t<NT) (l : L2 g) : ip (rw' 1 (chi t)) g=ip (rw' 1 (PF 3 t)) g+eps t*ip (rw' 1 (PF 3 t)) (sw g) := by
  unfold chi; /-> ⊢ ip (rw' 1 fun v => PF 3 t v + eps t * PF 4 t v) g = ip (rw' 1 (PF 3 t)) g + eps t * ip (rw' 1 (PF 3 t)) (sw g) -/ rw [rw_a,ip_add' l (PF_w 3 h 1) ((PF_w 4 h 1).const_mul _),ip_sm',← (PF_s t).2,rw_sw,ip_sw']
lemma hVV (φ : X2 → ℝ) (l : L2 φ) (I : Integrable fun v : X2 => 1/‖v.1-v.2‖*φ v^2) (z) : VF NT NM Crr XP (fun t u => sv t u.1 u.2) z (fun t => ip (chi t) φ) (ht EE φ) ≤ ∫ v : X2, 1/‖v.1-v.2‖*φ v^2 := by
  obtain ⟨y,hy⟩ := hXr fun u => ht EE φ u+∑ t∈rg NT, z t*sv t u.1 u.2
  --> y : ℕ × ℕ → ℝ
  --> hy : (Bq (PP NM) XP (fun u => ht EE φ u + ∑ t ∈ rg NT, z t * sv t u.1 u.2) fun u => ht EE φ u + ∑ t ∈ rg NT, z t * sv t u.1 u.2) ≤ 2 * ∑ u ∈ PP NM, y u * (ht EE φ u + ∑ t ∈ rg NT, z t * sv t u.1 u.2) - Bq (PP NM) (fun u v => rf u.1 u.2 v.1 v.2) y y
  have o : ∀ u∈PP NM, L2 (oo u) := fun u m => l2t (orb_l (mP.1 m).1) (orb_l (mP.1 m).2)
  have o' : ∀ u∈PP NM, L2 (rw' 1 (oo u)) := fun u m => oo_l (mP.1 m).1 (mP.1 m).2 1
  have c := fun t m => chi_l (t:=t) (mr m); have c' := fun t m => chi_w (t:=t) (mr m)
  --> c : ∀ t ∈ rg NT, L2 (chi t);  c' : ∀ t ∈ rg NT, L2 (rw' 1 (chi t))
  have A := l2c y o; have A' := l2c y o'; have C := l2c z c; have C' := l2c z c'
  --> A : L2 (lc (PP NM) y oo);  A' : L2 (lc (PP NM) y fun i => rw' 1 (oo i));  C : L2 (lc (rg NT) z chi)
  --> C' : L2 (lc (rg NT) z fun i => rw' 1 (chi i))
  have k : 2*ip (lc (PP NM) y oo) φ-2*ip (lc (rg NT) z chi) φ-ip (lc (PP NM) y fun u => rw' 1 (oo u)) (lc (PP NM) y oo)-ip (lc (rg NT) z fun t => rw' 1 (chi t)) (lc (rg NT) z chi)+2*ip (lc (rg NT) z fun t => rw' 1 (chi t)) (lc (PP NM) y oo) ≤ ∫ v : X2, 1/‖v.1-v.2‖*φ v^2 := by
    have q : ∀ {f g : X2 → ℝ}, L2 f → L2 g → QS (fun v => f v*g v) fun _ : Unit => ip f g := fun a b => ⟨l2m a b,hasSum_unique _⟩
    --> q : ∀ {f g : X2 → ℝ}, L2 f → L2 g → QS (fun v => f v * g v) fun x => ip f g
    have := (((((q A l).sm 2).sub ((q C l).sm 2)).sub (q A' A)).sub (q C' C)).add ((q C' A).sm 2)
    refine ((hasSum_unique _).unique this.2).trans_le (integral_mono_ae this.1 I ?_)
    --> ⊢ (fun x => 2 * (lc (PP NM) y oo x * φ x) - 2 * (lc (rg NT) z chi x * φ x) - lc (PP NM) y (fun i => rw' 1 (oo i)) x * lc (PP NM) y oo x - lc (rg NT) z (fun i => rw' 1 (chi i)) x * lc (rg NT) z chi x + 2 * (lc (rg NT) z (fun i => rw' 1 (chi i)) x * lc (PP NM) y oo x)) ≤ᵐ[volume] fun v => 1 / ‖v.1 - v.2‖ * φ v ^ 2
    filter_upwards [ae2] with v h; have := norm_pos_iff.2 (sub_ne_zero.2 h.2.2.symm)
    --> v : X2;  h : v.1 ≠ 0 ∧ v.2 ≠ 0 ∧ v.2 ≠ v.1;  this : 0 < ‖v.1 - v.2‖
    --> ⊢ 2 * (lc (PP NM) y oo v * φ v) - 2 * (lc (rg NT) z chi v * φ v) - lc (PP NM) y (fun i => rw' 1 (oo i)) v * lc (PP NM) y oo v - lc (rg NT) z (fun i => rw' 1 (chi i)) v * lc (rg NT) z chi v + 2 * (lc (rg NT) z (fun i => rw' 1 (chi i)) v * lc (PP NM) y oo v) ≤ 1 / ‖v.1 - v.2‖ * φ v ^ 2
    simp only [← rw_lc,rw']; field_simp; /-> ⊢ ‖v.1 - v.2‖ * (2 * φ v * (lc (PP NM) y oo v - lc (rg NT) z chi v) - lc (PP NM) y oo v ^ 2 * ‖v.1 - v.2‖ - lc (rg NT) z chi v ^ 2 * ‖v.1 - v.2‖ + 2 * lc (PP NM) y oo v * lc (rg NT) z chi v * ‖v.1 - v.2‖) ≤ φ v ^ 2 -/ linarith [sq_nonneg (φ v-‖v.1-v.2‖*(lc (PP NM) y oo v-lc (rg NT) z chi v))]
  rw [ip_lc' l _ o,ip_lc' l _ c,ip_ll _ _ o' o,ip_ll _ _ c' c,ip_ll _ _ c' o,pul (PP NM) (rg NT)] at k
  --> k : 2 * ∑ i ∈ PP NM, y i * ip (oo i) φ - 2 * ∑ i ∈ rg NT, z i * ip (chi i) φ - ∑ i ∈ PP NM, ∑ j ∈ PP NM, y i * ip (rw' 1 (oo i)) (oo j) * y j - ∑ i ∈ rg NT, ∑ j ∈ rg NT, z i * ip (rw' 1 (chi i)) (chi j) * z j + 2 * ∑ j ∈ PP NM, ∑ i ∈ rg NT, z i * ip (rw' 1 (chi i)) (oo j) * y j ≤ …
  have e1 : ∑ u∈PP NM, y u*(ht EE φ u+∑ t∈rg NT, z t*sv t u.1 u.2)=∑ u∈PP NM, y u*ip (oo u) φ+∑ u∈PP NM, ∑ t∈rg NT, z t*ip (rw' 1 (chi t)) (oo u)*y u := by
    rw [← sum_add_distrib]; sx u; obtain ⟨a,b⟩ := mP.1 hu; rw [mul_add,ht,hat,EE_e a,EE_e b,mul_sum]; congr 1; sx t
    --> u : ℕ × ℕ;  hu : u ∈ PP NM;  a : u.1 < NM;  b : u.2 < NM;  t : ℕ;  ht : t < NT
    --> ⊢ y u * (z t * sv t u.1 u.2) = z t * ip (rw' 1 (chi t)) (oo u) * y u
    rw [chi_i ht (o u hu),sv,← Ov_e ht a b (by simp),← Ov_e ht b a (by simp)]; simp only [oo,sw_tn]; /-> ⊢ y u * (z t * (ip (rw' 1 (PF (3 * 1) t)) (tn (orb u.1) (orb u.2)) + eps t * ip (rw' 1 (PF (3 * 1) t)) (tn (orb u.2) (orb u.1)))) = z t * (ip (rw' 1 (PF 3 t)) (tn (orb u.1) (orb u.2)) + eps t * ip (rw' 1 (PF 3 t)) (tn (orb u.2) (orb u.1))) * y u -/ ring
  have e2 := Bk_c (s:=PP NM) (a:=y) (b:=y) fun u m v n => rf_e (mP.1 m).1 (mP.1 m).2 (mP.1 n).1 (mP.1 n).2
  --> e2 : Bq (PP NM) (fun u v => ip (rw' 1 (oo (u.1, u.2))) (oo (v.1, v.2))) y y = Bq (PP NM) (fun u v => rf u.1 u.2 v.1 v.2) y y
  have e3 := Bk_c (s:=rg NT) (a:=z) (b:=z) (K:=fun t u => ip (rw' 1 (chi t)) (chi u)) (L:=Crr) fun t m u n => by
    --> t : ℕ;  m : t ∈ rg NT;  u : ℕ;  n : u ∈ rg NT  ⊢ ip (rw' 1 (chi t)) (chi u) = Crr t u
    have m := mr m; have n := mr n
    --> m : t < NT;  n : u < NT
    have : sw (chi u)=fun v => PF 4 u v+eps u*PF 3 u v := by unfold chi; rw [← (PF_s u).2]; /-> ⊢ (sw fun v => PF 3 u v + eps u * sw (PF 3 u) v) = fun v => sw (PF 3 u) v + eps u * PF 3 u v -/ rfl
    rw [chi_i m (chi_l n),this]; unfold chi; simp only [ip_add (PF_w 3 m 1) (PF_l _ n) ((PF_l _ n).const_mul _),ip_sm,Crr,iz]
    --> ⊢ ip (rw' 1 (PF 3 t)) (PF 3 u) + eps u * ip (rw' 1 (PF 3 t)) (PF 4 u) + eps t * (ip (rw' 1 (PF 3 t)) (PF 4 u) + eps u * ip (rw' 1 (PF 3 t)) (PF 3 u)) = (1 + eps t * eps u) * Gr 3 3 1 t u + (eps t + eps u) * Gr 3 4 1 t u
    rw [Gr_e m n (by simp),Gr_e m n (by simp)]; /-> ⊢ Gr 3 3 1 t u + eps u * Gr 3 4 1 t u + eps t * (Gr 3 4 1 t u + eps u * Gr 3 3 1 t u) = … -/ ring
  --> e3 : Bq (rg NT) (fun t u => ip (rw' 1 (chi t)) (chi u)) z z = Bq (rg NT) Crr z z
  simp only [VF,Qf,Bq,Prod.mk.eta] at e2 e3 hy ⊢; linarith
lemma lb_e : lab NA NM=lb := rfl
lemma hat_s (φ p q) : hat EE (sw φ) p q=hat EE φ q p := by rw [hat,← sw_tn,ip_sw]; /-> ⊢ ip (tn (EE q) (EE p)) φ = hat EE φ q p -/ rfl
lemma ith_s (f a b) : ith f a b=ith f b a := by unfold ith; /-> ⊢ wd f 6 + (wl f a + wl f b) = wd f 6 + (wl f b + wl f a) -/ ring
lemma hQ {f} (hf : f<3) (z) {φ S} (l : L2 φ) (h : HasSum (fun u => if u∈PP NM then 0 else 1/ith f (lb u.1) (lb u.2)*ht EE φ u^2) S) : 2*(ip (UZ 0 z) φ-∑ u∈PP NM, ht EE (UZ 0 z) u*ht EE φ u) ≤ S+Bq (rg NT) (MQ f) z z := by
  have P := EE_s.1.prod EE_s.1; have U := UZ_l 0 z
  --> P : Par fun i => tn (EE i.1) (EE i.2);  U : L2 (UZ 0 z)
  have r : ∀ {g}, L2 g → HasSum (fun u : ℕ × ℕ => wl f (lb u.1)*hat EE g u.1 u.2^2) (∑ p∈rg NA, wl f (lb p)*ip (con (EE p) (sw g)) (con (EE p) (sw g))) := fun {g} l => by
    --> g : X2 → ℝ;  l : L2 g
    --> ⊢ HasSum (fun u => wl f (lb u.1) * hat EE g u.1 u.2 ^ 2) (∑ p ∈ rg NA, wl f (lb p) * ip (con (EE p) (sw g)) (con (EE p) (sw g)))
    have : ∀ p∈rg NA, HasSum (fun u : ℕ × ℕ => if u.1=p then wl f (lb p)*hat EE g p u.2^2 else 0) (wl f (lb p)*ip (con (EE p) (sw g)) (con (EE p) (sw g))) := fun p _ => by
      --> p : ℕ;  x✝ : p ∈ rg NA
      --> ⊢ HasSum (fun u => if u.1 = p then wl f (lb p) * hat EE g p u.2 ^ 2 else 0) (wl f (lb p) * …)
      rw [← (Prod.mk_right_injective p).hasSum_iff fun u h => if_neg fun k => h ⟨u.2,by simp [← k]⟩]; /-> ⊢ HasSum (… ∘ Prod.mk p) … -/ simpa [Function.comp_def] using (OB.row l p).mul_left _
    refine (hasSum_sum this).congr_fun fun u => ?_
    --> u : ℕ × ℕ
    --> ⊢ wl f (lb u.1) * hat EE g u.1 u.2 ^ 2 = ∑ i ∈ rg NA, if u.1 = i then wl f (lb i) * hat EE g i u.2 ^ 2 else 0
    simp only [Finset.sum_ite_eq,mem_range]; split_ifs with h; /-> h : u.1 < NA  ⊢ wl f (lb u.1) * hat EE g u.1 u.2 ^ 2 = wl f (lb u.1) * hat EE g u.1 u.2 ^ 2 -/ rfl
    --> h : ¬u.1 < NA  ⊢ wl f (lb u.1) * hat EE g u.1 u.2 ^ 2 = 0
    rw [wl,if_neg (by have := f_sizes.1; unfold lb; split_ifs <;> omega),zero_mul]
  refine (hasSum_le (fun u => ?_) (((P.s U l).sub (hs_fin _ _)).mul_left 2) (h.add ((((P.s U U).mul_left (wd f 6)).add ((r U).add ((Equiv.prodComm _ _).hasSum_iff.2 (r (l2w U))))).sub (hs_fin (PP NM) fun u => ith f (lb u.1) (lb u.2)*ht EE (UZ 0 z) u^2)))).trans_eq ?_
  --> u : ℕ × ℕ  ⊢ (long)
  · simp only [Function.comp,Equiv.prodComm_apply,Prod.swap,hat_s]; simp only [ht,hat]; generalize ip _ φ=a; generalize ip _ (UZ 0 z)=b
    --> a b : ℝ
    --> ⊢ 2 * (b * a - if u ∈ PP NM then b * a else 0) ≤ (if u ∈ PP NM then 0 else 1 / ith f (lb u.1) (lb u.2) * a ^ 2) + (wd f 6 * (b * b) + (wl f (lb u.1) * b ^ 2 + wl f (lb u.2) * b ^ 2) - if u ∈ PP NM then ith f (lb u.1) (lb u.2) * b ^ 2 else 0)
    split_ifs with m; unfold ith; /-> m : u ∈ PP NM  ⊢ 2 * (b * a - b * a) ≤ 0 + (… - (wd f 6 + (wl f (lb u.1) + wl f (lb u.2))) * b ^ 2) -/ linarith
    --> m : u ∉ PP NM  ⊢ 2 * (b * a - 0) ≤ 1 / ith f (lb u.1) (lb u.2) * a ^ 2 + (… - 0)
    have : 0 < ith f (lb u.1) (lb u.2) := by
      obtain e|e : lb u.1=7 ∨ lb u.2=7 := by rw [mP] at m; have := f_sizes; unfold lb; /-> m : ¬(u.1 < NM ∧ u.2 < NM);  this : 5 ≤ NA ∧ NA ≤ NM ∧ 2 ≤ kap  ⊢ (if u.1 < 5 then u.1 else if u.1 < NA then 5 else if u.1 < NM then 6 else 7) = 7 ∨ (if u.2 < 5 then u.2 else if u.2 < NA then 5 else if u.2 < NM then 6 else 7) = 7 -/ split_ifs <;> omega
      · rw [ith_s,e]; /-> ⊢ 0 < ith f (lb u.2) 7 -/ exact f_thpos f hf _ (lab_l ..)
      · rw [e]; /-> ⊢ 0 < ith f (lb u.1) 7 -/ exact f_thpos f hf _ (lab_l ..)
    unfold ith at this ⊢; field_simp; /-> this : 0 < wd f 6 + (wl f (lb u.1) + wl f (lb u.2))  ⊢ 2 * (b * a - 0) * (wd f 6 + (wl f (lb u.1) + wl f (lb u.2))) ≤ a ^ 2 + (wd f 6 + (wl f (lb u.1) + wl f (lb u.2))) * (b ^ 2 * (wd f 6 + (wl f (lb u.1) + wl f (lb u.2))) - 0) -/ linarith [sq_nonneg (a-(wd f 6+(wl f (lb u.1)+wl f (lb u.2)))*b)]
  --> ⊢ S + (wd f 6 * ip (UZ 0 z) (UZ 0 z) + (∑ p ∈ rg NA, wl f (lb p) * ip (con (EE p) (sw (UZ 0 z))) (con (EE p) (sw (UZ 0 z))) + ∑ p ∈ rg NA, wl f (lb p) * ip (con (EE p) (sw (sw (UZ 0 z)))) (con (EE p) (sw (sw (UZ 0 z))))) - ∑ i ∈ PP NM, ith f (lb i.1) (lb i.2) * ht EE (UZ 0 z) i ^ 2) = S + Bq (rg NT) (MQ f) z z
  unfold MQ; simp only [Bk_s,Bk_a,Bk_u,Bk_m,Bk_r]; congr 2
  --> ⊢ … = wd f 6 * Bq (rg NT) Guu z z + ∑ x ∈ rg NA, wl f (lb x) * (Bq (rg NT) (Cd 1 x) z z + Bq (rg NT) (Cd 0 x) z z)
  · rw [UZ_g (by simp),← sum_add_distrib]; congr 1; sx p
    --> p : ℕ;  hp : p < NA  ⊢ … + … = wl f (lb p) * (Bq (rg NT) (Cd 1 p) z z + Bq (rg NT) (Cd 0 p) z z)
    rw [show sw (sw (UZ 0 z))=UZ 0 z from rfl,UZ_s,EE_e (AM hp),UZ_c (by simp) (by simp) hp hp,UZ_c (by simp) (by simp) hp hp,mul_add]; /-> ⊢ wl f (lb p) * Bq (rg NT) (fun t u => Ch 1 1 t p u p) z z + wl f (lb p) * Bq (rg NT) (fun t u => Ch 0 0 t p u p) z z = wl f (lb p) * Bq (rg NT) (Cd 1 p) z z + wl f (lb p) * Bq (rg NT) (Cd 0 p) z z -/ rfl
  --> ⊢ … = ∑ x ∈ rg NM, ∑ x_1 ∈ rg NM, ith f (lb x) (lb x_1) * ((∑ i ∈ rg NT, z i * Ov 0 i x x_1) * ∑ i ∈ rg NT, z i * Ov 0 i x x_1)
  · rw [PP,Finset.sum_product]; sx p q; /-> p : ℕ;  hp : p < NM;  q : ℕ;  hq : q < NM  ⊢ ith f (lb (p, q).1) (lb (p, q).2) * ht EE (UZ 0 z) (p, q) ^ 2 = ith f (lb p) (lb q) * ((∑ i ∈ rg NT, z i * Ov 0 i p q) * ∑ i ∈ rg NT, z i * Ov 0 i p q) -/ rw [ht,hat_U hp hq,sq]
lemma half {f} (hf : f<3) (z : ℕ → ℝ) {φ S} (l : L2 φ) (h : HasSum (fun u => if u∈PP NM then 0 else 1/ith f (lb u.1) (lb u.2)*ht EE φ u^2) S) :
    2*∑ t∈rg NT, z t*ip (PF 3 t) φ-∑ u∈PP NM, ht EE φ u*∑ t∈rg NT, z t*l1 t u.1 u.2-Bq (rg NT) (M1 f) z z-S ≤ OB.T1 z φ := by
  have q := hQ hf (fun t => z t*lam t) l h
  --> q : 2 * (ip (UZ 0 fun t => z t * lam t) φ - ∑ u ∈ PP NM, ht EE (UZ 0 fun t => z t * lam t) u * ht EE φ u) ≤ S + Bq (rg NT) (MQ f) (fun t => z t * lam t) fun t => z t * lam t
  have e1 : ∑ t∈rg NT, z t*ip (PF 3 t) φ=ip (UZ 2 z) φ+ip (UZ 0 fun t => z t*lam t) φ := by
    simp only [UZ,ip_lc' l _ fun _ m => PF_l _ (mr m),← sum_add_distrib]; sx t; rw [PF_3 ht,ip_add' l (PF_l _ ht) ((PF_l _ ht).const_mul _),ip_sm']; /-> t : ℕ;  ht : t < NT  ⊢ z t * (ip (PF 2 t) φ + lam t * ip (PF 0 t) φ) = z t * ip (PF 2 t) φ + z t * lam t * ip (PF 0 t) φ -/ ring
  have e2 : ∑ u∈PP NM, ht EE φ u*∑ t∈rg NT, z t*l1 t u.1 u.2=∑ q∈rg NM, (Bq (rg NM) Km (hat EE φ · q) (hat EE (UZ 0 z) · q)+Bq (rg NM) Km (hat EE (UZ 0 z) · q) (hat EE φ · q))+2*∑ u∈PP NM, ht EE (UZ 0 fun t => z t*lam t) u*ht EE φ u := by
    simp only [PP,Finset.sum_product_right]; rw [mul_sum,← sum_add_distrib]; sx q
    --> q : ℕ;  hq : q < NM
    --> ⊢ ∑ x ∈ rg NM, ht EE φ (x, q) * ∑ x_1 ∈ rg NT, z x_1 * l1 x_1 x q = … + 2 * ∑ x ∈ rg NM, ht EE (UZ 0 fun t => z t * lam t) (x, q) * ht EE φ (x, q)
    rw [Bq_t _ _ (hat EE (UZ 0 z) · q),← Bk_a,Bq,mul_sum,← sum_add_distrib]; sx p
    --> p : ℕ;  hp : p < NM
    --> ⊢ ht EE φ (p, q) * ∑ x ∈ rg NT, z x * l1 x p q = ∑ j ∈ rg NM, hat EE φ p q * (Km p j + Km j p) * hat EE (UZ 0 z) j q + 2 * (ht EE (UZ 0 fun t => z t * lam t) (p, q) * ht EE φ (p, q))
    simp only [ht,l1,mul_add,sum_add_distrib,hat_U hp hq,mul_sum,sum_mul]; congr 1
    --> ⊢ ∑ x ∈ rg NT, ∑ i ∈ rg NM, hat EE φ p q * (z x * ((Km p i + Km i p) * Ov 0 x i q)) = ∑ x ∈ rg NM, (hat EE φ p q * Km p x + hat EE φ p q * Km x p) * hat EE (UZ 0 z) x q
    · rw [sum_comm]; sx r; rw [hat_U hr hq,mul_sum]; sx t; /-> r : ℕ;  hr : r < NM;  t : ℕ;  ht : t < NT  ⊢ hat EE φ p q * (z t * ((Km p r + Km r p) * Ov 0 t r q)) = (hat EE φ p q * Km p r + hat EE φ p q * Km r p) * (z t * Ov 0 t r q) -/ ring
    --> ⊢ ∑ i ∈ rg NT, hat EE φ p q * (z i * (2 * lam i * Ov 0 i p q)) = ∑ i ∈ rg NT, 2 * (z i * lam i * Ov 0 i p q * hat EE φ p q)
    · sx t; /-> t : ℕ;  ht : t < NT  ⊢ hat EE φ p q * (z t * (2 * lam t * Ov 0 t p q)) = 2 * (z t * lam t * Ov 0 t p q * hat EE φ p q) -/ ring
  have e3 : Bq (rg NT) M0 z z=ip (UZ 2 z) (UZ 0 z)-∑ q∈rg NM, (Bq (rg NM) Km (hat EE (UZ 0 z) · q) (hat EE (UZ 0 z) · q)+∑ p∈rg 5, cc 3 p*hat EE (UZ 0 z) p q^2)+3*∑ q∈rg NA, Bq (rg NT) (Rd q) z z+∑ p∈rg 5, cc 3 p*ip (con (EE p) (sw (UZ 0 z))) (con (EE p) (sw (UZ 0 z))) := by
    unfold M0; simp only [Bk_s,Bk_a,Bk_u,Bk_m,Bk_r]; rw [UZ_g (by simp)]; congr 1
    --> ⊢ Bq (rg NT) Gwu z z - ∑ x ∈ rg NM, (Bq (rg NT) (KU x x) z z + ∑ x_1 ∈ rg 5, cc 3 x_1 * ((∑ i ∈ rg NT, z i * Ov 0 i x_1 x) * ∑ i ∈ rg NT, z i * Ov 0 i x_1 x)) + 3 * ∑ k ∈ rg NA, Bq (rg NT) (Rd k) z z = Bq (rg NT) (Gr 2 0 0) z z - … + 3 * ∑ k ∈ rg NA, Bq (rg NT) (Rd k) z z
    · congr 2; sx q; rw [KU_e hq hq]; congr 1; sx p; /-> q : ℕ;  hq : q < NM;  p : ℕ;  hp : p < 5  ⊢ cc 3 p * ((∑ i ∈ rg NT, z i * Ov 0 i p q) * ∑ i ∈ rg NT, z i * Ov 0 i p q) = cc 3 p * hat EE (UZ 0 z) p q ^ 2 -/ rw [hat_U (AM (A5 hp)) hq,sq]
    --> ⊢ ∑ x ∈ rg 5, cc 3 x * Bq (rg NT) (Cd 1 x) z z = …
    · sx p; rw [UZ_s,EE_e (AM (A5 hp)),UZ_c (by simp) (by simp) (A5 hp) (A5 hp)]; /-> p : ℕ;  hp : p < 5  ⊢ cc 3 p * Bq (rg NT) (Cd 1 p) z z = cc 3 p * Bq (rg NT) (fun t u => Ch 1 1 t p u p) z z -/ rfl
  unfold M1; rw [Bk_a,Bk_w,e1,e2,e3]; simp only [Ob.T1,Ob.tf,Qf,Bq_sl,Bq_sr,sum_add_distrib,sum_sub_distrib]; linarith
def zf (f : ℕ) (c : ℕ × ℕ → ℝ) (t : ℕ) := ∑ u∈PP NM, c u*Zd f t u.1 u.2
def HH (f : ℕ) (c : ℕ × ℕ → ℝ) := Bq (PP NM) XP c c+∑ t∈rg NT, zf f c t*∑ u∈PP NM, c u*lq f t u.1 u.2
lemma sumS {n} (F : ℕ × ℕ → ℝ) : ∑ u∈PP n, F u=∑ u∈PP n, F (u.2,u.1) := by rw [PP,Finset.sum_product,Finset.sum_product_right]
lemma hTT {f} (hf : f<3) {φ S} (l : L2 φ) (h : HasSum (fun u => if u∈PP NM then 0 else 1/ith f (lb u.1) (lb u.2)*ht EE φ u^2) S) :
    HH f (ht EE φ)-2*S ≤ OB.T1 (zf f (ht EE φ)) φ+OB.T1 (zf f (ht EE (sw φ))) (sw φ)+VF NT NM Crr XP (fun t u => sv t u.1 u.2) (zf f (ht EE φ)) (fun t => ip (chi t) φ) (ht EE φ) := by
  have hs : ∀ u, ht EE (sw φ) u=ht EE φ (u.2,u.1) := fun u => hat_s ..
  have a := half hf (zf f (ht EE φ)) l h
  --> a : 2 * ∑ t ∈ rg NT, zf f (ht EE φ) t * ip (PF 3 t) φ - ∑ u ∈ PP NM, ht EE φ u * ∑ t ∈ rg NT, zf f (ht EE φ) t * l1 t u.1 u.2 - Bq (rg NT) (M1 f) (zf f (ht EE φ)) (zf f (ht EE φ)) - S ≤ OB.T1 (zf f (ht EE φ)) φ
  have b := half hf (zf f (ht EE (sw φ))) (l2w l) (((Equiv.prodComm _ _).hasSum_iff.2 h).congr_fun fun u => by simp [hs,mP,and_comm,Prod.swap,ith_s f (lb u.1)])
  --> b : 2 * ∑ t ∈ rg NT, zf f (ht EE (sw φ)) t * ip (PF 3 t) (sw φ) - ∑ u ∈ PP NM, ht EE (sw φ) u * ∑ t ∈ rg NT, zf f (ht EE (sw φ)) t * l1 t u.1 u.2 - Bq (rg NT) (M1 f) (zf f (ht EE (sw φ))) (zf f (ht EE (sw φ))) - S ≤ OB.T1 (zf f (ht EE (sw φ))) (sw φ)
  have e : ∀ t∈rg NT, zf f (ht EE (sw φ)) t=zf f (ht EE φ) t*eps t := fun t m => by
    --> t : ℕ;  m : t ∈ rg NT  ⊢ zf f (ht EE (sw φ)) t = zf f (ht EE φ) t * eps t
    rw [zf,zf,sumS,sum_mul]; sx u; rw [hs,(f_zsym f hf t (mr m) _ (mP.1 hu).1 _ (mP.1 hu).2).1]; /-> u : ℕ × ℕ;  hu : u ∈ PP NM  ⊢ ht EE φ ((u.2, u.1).2, (u.2, u.1).1) * (eps t * Zd f t u.1 u.2) = ht EE φ u * Zd f t u.1 u.2 * eps t -/ ring
  rw [Bv_c e e,sumS] at b; simp +contextual only [e,hs,Prod.mk.eta] at b
  --> b : (2 * ∑ x ∈ rg NT, zf f (ht EE φ) x * eps x * ip (PF 3 x) (sw φ) - ∑ x ∈ PP NM, ht EE φ x * ∑ x_1 ∈ rg NT, zf f (ht EE φ) x_1 * eps x_1 * l1 x_1 x.2 x.1 - Bq (rg NT) (M1 f) (fun i => zf f (ht EE φ) i * eps i) fun i => zf f (ht EE φ) i * eps i) - S ≤ OB.T1 (zf f (ht EE (sw φ))) (sw φ)
  generalize ht EE φ=c at *
  --> c : ℕ × ℕ → ℝ;  h : HasSum (fun u => if u ∈ PP NM then 0 else 1 / ith f (lb u.1) (lb u.2) * c u ^ 2) S
  --> hs : ∀ (u : ℕ × ℕ), ht EE (sw φ) u = c (u.2, u.1)
  --> a : 2 * ∑ t ∈ rg NT, zf f c t * ip (PF 3 t) φ - ∑ u ∈ PP NM, c u * ∑ t ∈ rg NT, zf f c t * l1 t u.1 u.2 - Bq (rg NT) (M1 f) (zf f c) (zf f c) - S ≤ OB.T1 (zf f c) φ
  --> e : ∀ t ∈ rg NT, zf f (ht EE (sw φ)) t = zf f c t * eps t
  --> b : (2 * ∑ x ∈ rg NT, zf f c x * eps x * ip (PF 3 x) (sw φ) - ∑ x ∈ PP NM, c x * ∑ x_1 ∈ rg NT, zf f c x_1 * eps x_1 * l1 x_1 x.2 x.1 - Bq (rg NT) (M1 f) (fun i => zf f c i * eps i) fun i => zf f c i * eps i) - S ≤ OB.T1 (zf f (ht EE (sw φ))) (sw φ)
  --> ⊢ HH f c - 2 * S ≤ OB.T1 (zf f c) φ + OB.T1 (zf f (ht EE (sw φ))) (sw φ) + VF NT NM Crr XP (fun t u => sv t u.1 u.2) (zf f c) (fun t => ip (chi t) φ) c
  have e1 : ∑ t∈rg NT, zf f c t*ip (chi t) φ=∑ t∈rg NT, zf f c t*ip (PF 3 t) φ+∑ t∈rg NT, zf f c t*eps t*ip (PF 3 t) (sw φ) := by
    rw [← sum_add_distrib]; sx t; unfold chi; rw [ip_add' l (PF_l _ ht) ((PF_l _ ht).const_mul _),ip_sm',← (PF_s t).2,ip_sw']; /-> t : ℕ;  ht : t < NT  ⊢ zf f c t * (ip (PF 3 t) φ + eps t * ip (PF 3 t) (sw φ)) = zf f c t * ip (PF 3 t) φ + … -/ ring
  have e2 : ∑ t∈rg NT, zf f c t*∑ u∈PP NM, c u*lq f t u.1 u.2=∑ u∈PP NM, c u*∑ t∈rg NT, zf f c t*xs t u.1 u.2-∑ u∈PP NM, c u*∑ t∈rg NT, zf f c t*l1 t u.1 u.2-∑ u∈PP NM, c u*∑ t∈rg NT, zf f c t*eps t*l1 t u.2 u.1-Bq (rg NT) (Mt f) (zf f c) (zf f c) := by
    simp only [mul_sum,pul (rg NT) (PP NM),Bq,← sum_sub_distrib]; sx t; generalize zf f c t=w
    --> t : ℕ;  ht : t < NT;  w : ℝ
    --> ⊢ ∑ i ∈ PP NM, w * (c i * lq f t i.1 i.2) = ∑ x ∈ PP NM, (c x * (w * xs t x.1 x.2) - c x * (w * l1 t x.1 x.2) - c x * (w * eps t * l1 t x.2 x.1)) - ∑ j ∈ rg NT, w * Mt f t j * zf f c j
    simp only [zf,mul_sum,pul (PP NM) (rg NT),← sum_sub_distrib]; sx u; rw [lq,mul_sub,mul_sub,mul_sum,mul_sum]; congr 1; ring; sx k; /-> u : ℕ × ℕ;  hu : u ∈ PP NM;  k : ℕ;  hk : k < NT  ⊢ w * (c u * (Mt f t k * Zd f k u.1 u.2)) = w * Mt f t k * (c u * Zd f k u.1 u.2) -/ ring
  have x : ∀ d : ℕ × ℕ → ℝ, ∑ u∈PP NM, d u*∑ t∈rg NT, zf f c t*xs t u.1 u.2=Bq (PP NM) XP d (fun u => ∑ t∈rg NT, zf f c t*sv t u.1 u.2)+Bq (PP NM) XP (fun u => ∑ t∈rg NT, zf f c t*sv t u.1 u.2) d := fun d => by
    --> d : ℕ × ℕ → ℝ
    --> ⊢ ∑ u ∈ PP NM, d u * ∑ t ∈ rg NT, zf f c t * xs t u.1 u.2 = (Bq (PP NM) XP d fun u => ∑ t ∈ rg NT, zf f c t * sv t u.1 u.2) + Bq (PP NM) XP (fun u => ∑ t ∈ rg NT, zf f c t * sv t u.1 u.2) d
    rw [Bq_t _ _ _ d,← Bk_a,Bq]; sx u; simp only [mul_sum,pul (rg NT) (PP NM)]; sx t; simp only [xs,PP,Finset.sum_product,mul_sum]; sx r s
    --> u : ℕ × ℕ;  hu : u ∈ PP NM;  t : ℕ;  ht : t < NT;  r : ℕ;  hr : r < NM;  s : ℕ;  hs : s < NM
    --> ⊢ d u * (zf f c t * if pb r s ≠ pb u.1 u.2 then 0 else (XF u.1 u.2 r s + XF r s u.1 u.2) * sv t r s) = d u * (XP u (r, s) + XP (r, s) u) * (zf f c t * sv t r s)
    split_ifs with h; simp [XP,XF,h,h.symm]; unfold XP; /-> h : ¬pb r s ≠ pb u.1 u.2  ⊢ d u * (zf f c t * ((XF u.1 u.2 r s + XF r s u.1 u.2) * sv t r s)) = d u * (XF u.1 u.2 (r, s).1 (r, s).2 + XF (r, s).1 (r, s).2 u.1 u.2) * (zf f c t * sv t r s) -/ ring
  have e3 : Bq (rg NT) (Mt f) (zf f c) (zf f c)=Bq (rg NT) (M1 f) (zf f c) (zf f c)+Bq (rg NT) (M1 f) (fun t => zf f c t*eps t) (fun t => zf f c t*eps t)+Bq (rg NT) Crr (zf f c) (zf f c)-(∑ u∈PP NM, (∑ t∈rg NT, zf f c t*sv t u.1 u.2)*∑ t∈rg NT, zf f c t*xs t u.1 u.2)/2 := by
    unfold Mt; simp only [Bk_s,Bk_a,Bk_w,Bk_u,Bk_m,Bk_r,PP,Finset.sum_product,sum_div]; congr 1; sx p q; /-> p : ℕ;  hp : p < NM;  q : ℕ;  hq : q < NM  ⊢ 1 / 2 * ((∑ i ∈ rg NT, zf f c i * xs i p q) * ∑ i ∈ rg NT, zf f c i * sv i p q) = ((∑ x ∈ rg NT, zf f c x * sv x p q) * ∑ x ∈ rg NT, zf f c x * xs x p q) / 2 -/ ring
  rw [x] at e2 e3; simp only [HH,VF,Qf,Bq_al,Bq_ar]; linarith
def HP (f : ℕ) (c : ℕ × ℕ → ℝ) := Bq (PP NM) (fun u v => H1 f u.1 u.2 v.1 v.2) c c
lemma stage {ψ} (h : (molecule 5 3 nuclei).IsState ψ) : ∃ c, Anti c ∧ e0*∑ p∈box 5 NM, c p^2+∑ i, ∑ j, (∑ s∈box 3 NM, HP (cls (s 0) (s 1) (s 2)) fun u => c (i2 i j u s))/2 ≤ (molecule 5 3 nuclei).energy ψ+175+e0 := by
  have c3 : ∀ a b c, c0 a b c<3 := fun a b c => by unfold c0; /-> a b c : ℕ  ⊢ min 2 (((if a = 0 then 1 else 0) + if b = 0 then 1 else 0) + if c = 0 then 1 else 0) < 3 -/ omega
  have f3 : ∀ P : Fin 3 → Prop, (∀ k, P k) ↔ P 0 ∧ P 1 ∧ P 2 := fun P => by simp [Fin.forall_fin_succ]
  refine (five OB NT Crr XP _ chi (fun t m => chi_l (mr m)) dd (fun f a b => 1/ith f a b) (fun s => c0 (s 0) (s 1) (s 2)) zf HH e0 hVV hdd (fun s _ _ => hTT (c3 ..)) (fun s => ?_) (fun l a ⟨i,b⟩ c => ?_) h).imp fun c k => ⟨k.1,le_of_eq_of_le ?_ k.2⟩
  --> s : Fin 3 → ℕ
  --> ⊢ c0 ((fun i => lab OB.A OB.M (s i)) 0) ((fun i => lab OB.A OB.M (s i)) 1) ((fun i => lab OB.A OB.M (s i)) 2) = c0 (s 0) (s 1) (s 2)
  · have : ∀ p, lab NA NM p=0 ↔ p=0 := fun p => by unfold lab; /-> p : ℕ  ⊢ (if p < 5 then p else if p < NA then 5 else if p < NM then 6 else 7) = 0 ↔ p = 0 -/ split_ifs <;> first | omega | simp; omega
    simp only [c0,this]
  --> l : Fin 5 → ℕ;  a : ∀ (i : Fin 5), l i < 8;  x✝ : ∃ i, l i = 7
  --> c : ∀ (i j : Fin 5), i ≠ j → (↑i < 3 ↔ ↑j < 3) → l i = l j → 5 ≤ l i;  i : Fin 5;  b : l i = 7
  --> ⊢ 0 ≤ e0 + ∑ i, (∑ j, ((if l i < 5 ∧ rem i l j < 5 then dd (l i) (rem i l j) else 0) / 2 - if ∀ (k : Fin 3), rem j (rem i l) k < 6 then 1 / ith (c0 (rem j (rem i l) 0) (rem j (rem i l) 1) (rem j (rem i l) 2)) (l i) (rem i l j) else 0) - if l i < 5 then OB.c2 (l i) else 0)
  · have := (f_slack _ (a 0) _ (a 1) _ (a 2) _ (a 3) _ (a 4)).resolve_left (not_not.2 ⟨by fin_cases i <;> simp at b <;> simp [b],by
      --> ⊢ (l 0 ≠ l 1 ∨ 5 ≤ l 0) ∧ (l 0 ≠ l 2 ∨ 5 ≤ l 0) ∧ (l 1 ≠ l 2 ∨ 5 ≤ l 1) ∧ (l 3 ≠ l 4 ∨ 5 ≤ l 3)
      simp only [ne_eq,← imp_iff_not_or]; /-> ⊢ (l 0 = l 1 → 5 ≤ l 0) ∧ (l 0 = l 2 → 5 ≤ l 0) ∧ (l 1 = l 2 → 5 ≤ l 1) ∧ (l 3 = l 4 → 5 ≤ l 3) -/ refine ⟨c _ _ ?_ ?_,c _ _ ?_ ?_,c _ _ ?_ ?_,c _ _ ?_ ?_⟩ <;> decide⟩)
    --> this : 0 ≤ e0 + (so (l 0) (l 1) (l 2) (l 3) (l 4) + so (l 1) (l 0) (l 2) (l 3) (l 4) + so (l 2) (l 0) (l 1) (l 3) (l 4) + so (l 3) (l 0) (l 1) (l 2) (l 4) + so (l 4) (l 0) (l 1) (l 2) (l 3))
    simp only [f3,Fin.sum_univ_five,Fin.sum_univ_four]; exact this
  --> c : (Fin 5 → ℕ) → ℝ
  --> k : Anti c ∧ e0 * ∑ p ∈ box 5 OB.M, c p ^ 2 + ∑ i, ∑ j, ∑ s ∈ box 3 OB.M, ((∑ q ∈ rg OB.M, Qf (rg OB.M) OB.K fun p => c (i2 i j (p, q) s)) / 4 + (if s ∈ box 3 OB.A then HH (c0 (s 0) (s 1) (s 2)) fun u => c (i2 i j u s) else Qf (PP OB.M) XP fun u => c (i2 i j u s)) / 2) ≤ (molecule 5 3 nuclei).energy ψ + 175 + e0
  --> ⊢ … = e0 * ∑ p ∈ box 5 OB.M, c p ^ 2 + ∑ i, ∑ j, ∑ s ∈ box 3 OB.M, ((∑ q ∈ rg OB.M, Qf (rg OB.M) OB.K fun p => c (i2 i j (p, q) s)) / 4 + (if s ∈ box 3 OB.A then HH (c0 (s 0) (s 1) (s 2)) fun u => c (i2 i j u s) else Qf (PP OB.M) XP fun u => c (i2 i j u s)) / 2)
  congr 1; sx i j; rw [sum_div]; sx s
  --> i : Fin 5;  hi : i ∈ Finset.univ;  j : Fin 4;  hj : j ∈ Finset.univ;  s : Fin 3 → ℕ
  --> hs : s ∈ box 3 OB.M  ⊢ (HP (cls (s 0) (s 1) (s 2)) fun u => c (i2 i j u s)) / 2 = … + …
  have : ∀ c : ℕ × ℕ → ℝ, Bq (PP NM) (fun u v => if u.2=v.2 then Km u.1 v.1/2 else 0) c c=(∑ q∈rg NM, Qf (rg NM) Km fun p => c (p,q))/2 := fun c => by
    --> k : Anti c✝ ∧ e0 * ∑ p ∈ box 5 OB.M, c✝ p ^ 2 + ∑ i, ∑ j, ∑ s ∈ box 3 OB.M, ((∑ q ∈ rg OB.M, Qf (rg OB.M) OB.K fun p => c✝ (i2 i j (p, q) s)) / 4 + (if s ∈ box 3 OB.A then HH (c0 (s 0) (s 1) (s 2)) fun u => c✝ (i2 i j u s) else Qf (PP OB.M) XP fun u => c✝ (i2 i j u s)) / 2) ≤ …
    --> c : ℕ × ℕ → ℝ
    --> ⊢ Bq (PP NM) (fun u v => if u.2 = v.2 then Km u.1 v.1 / 2 else 0) c c = (∑ q ∈ rg NM, Qf (rg NM) Km fun p => c (p, q)) / 2
    simp only [Qf,Bq,PP,sum_div]; rw [Finset.sum_product_right]; sx q p; rw [Finset.sum_product]; sx r; simp [hq]; /-> q : ℕ;  hq : q < NM;  p : ℕ;  hp : p < NM;  r : ℕ;  hr : r < NM  ⊢ c (p, q) * (Km p r / 2) * c (r, q) = c (p, q) * Km p r * c (r, q) / 2 -/ ring
  simp only [HP,H1,Bk_a,this,mem_box,f3,cls]
  by_cases m : s 0<NA ∧ s 1<NA ∧ s 2<NA
  --> m : s 0 < NA ∧ s 1 < NA ∧ s 2 < NA  ⊢ (long)
  · simp only [if_pos m,c3,if_true,Bk_u,Bk_r,HH,zf]; unfold XP; ring
  --> m : ¬(s 0 < NA ∧ s 1 < NA ∧ s 2 < NA)  ⊢ (long)
  · simp only [if_neg m,lt_irrefl,if_false]; simp only [Qf,Bq,XP,mul_zero,zero_mul,Finset.sum_const_zero]; /-> ⊢ (∑ x ∈ PP NM, ∑ x_1 ∈ PP NM, c (i2 i j x s) * XF x.1 x.2 x_1.1 x_1.2 * c (i2 i j x_1 s) + 0 + (∑ q ∈ rg NM, ∑ x ∈ rg NM, ∑ x_1 ∈ rg NM, c (i2 i j (x, q) s) * Km x x_1 * c (i2 i j (x_1, q) s)) / 2) / 2 = (∑ q ∈ rg NM, ∑ x ∈ rg NM, ∑ x_1 ∈ rg NM, c (i2 i j (x, q) s) * Km x x_1 * c (i2 i j (x_1, q) s)) / 4 + (∑ x ∈ PP NM, ∑ x_1 ∈ PP NM, c (i2 i j x s) * XF x.1 x.2 x_1.1 x_1.2 * c (i2 i j x_1 s)) / 2 -/ ring
end PartH
noncomputable section PartI
open MeasureTheory Real Numerics
open Finset (sum_congr mem_range mul_sum sum_mul sum_add_distrib sum_sub_distrib sum_comm sum_div)
variable [Fact Facts]
lemma xo_c (a b) : xo a b=xo b a := by unfold xo; /-> ⊢ (a + b) % 2 + 2 * ((a / 2 + b / 2) % 2) + 4 * ((a / 4 + b / 4) % 2) = (b + a) % 2 + 2 * ((b / 2 + a / 2) % 2) + 4 * ((b / 4 + a / 4) % 2) -/ ring_nf
lemma xo_a (a b c) : xo (xo a b) c=xo a (xo b c) := by
  have k : ∀ x<2, ∀ y<2, ∀ z<2, (x+2*y+4*z)%2=x ∧ (x+2*y+4*z)/2%2=y ∧ (x+2*y+4*z)/4%2=z := by decide
  have h : ∀ a b, xo a b%2=(a+b)%2 ∧ xo a b/2%2=(a/2+b/2)%2 ∧ xo a b/4%2=(a/4+b/4)%2 := fun a b => by rw [xo]; /-> ⊢ ((a + b) % 2 + 2 * ((a / 2 + b / 2) % 2) + 4 * ((a / 4 + b / 4) % 2)) % 2 = (a + b) % 2 ∧ ((a + b) % 2 + 2 * ((a / 2 + b / 2) % 2) + 4 * ((a / 4 + b / 4) % 2)) / 2 % 2 = (a / 2 + b / 2) % 2 ∧ ((a + b) % 2 + 2 * ((a / 2 + b / 2) % 2) + 4 * ((a / 4 + b / 4) % 2)) / 4 % 2 = (a / 4 + b / 4) % 2 -/ exact k _ (Nat.mod_lt _ two_pos) _ (Nat.mod_lt _ two_pos) _ (Nat.mod_lt _ two_pos)
  have m : ∀ {x y a b c : ℕ}, x%2=(a+b)%2 → y%2=(b+c)%2 → (x+c)%2=(a+y)%2 := by omega
  rw [xo.eq_1 (xo a b),xo.eq_1 a (xo b c),m (h a b).1 (h b c).1,m (h a b).2.1 (h b c).2.1,m (h a b).2.2 (h b c).2.2]
instance : Std.Commutative xo := ⟨xo_c⟩
instance : Std.Associative xo := ⟨xo_a⟩
lemma pb_c (p q) : pb p q=pb q p := xo_c ..
def NN (f : ℕ) (G : ℕ → ℕ → ℝ) := ∑ b∈rg 8, Qf (rg (bn b)) (Nb f b) fun i => G (bp b i) (bq b i)
lemma H1_z (f) {p q r s} (a : p<NM) (b : q<NM) (c : r<NM) (d : s<NM) (h : pb p q≠pb r s) : H1 f p q r s=0 := by
  rw [H1,XF,if_neg h,ite_eq_right_iff.2,ite_eq_right_iff.2]; /-> ⊢ 0 + 0 + 0 = 0 -/ simp
  --> ⊢ q = s → Km p r / 2 = 0
  · rintro rfl; /-> d : q < NM;  h : pb p q ≠ pb r q -/ rw [(f_blk1 p a r c).2.2.2.resolve_left fun e => h (by simp [pb,e]),zero_div]
  --> ⊢ f < 3 → ∑ t ∈ rg NT, Zd f t p q * lq f t r s = 0
  · refine fun k => Finset.sum_eq_zero fun t m => ?_
    --> k : f < 3;  t : ℕ;  m : t ∈ rg NT
    rcases (f_zsym f k t (mr m) p a q b).2 with x|x; swap; /-> x : Zd f t p q = 0 ∧ lq f t p q = 0 -/ simp [x]
    --> x : pb p q = tk t
    simp [(f_zsym f k t (mr m) r c s d).2.resolve_left (by omega)]
lemma HP_e (f) (G : ℕ → ℕ → ℝ) : (HP f (fun u => G u.1 u.2)+HP f fun u => G u.2 u.1)/2=NN f G+∑ p∈rg NM, ∑ q∈rg NM, Dg p q*G p q^2 := by
  have : (HP f fun u => G u.2 u.1)=Bq (PP NM) (fun u v => H1 f u.2 u.1 v.2 v.1) (fun u => G u.1 u.2) fun u => G u.1 u.2 := by rw [HP,Bq,Bq,sumS]; sx u; /-> u : ℕ × ℕ;  hu : u ∈ PP NM  ⊢ ∑ j ∈ PP NM, G (u.2, u.1).2 (u.2, u.1).1 * H1 f (u.2, u.1).1 (u.2, u.1).2 j.1 j.2 * G j.2 j.1 = ∑ j ∈ PP NM, G u.1 u.2 * H1 f u.2 u.1 j.2 j.1 * G j.1 j.2 -/ rw [sumS]
  rw [this,HP,← Bk_a,← Bk_v,BqB fun p a q b r c s d h => by simp [H1_z f a b c d h,H1_z f b a d c (by rwa [pb_c q,pb_c s])],← Finset.sum_product',← PP,sumB,NN,← sum_add_distrib]
  sx b; unfold Qf Nb; rw [Bk_s,Bk_d,sub_add_cancel,Bk_v _ fun i j => H2 f b i j+H2 f b j i,Bk_a,← Bq_t _ (H2 f b),add_self_div_two]; /-> b : ℕ;  hb : b < 8  ⊢ (Bq (rg (bn b)) (fun i j => (H1 f (bp b i, bq b i).1 (bp b i, bq b i).2 (bp b j, bq b j).1 (bp b j, bq b j).2 + H1 f (bp b i, bq b i).2 (bp b i, bq b i).1 (bp b j, bq b j).2 (bp b j, bq b j).1) / 2) (fun i => G (bp b i, bq b i).1 (bp b i, bq b i).2) fun i => G (bp b i, bq b i).1 (bp b i, bq b i).2) = Bq (rg (bn b)) (H2 f b) (fun i => G (bp b i) (bq b i)) fun i => G (bp b i) (bq b i) -/ rfl
def RR (Y : ℕ → ℕ → ℝ) (y p q a b c : ℕ) := ∑ k∈rg 3, Y (xo (pb p q) (p3 a b c)) k*Tv k y p q a b c
def CC (Y : ℕ → ℕ → ℝ) (y a b c : ℕ) := ∑ g∈rg 8, Bq (rg 3) (Cs y a b c g) (Y g) (Y g)
lemma NN_l (Y y a b c) (G : ℕ → ℕ → ℝ) : 2*∑ p∈rg NM, ∑ q∈rg NM, G p q*RR Y y p q a b c-CC Y y a b c ≤ NN (cls a b c) G := by
  unfold CC Cs; simp only [Bk_u]; rw [← Finset.sum_product',← PP,sumB,sum_comm,mul_sum,← sum_sub_distrib]
  --> ⊢ ∑ x ∈ rg 8, (2 * ∑ k ∈ rg (bn x), G (bp x k, bq x k).1 (bp x k, bq x k).2 * RR Y y (bp x k, bq x k).1 (bp x k, bq x k).2 a b c - ∑ x_1 ∈ rg 8, Bq (rg 3) (fun i j => if xo x (p3 a b c) = x_1 then ∑ e ∈ rg (cn (lid y a b c x i)), ev (stt (lid y a b c x i) + e) * Tl (cls a b c) x (lid y a b c x j) (min (ei (stt (lid y a b c x i) + e)) (bn x - 1)) else 0) (Y x_1) (Y x_1)) ≤ NN (cls a b c) G
  refine Finset.sum_le_sum fun h m => ?_
  --> h : ℕ;  m : h ∈ rg 8
  --> ⊢ 2 * ∑ k ∈ rg (bn h), G (bp h k, bq h k).1 (bp h k, bq h k).2 * RR Y y (bp h k, bq h k).1 (bp h k, bq h k).2 a b c - ∑ x ∈ rg 8, Bq (rg 3) (fun i j => if xo h (p3 a b c) = x then ∑ e ∈ rg (cn (lid y a b c h i)), ev (stt (lid y a b c h i) + e) * Tl (cls a b c) h (lid y a b c h j) (min (ei (stt (lid y a b c h i) + e)) (bn h - 1)) else 0) (Y x) (Y x) ≤ Qf (rg (bn h)) (Nb (cls a b c) h) fun i => G (bp h i) (bq h i)
  have m := mr m
  --> m : h < 8
  rw [Finset.sum_eq_single_of_mem (s:=rg 8) (xo h (p3 a b c)) (mem_range.2 (xo8 ..)) fun g _ n => by simp [Bq,n.symm],sc fun i l => by rewrite [RR]; simp only [Tv,f_blk2 h m i l]; /-> i : ℕ;  l : i < bn h  ⊢ G (bp h i) (bq h i) * ∑ x ∈ rg 3, Y (xo h (p3 a b c)) x * Tl (cls a b c) h (lid y a b c h x) i = ?m.112 i -/ rfl]
  --> ⊢ 2 * ∑ i ∈ rg (bn h), G (bp h i) (bq h i) * ∑ x ∈ rg 3, Y (xo h (p3 a b c)) x * Tl (cls a b c) h (lid y a b c h x) i - Bq (rg 3) (fun i j => if xo h (p3 a b c) = xo h (p3 a b c) then … else 0) (Y (xo h (p3 a b c))) (Y (xo h (p3 a b c))) ≤ …
  let v (k i : ℕ) := ∑ e∈rg (cn (lid y a b c h k)), ev (stt (lid y a b c h k)+e)*dl (min (ei (stt (lid y a b c h k)+e)) (bn h-1)) i
  have V : ∀ k (w : ℕ → ℝ), ∑ i∈rg (bn h), w i*v k i=∑ e∈rg (cn (lid y a b c h k)), ev (stt (lid y a b c h k)+e)*w (min (ei (stt (lid y a b c h k)+e)) (bn h-1)) := fun k w => by
    --> k : ℕ;  w : ℕ → ℝ
    --> ⊢ ∑ i ∈ rg (bn h), w i * v k i = ∑ e ∈ rg (cn (lid y a b c h k)), ev (stt (lid y a b c h k) + e) * w (min (ei (stt (lid y a b c h k) + e)) (bn h - 1))
    simp only [v,mul_sum]; rw [sum_comm]; sx e; simp only [← mul_assoc]; /-> e : ℕ;  he : e < cn (lid y a b c h k)  ⊢ ∑ x ∈ rg (bn h), w x * ev (stt (lid y a b c h k) + e) * dl … x = ev (stt (lid y a b c h k) + e) * w (min (ei (stt (lid y a b c h k) + e)) (bn h - 1)) -/ rw [sdl (by have := f_bpos h m; omega),mul_comm]
  have B : ∀ k w, Bq (rg (bn h)) (Nb (cls a b c) h) w (v k)=∑ i∈rg (bn h), Tl (cls a b c) h (lid y a b c h k) i*w i := fun k w => by
    --> k : ℕ;  w : ℕ → ℝ
    --> ⊢ Bq (rg (bn h)) (Nb (cls a b c) h) w (v k) = ∑ i ∈ rg (bn h), Tl (cls a b c) h (lid y a b c h k) i * w i
    unfold Bq; sx i; rw [V]; simp only [Tl,sum_mul]; sx e; /-> i : ℕ;  hi : i < bn h;  e : ℕ;  he : e < cn (lid y a b c h k)  ⊢ ev (stt (lid y a b c h k) + e) * (w i * Nb (cls a b c) h i (min (ei (stt (lid y a b c h k) + e)) (bn h - 1))) = ev (stt (lid y a b c h k) + e) * Nb (cls a b c) h i (min (ei (stt (lid y a b c h k) + e)) (bn h - 1)) * w i -/ ring
  have P := pB (f_npsd (cls a b c) (by unfold cls c0; split_ifs <;> omega) h m) fun i => G (bp h i) (bq h i)-∑ k∈rg 3, Y (xo h (p3 a b c)) k*v k i
  --> P : 0 ≤ Bq (rg (bn h)) (fun i j => Nb (cls a b c) h i j) (fun i => G (bp h i) (bq h i) - ∑ k ∈ rg 3, Y (xo h (p3 a b c)) k * v k i) fun i => G (bp h i) (bq h i) - ∑ k ∈ rg 3, Y (xo h (p3 a b c)) k * v k i
  rw [Bq_sl,Bq_sr,Bq_sr,Bq_l2,Bq_sy (fun i j => by by_cases e : i=j; rw [e]; simp [Nb,dl,e,Ne.symm e,add_comm]) (fun i => ∑ k∈rg 3, _*v k i),Bq_lr] at P
  simp only [B,V] at P; simp only [if_true,Qf]
  --> ⊢ … - Bq (rg 3) (fun i j => …) (Y (xo h (p3 a b c))) (Y (xo h (p3 a b c))) ≤ Bq (rg (bn h)) (Nb (cls a b c) h) (fun i => G (bp h i) (bq h i)) fun i => G (bp h i) (bq h i)
  have : ∀ (x w : ℕ → ℝ) (T : ℕ → ℕ → ℝ), ∑ i∈rg (bn h), w i*∑ k∈rg 3, x k*T k i=∑ k∈rg 3, x k*∑ i∈rg (bn h), T k i*w i := fun x w T => by simp only [mul_sum]; rw [sum_comm]; sx k i; /-> x w : ℕ → ℝ;  T : ℕ → ℕ → ℝ;  k : ℕ;  hk : k < 3;  i : ℕ;  hi : i < bn h  ⊢ w i * (x k * T k i) = x k * (T k i * w i) -/ ring
  rw [this]; /-> ⊢ 2 * ∑ k ∈ rg 3, Y (xo h (p3 a b c)) k * ∑ i ∈ rg (bn h), Tl (cls a b c) h (lid y a b c h k) i * G (bp h i) (bq h i) - … ≤ … -/ linarith
def Z3 (F : ℕ → ℕ → ℕ → ℝ) := ∑ a∈rg NM, ∑ b∈rg NM, ∑ c∈rg NM, F a b c
def Z2 (F : ℕ → ℕ → ℝ) := ∑ a∈rg NM, ∑ b∈rg NM, F a b
lemma Z2_s (F : ℕ → ℕ → ℝ) (h : ∀ a, F a a=0) : Z2 F=Z2 fun a b => if a<b then F a b+F b a else 0 := by
  simp only [Z2,ite_add_zero,sum_add_distrib]; rw [sum_comm (f:=fun a b => if a<b then F b a else 0)]; simp only [← sum_add_distrib]; sx a b
  --> a : ℕ;  ha : a < NM;  b : ℕ;  hb : b < NM
  --> ⊢ F a b = (if a < b then F a b else 0) + if b < a then F a b else 0
  rcases lt_trichotomy a b with k|k|k; simp [k,k.not_gt]; simp [k,h]; /-> k : b < a -/ simp [k,k.not_gt]
lemma Z3_a (F G) : Z3 (fun a b c => F a b c+G a b c)=Z3 F+Z3 G := by simp only [Z3,sum_add_distrib]
lemma Z3_1 (F) : Z3 F=Z3 fun a b c => F b a c := sum_comm
lemma Z3_2 (F) : Z3 F=Z3 fun a b c => F a c b := by unfold Z3; sx a; /-> a : ℕ;  ha : a < NM  ⊢ ∑ b ∈ rg NM, ∑ c ∈ rg NM, F a b c = ∑ b ∈ rg NM, ∑ c ∈ rg NM, (fun a b c => F a c b) a b c -/ exact sum_comm
lemma Z3_s (F : ℕ → ℕ → ℕ → ℝ) (h : ∀ a b, F a a b=0 ∧ F a b a=0 ∧ F b a a=0) : Z3 F=Z3 fun a b c => if a<b ∧ b<c then F a b c+F b a c+F a c b+F b c a+F c a b+F c b a else 0 := by
  simp only [ite_add_zero,Z3_a]
  --> ⊢ Z3 F = (((((Z3 fun a b c => if a < b ∧ b < c then F a b c else 0) + Z3 fun a b c => if a < b ∧ b < c then F b a c else 0) + Z3 fun a b c => if a < b ∧ b < c then F a c b else 0) + Z3 fun a b c => if a < b ∧ b < c then F b c a else 0) + Z3 fun a b c => if a < b ∧ b < c then F c a b else 0) + Z3 fun a b c => if a < b ∧ b < c then F c b a else 0
  rw [Z3_1 fun a b c => ite _ (F b a c) 0,Z3_2 fun a b c => ite _ (F a c b) 0,Z3_1 fun a b c => ite _ (F b c a) 0,Z3_2 fun a b c => ite _ (F a c b) 0,Z3_2 fun a b c => ite _ (F c a b) 0,Z3_1 fun a b c => ite _ (F b a c) 0,Z3_1 fun a b c => ite _ (F c b a) 0,Z3_2 fun a b c => ite _ (F c a b) 0,Z3_1 fun a b c => ite _ (F b a c) 0]
  --> ⊢ Z3 F = ((((… + Z3 fun a b c => if b < a ∧ a < c then F a b c else 0) + Z3 fun a b c => if a < c ∧ c < b then F a b c else 0) + Z3 fun a b c => if c < a ∧ a < b then F a b c else 0) + Z3 fun a b c => if b < c ∧ c < a then F a b c else 0) + Z3 fun a b c => if c < b ∧ b < a then F a b c else 0
  simp only [← Z3_a]; congr 1; ext a b c
  --> a b c : ℕ  ⊢ F a b c = (((((if a < b ∧ b < c then F a b c else 0) + …) + …) + …) + …) + …
  by_cases x : a=b; simp [x,h]; by_cases y : a=c; simp [y,h]; by_cases z : b=c; /-> x : ¬a = b;  y : ¬a = c;  z : b = c -/ simp [z,h]
  --> x : ¬a = b;  y : ¬a = c;  z : ¬b = c
  split_ifs <;> first | ring1 | omega
lemma Z3_r (F : ℕ → ℕ → ℕ → ℝ) : (Z3 fun a b c => if a<b ∧ b<c then F a b c else 0)=∑ c∈rg NM, ∑ b∈rg c, ∑ a∈rg b, F a b c := by
  rw [Z3,s3]; sx c; rw [sum_comm,← sum_lt hc.le]; sx b; /-> c : ℕ;  hc : c < NM;  b : ℕ;  hb : b < NM  ⊢ (∑ x ∈ rg NM, if x < b ∧ b < c then F x b c else 0) = if b < c then ∑ a ∈ rg b, F a b c else 0 -/ by_cases h : b<c <;> simp [h,sum_lt hb.le]
lemma Z32 (F : ℕ → ℕ → ℕ → ℕ → ℕ → ℝ) : (Z3 fun a b c => Z2 (F a b c))=Z2 fun p q => Z3 fun a b c => F a b c p q := by
  simp only [Z3,Z2,← Finset.sum_product']; simp only [Finset.sum_product]
  --> ⊢ ∑ x ∈ rg NM, ∑ x_1 ∈ rg NM, ∑ x_2 ∈ rg NM, ∑ x_3 ∈ rg NM, ∑ x_4 ∈ rg NM, F x x_1 x_2 x_3 x_4 = ∑ x ∈ rg NM, ∑ x_1 ∈ rg NM, ∑ x_2 ∈ rg NM, ∑ x_3 ∈ rg NM, ∑ x_4 ∈ rg NM, F x_2 x_3 x_4 x x_1
  conv_lhs => enter [2,a]; rw [s3]; enter [2,p]; rw [s3]
  --> ⊢ ∑ a ∈ rg NM, ∑ p ∈ rg NM, ∑ k ∈ rg NM, ∑ i ∈ rg NM, ∑ j ∈ rg NM, F a i j p k = …
  rw [sum_comm]; sx p; /-> p : ℕ;  hp : p < NM  ⊢ ∑ x ∈ rg NM, ∑ k ∈ rg NM, ∑ i ∈ rg NM, ∑ j ∈ rg NM, F x i j p k = ∑ x ∈ rg NM, ∑ x_1 ∈ rg NM, ∑ x_2 ∈ rg NM, ∑ x_3 ∈ rg NM, F x_1 x_2 x_3 p x -/ rw [sum_comm]
lemma tm_s (k l p q r s t) : tm k l p q r s t=tm l k p q r s t := by
  by_cases h : k=l; /-> h : k = l -/ rw [h]
  --> h : ¬k = l
  simp only [tm,h,Ne.symm h,if_false,or_comm]; split_ifs <;> ring
lemma fin (g : ℕ → ℕ → ℕ → ℕ → ℕ → ℝ) (g1 : ∀ a b c d e, g b a c d e= -g a b c d e) (g2 : ∀ a b c d e, g a c b d e= -g a b c d e) (g3 : ∀ a b c d e, g a b c e d= -g a b c d e) :
    0 ≤ Z3 fun a b c => (e0*Z2 fun p q => g a b c p q^2)+3*(NN (cls a b c) (g · · a b c)+Z2 fun p q => Dg p q*g p q a b c^2)+6*(NN (cls a b c) (g · a b · c)+Z2 fun p q => Dg p q*g p a b q c^2)+(NN (cls a b c) (g a b c)+Z2 fun p q => Dg p q*g a b c p q^2) := by
  let Y σ k := g 0 (md σ k 0) (md σ k 1) 0 (md σ k 2)
  have z1 : ∀ a c d e, g a a c d e=0 := fun a c d e => by linarith [g1 a a c d e]
  have z2 : ∀ a c d e, g c a a d e=0 := fun a c d e => by linarith [g2 c a a d e]
  have z4 : ∀ a c d e, g a c a d e=0 := fun a c d e => by rw [g2,z1,neg_zero]
  have z3 : ∀ a b c d, g a b c d d=0 := fun a b c d => by linarith [g3 a b c d d]
  have gp : ∀ a b c d e, g b a c d e= -g a b c d e ∧ g a c b d e= -g a b c d e ∧ g b c a d e=g a b c d e ∧ g c a b d e=g a b c d e ∧ g c b a d e= -g a b c d e := fun a b c d e => by
    --> a b c d e : ℕ
    --> ⊢ g b a c d e = -g a b c d e ∧ g a c b d e = -g a b c d e ∧ g b c a d e = g a b c d e ∧ g c a b d e = g a b c d e ∧ g c b a d e = -g a b c d e
    have := g1 a b c d e; have := g2 a b c d e; have := g2 b a c d e; have := g1 a c b d e; have := g1 b c a d e; /-> this✝³ : g b a c d e = -g a b c d e;  this✝² : g a c b d e = -g a b c d e;  this✝¹ : g b c a d e = -g b a c d e;  this✝ : g c a b d e = -g a c b d e;  this : g c b a d e = -g b c a d e -/ refine ⟨?_,?_,?_,?_,?_⟩ <;> linarith
  have n0 : ∀ f, NN f (fun _ _ => 0)=0 := by simp [NN,Qf,Bq]
  --> n0 : ∀ (f : ℕ), (NN f fun x x_1 => 0) = 0
  have nn : ∀ f (G : ℕ → ℕ → ℝ), NN f (fun p q => -G p q)=NN f G := by simp [NN,Qf,Bq]
  have k1 : ∀ a b c, cls b a c=cls a b c := fun a b c => by unfold cls c0; /-> a b c : ℕ  ⊢ (if b < NA ∧ a < NA ∧ c < NA then min 2 (((if b = 0 then 1 else 0) + if a = 0 then 1 else 0) + if c = 0 then 1 else 0) else 3) = if a < NA ∧ b < NA ∧ c < NA then min 2 (((if a = 0 then 1 else 0) + if b = 0 then 1 else 0) + if c = 0 then 1 else 0) else 3 -/ exact if_congr (by tauto) (by ring_nf) rfl
  have k2 : ∀ a b c, cls a c b=cls a b c := fun a b c => by unfold cls c0; /-> a b c : ℕ  ⊢ (if a < NA ∧ c < NA ∧ b < NA then min 2 (((if a = 0 then 1 else 0) + if c = 0 then 1 else 0) + if b = 0 then 1 else 0) else 3) = if a < NA ∧ b < NA ∧ c < NA then min 2 (((if a = 0 then 1 else 0) + if b = 0 then 1 else 0) + if c = 0 then 1 else 0) else 3 -/ exact if_congr (by tauto) (by ring_nf) rfl
  have N0 : (Z3 fun a b c => NN (cls a b c) (g · · a b c))=Z3 fun a b c => if b<c then 2*NN (cls a b c) (g · · a b c) else 0 := by
    unfold Z3; sx a; refine (Z2_s _ (by simp [z3,n0])).trans ?_; unfold Z2; sx b c; /-> a : ℕ;  ha : a < NM;  b : ℕ;  hb : b < NM;  c : ℕ;  hc : c < NM  ⊢ (fun a_1 b => if a_1 < b then (fun a b c => …) a a_1 b + (fun a b c => …) a b a_1 else 0) b c = (fun a b c => if b < c then 2 * NN (cls a b c) fun x1 x2 => g x1 x2 a b c else 0) a b c -/ simp only [k2 a b c,fun p q => g3 p q a b c,nn,two_mul]
  have N1 : (Z3 fun a b c => NN (cls a b c) (g · a b · c))=Z3 fun a b c => if a<b then 2*NN (cls a b c) (g · a b · c) else 0 := by
    unfold Z3; rw [s3]; symm; rw [s3]; symm; sx c; refine (Z2_s _ (by simp [z2,n0])).trans ?_; unfold Z2; sx a b; /-> c : ℕ;  hc : c < NM;  a : ℕ;  ha : a < NM;  b : ℕ;  hb : b < NM  ⊢ (fun a b => if a < b then (NN (cls a b c) fun x1 x2 => g x1 a b x2 c) + NN (cls b a c) fun x1 x2 => g x1 b a x2 c else 0) a b = … -/ simp only [k1 a b c,fun p => g2 p a b,nn,two_mul]
  have N2 : (Z3 fun a b c => NN (cls a b c) (g a b c))=Z3 fun a b c => if a<b ∧ b<c then 6*NN (cls a b c) (g a b c) else 0 := by
    have e : ∀ f a b c, NN f (g a b c)=∑ h∈rg 8, Qf (rg (bn h)) (Nb f h) fun i => g a b c (bp h i) (bq h i) := fun _ _ _ _ => rfl
    rw [Z3_s _ (by simp [e,z1,z2,z4,Qf,Bq])]; unfold Z3; sx a b c; congr 1
    --> a : ℕ;  ha : a < NM;  b : ℕ;  hb : b < NM;  c : ℕ;  hc : c < NM
    --> ⊢ (fun a b c => if a < b ∧ b < c then NN (cls a b c) (g a b c) + NN (cls b a c) (g b a c) + NN (cls a c b) (g a c b) + NN (cls b c a) (g b c a) + NN (cls c a b) (g c a b) + NN (cls c b a) (g c b a) else 0) a b c = (fun a b c => …) a b c
    simp only [e,gp a b c,k1 b c a,k1 a c b,k2 b a c,k1 a b c,k2 a b c,Qf,Bq,neg_mul,mul_neg,neg_neg]; ring
  let F0 p q a b c := 3*(Dg p q*g p q a b c^2)+12*if b<c then g p q a b c*RR Y 0 p q a b c else 0
  let F1 p q a b c := 6*(Dg p q*g p a b q c^2)+24*if a<b then g p a b q c*RR Y 1 p q a b c else 0
  let F2 p q a b c := e0*g a b c p q^2+Dg p q*g a b c p q^2+12*if a<b ∧ b<c then g a b c p q*RR Y 2 p q a b c else 0
  let C a b c := (if b<c then 1/2*CC Y 0 a b c else 0)+(if a<b then CC Y 1 a b c else 0)+if a<b ∧ b<c then 1/2*CC Y 2 a b c else 0
  have Zm : ∀ (r : ℝ) F, Z3 (fun a b c => r*F a b c)=r*Z3 F := by simp [Z3,mul_sum]
  suffices 12*Z3 C ≤ Z3 fun a b c => Z2 (F0 · · a b c)+Z2 (F1 · · a b c)+Z2 (F2 · · a b c) by
    --> this : 12 * Z3 C ≤ Z3 fun a b c => ((Z2 fun x1 x2 => F0 x1 x2 a b c) + Z2 fun x1 x2 => F1 x1 x2 a b c) + Z2 fun x1 x2 => F2 x1 x2 a b c
    rw [← Zm] at this; simp only [Z3_a,Zm]; rw [N0,N1,N2]; simp only [← Z3_a,← Zm]
    --> this : (Z3 fun a b c => 12 * C a b c) ≤ …
    --> ⊢ 0 ≤ Z3 fun a b c => … + 3 * ((if b < c then 2 * NN (cls a b c) fun x1 x2 => g x1 x2 a b c else 0) + …) + 6 * ((if a < b then 2 * NN (cls a b c) fun x1 x2 => g x1 a b x2 c else 0) + …) + ((if a < b ∧ b < c then 6 * NN (cls a b c) (g a b c) else 0) + …)
    refine (sub_nonneg.2 this).trans ?_; simp only [Z3,← sum_sub_distrib]
    refine Finset.sum_le_sum fun a _ => Finset.sum_le_sum fun b _ => Finset.sum_le_sum fun c _ => ?_
    --> a : ℕ;  x✝² : a ∈ rg NM;  b : ℕ;  x✝¹ : b ∈ rg NM;  c : ℕ;  x✝ : c ∈ rg NM
    --> ⊢ (((Z2 fun x1 x2 => F0 x1 x2 a b c) + Z2 fun x1 x2 => F1 x1 x2 a b c) + Z2 fun x1 x2 => F2 x1 x2 a b c) - 12 * C a b c ≤ …
    have x := NN_l Y 0 a b c (g · · a b c); have y := NN_l Y 1 a b c (g · a b · c); have z := NN_l Y 2 a b c (g a b c)
    --> x : 2 * ∑ p ∈ rg NM, ∑ q ∈ rg NM, g p q a b c * RR Y 0 p q a b c - CC Y 0 a b c ≤ NN (cls a b c) fun x1 x2 => g x1 x2 a b c
    --> y : 2 * ∑ p ∈ rg NM, ∑ q ∈ rg NM, g p a b q c * RR Y 1 p q a b c - CC Y 1 a b c ≤ NN (cls a b c) fun x1 x2 => g x1 a b x2 c
    --> z : 2 * ∑ p ∈ rg NM, ∑ q ∈ rg NM, g a b c p q * RR Y 2 p q a b c - CC Y 2 a b c ≤ NN (cls a b c) (g a b c)
    simp only [Z2,F0,F1,F2,C,sum_add_distrib,← mul_sum,Finset.sum_ite_irrel,Finset.sum_const_zero]; split_ifs <;> linarith
  have ro : (Z3 fun a b c => Z2 (F0 · · a b c)+Z2 (F1 · · a b c)+Z2 (F2 · · a b c))=Z3 fun p q r => Z2 fun s t => F0 p q r s t+F1 p s q r t+F2 s t p q r := by
    rw [Z3_a,Z3_a,Z32,Z32]; simp only [Z3,Z2,sum_add_distrib]; congr 2; sx p; rw [sum_comm]; sx q; /-> p : ℕ;  hp : p < NM;  q : ℕ;  hq : q < NM  ⊢ ∑ x ∈ rg NM, ∑ x_1 ∈ rg NM, ∑ x_2 ∈ rg NM, F1 p x q x_1 x_2 = ∑ x ∈ rg NM, ∑ x_1 ∈ rg NM, ∑ x_2 ∈ rg NM, F1 p x_1 q x x_2 -/ rw [sum_comm]
  have Za : ∀ F G, Z2 F+Z2 G=Z2 fun a b => F a b+G a b := by simp [Z2,sum_add_distrib]
  rw [ro,Z3_s (fun p q r => Z2 fun s t => F0 p q r s t+F1 p s q r t+F2 s t p q r) (by simp [F0,F1,F2,z1,z2,z4,Z2]),Z3_r]
  --> ⊢ 12 * Z3 C ≤ ∑ c ∈ rg NM, ∑ b ∈ rg c, ∑ a ∈ rg b, ((((((Z2 fun s t => F0 a b c s t + F1 a s b c t + F2 s t a b c) + Z2 fun s t => F0 b a c s t + F1 b s a c t + F2 s t b a c) + Z2 fun s t => F0 a c b s t + F1 a s c b t + F2 s t a c b) + Z2 fun s t => F0 b c a s t + F1 b s c a t + F2 s t b c a) + Z2 fun s t => F0 c a b s t + F1 c s a b t + F2 s t c a b) + Z2 fun s t => F0 c b a s t + F1 c s b a t + F2 s t c b a)
  simp only [Za]
  --> ⊢ 12 * Z3 C ≤ ∑ x ∈ rg NM, ∑ x_1 ∈ rg x, ∑ x_2 ∈ rg x_1, Z2 fun a b => F0 x_2 x_1 x a b + F1 x_2 a x_1 x b + F2 a b x_2 x_1 x + (F0 x_1 x_2 x a b + F1 x_1 a x_2 x b + F2 a b x_1 x_2 x) + (F0 x_2 x x_1 a b + F1 x_2 a x x_1 b + F2 a b x_2 x x_1) + (F0 x_1 x x_2 a b + F1 x_1 a x x_2 b + F2 a b x_1 x x_2) + (F0 x x_2 x_1 a b + F1 x a x_2 x_1 b + F2 a b x x_2 x_1) + (F0 x x_1 x_2 a b + F1 x a x_1 x_2 b + F2 a b x x_1 x_2)
  have fi := Finset.sum_nonneg (s:=rg 8) fun σ m => pB (f_final σ (mr m)) (Y σ)
  --> fi : 0 ≤ ∑ i ∈ rg 8, Bq (rg 3) (fun k l => Sm i k l) (Y i) (Y i)
  have Bi : ∀ (P : Prop) [Decidable P] K (y : ℕ → ℝ), Bq (rg 3) (fun k l => if P then K k l else 0) y y=if P then Bq (rg 3) K y y else 0 := fun P _ K y => by split_ifs <;> simp [Bq]
  have sd : ∀ σ k l r, Sd σ (max k l) (min k l) r=∑ q∈rg r, ∑ p∈rg q, ∑ b∈rg 8, if xo b (p3 p q r)=σ then ∑ i∈rg (bn b), if bp b i<bq b i then tm k l p q r (bp b i) (bq b i) else 0 else 0 := fun σ k l r => by
    --> σ k l r : ℕ
    --> ⊢ Sd σ (max k l) (min k l) r = ∑ q ∈ rg r, ∑ p ∈ rg q, ∑ b ∈ rg 8, if xo b (p3 p q r) = σ then ∑ i ∈ rg (bn b), if bp b i < bq b i then tm k l p q r (bp b i) (bq b i) else 0 else 0
    rw [Sd,if_pos min_le_max]; rcases le_total k l with h|h
    --> h : k ≤ l
    --> ⊢ (∑ q ∈ rg r, ∑ p ∈ rg q, ∑ b ∈ rg 8, if xo b (p3 p q r) = σ then ∑ i ∈ rg (bn b), if bp b i < bq b i then tm (max k l) (min k l) p q r (bp b i) (bq b i) else 0 else 0) = …
    · rw [max_eq_right h,min_eq_left h]; /-> ⊢ (∑ q ∈ rg r, ∑ p ∈ rg q, ∑ b ∈ rg 8, if xo b (p3 p q r) = σ then ∑ i ∈ rg (bn b), if bp b i < bq b i then tm l k p q r (bp b i) (bq b i) else 0 else 0) = … -/ simp only [tm_s l k]
    --> h : l ≤ k
    --> ⊢ (∑ q ∈ rg r, ∑ p ∈ rg q, ∑ b ∈ rg 8, if xo b (p3 p q r) = σ then ∑ i ∈ rg (bn b), if bp b i < bq b i then tm (max k l) (min k l) p q r (bp b i) (bq b i) else 0 else 0) = …
    · rw [max_eq_left h,min_eq_right h]
  simp only [Sm,sd] at fi; simp only [Bk_s,Bk_u,Bk_a,Bi,Bk_m,sum_sub_distrib,sub_nonneg] at fi
  refine le_trans (le_of_eq ?_) ((mul_le_mul_of_nonneg_left fi (by norm_num : (0:ℝ)≤12)).trans ?_)
  --> ⊢ 12 * Z3 C = 12 * ∑ x ∈ rg 8, ∑ x_1 ∈ rg NM, ∑ x_2 ∈ rg NM, ∑ x_3 ∈ rg NM, (((if x_2 < x_3 then 1 / 2 * Bq (rg 3) (Cs 0 x_1 x_2 x_3 x) (Y x) (Y x) else 0) + if x_1 < x_2 then Bq (rg 3) (Cs 1 x_1 x_2 x_3 x) (Y x) (Y x) else 0) + if x_1 < x_2 ∧ x_2 < x_3 then 1 / 2 * Bq (rg 3) (Cs 2 x_1 x_2 x_3 x) (Y x) (Y x) else 0)
  · congr 1; simp only [pul (rg NM) (rg 8),Z3]; sx a b c; /-> a : ℕ;  ha : a < NM;  b : ℕ;  hb : b < NM;  c : ℕ;  hc : c < NM  ⊢ C a b c = ∑ i ∈ rg 8, (((if b < c then 1 / 2 * Bq (rg 3) (Cs 0 a b c i) (Y i) (Y i) else 0) + if a < b then Bq (rg 3) (Cs 1 a b c i) (Y i) (Y i) else 0) + if a < b ∧ b < c then 1 / 2 * Bq (rg 3) (Cs 2 a b c i) (Y i) (Y i) else 0) -/ simp only [C,CC,sum_add_distrib,Finset.sum_ite_irrel,Finset.sum_const_zero,mul_sum]
  --> ⊢ (12 * ∑ x ∈ rg 8, ∑ x_1 ∈ rg NM, ∑ x_2 ∈ rg x_1, ∑ x_3 ∈ rg x_2, ∑ x_4 ∈ rg 8, if xo x_4 (p3 x_3 x_2 x_1) = x then ∑ x_5 ∈ rg (bn x_4), if bp x_4 x_5 < bq x_4 x_5 then Bq (rg 3) (fun k l => tm k l x_3 x_2 x_1 (bp x_4 x_5) (bq x_4 x_5)) (Y x) (Y x) else 0 else 0) ≤ …
  clear fi
  rw [sum_comm,mul_sum]; refine Finset.sum_le_sum fun r hr => ?_
  --> r : ℕ;  hr : r ∈ rg NM  ⊢ (long)
  rw [sum_comm,mul_sum]; refine Finset.sum_le_sum fun q hq => ?_
  --> q : ℕ;  hq : q ∈ rg r  ⊢ (long)
  rw [sum_comm,mul_sum]; refine Finset.sum_le_sum fun p hp => ?_
  --> p : ℕ;  hp : p ∈ rg q  ⊢ (long)
  rw [Z2_s _ (by simp [F0,F1,F2,z3]),Z2,← Finset.sum_product' (rg NM),← PP,sumB,sum_comm,mul_sum]; refine Finset.sum_le_sum fun b hb => ?_
  --> b : ℕ;  hb : b ∈ rg 8  ⊢ (long)
  rw [Finset.sum_ite_eq,if_pos (mem_range.2 (xo8 ..)),mul_sum]; refine Finset.sum_le_sum fun i hi => ?_
  --> i : ℕ;  hi : i ∈ rg (bn b)  ⊢ (long)
  obtain ⟨-,ht,e,-⟩ := f_blk2 b (mr hb) i (mr hi); dsimp only
  --> ht : bq b i < NM;  e : pb (bp b i) (bq b i) = b  ⊢ (long)
  generalize bp b i=s at *; generalize bq b i=t at *; subst e
  --> s t : ℕ;  ht : t < NM;  hb : pb s t ∈ rg 8;  hi : i ∈ rg (bn (pb s t))  ⊢ (long)
  split_ifs with hs; swap; /-> hs : ¬s < t  ⊢ 12 * 0 ≤ 0 -/ simp
  --> hs : s < t  ⊢ (long)
  rw [mem_range] at hp hq hr
  --> hr : r < NM;  hq : q < r;  hp : p < q  ⊢ (long)
  have D := f_dets r hr q hq p hp t ht s hs
  --> D : if ism p r s t = 1 then p = 0 ∧ s = 0 ∧ mi q r t < 3 ∧ md (xo (pb s t) (p3 p q r)) (mi q r t) 0 = q ∧ md (xo (pb s t) (p3 p q r)) (mi q r t) 1 = r ∧ md (xo (pb s t) (p3 p q r)) (mi q r t) 2 = t else 0 < D5 p q r s t
  --> ⊢ (long)
  obtain ⟨σ,hσ⟩ : ∃ σ, xo (pb s t) (p3 p q r)=σ := ⟨_,rfl⟩
  have R : ∀ y p q a b c, xo (pb p q) (p3 a b c)=σ → RR Y y p q a b c=∑ k∈rg 3, Y σ k*Tv k y p q a b c := by rintro y p q a b c rfl; /-> hq : q✝ < r;  hp : p✝ < q✝;  D : if ism p✝ r s t = 1 then p✝ = 0 ∧ s = 0 ∧ mi q✝ r t < 3 ∧ md (xo (pb s t) (p3 p✝ q✝ r)) (mi q✝ r t) 0 = q✝ ∧ md (xo (pb s t) (p3 p✝ q✝ r)) (mi q✝ r t) 1 = r ∧ md (xo (pb s t) (p3 p✝ q✝ r)) (mi q✝ r t) 2 = t else 0 < D5 p✝ q✝ r s t;  y a c : ℕ;  hσ : xo (pb s t) (p3 p✝ q✝ r) = xo (pb p q) (p3 a b c)  ⊢ RR Y y p q a b c = ∑ k ∈ rg 3, Y (xo (pb p q) (p3 a b c)) k * Tv k y p q a b c -/ rfl
  trans 12*(D5 p q r s t*g p q r s t^2+2*g p q r s t*∑ k∈rg 3, Y σ k*rho k p q r s t); swap
  · simp only [F0,F1,F2,gp p q r,g3 p q r s t,hp,hq,hs,hp.trans hq,hp.not_gt,hq.not_gt,hs.not_gt,(hp.trans hq).not_gt,and_self,and_false,false_and,if_true,if_false]
    repeat rw [R _ _ _ _ _ _ (by rw [← hσ] <;> simp only [p3,pb] <;> ac_rfl)]
    apply le_of_eq; simp only [rho,D5,D3,Dg,Finset.sum_range_succ,Finset.sum_range_zero]; ring
  --> ⊢ 12 * Bq (rg 3) (fun k l => tm k l p q r s t) (Y (xo (pb s t) (p3 p q r))) (Y (xo (pb s t) (p3 p q r))) ≤ 12 * (D5 p q r s t * g p q r s t ^ 2 + 2 * g p q r s t * ∑ k ∈ rg 3, Y σ k * rho k p q r s t)
  rw [hσ] at D ⊢; refine mul_le_mul_of_nonneg_left ?_ (by norm_num)
  --> D : if ism p r s t = 1 then p = 0 ∧ s = 0 ∧ mi q r t < 3 ∧ md σ (mi q r t) 0 = q ∧ md σ (mi q r t) 1 = r ∧ md σ (mi q r t) 2 = t else 0 < D5 p q r s t
  --> ⊢ Bq (rg 3) (fun k l => tm k l p q r s t) (Y σ) (Y σ) ≤ D5 p q r s t * g p q r s t ^ 2 + …
  unfold tm; by_cases h : ism p r s t=1 <;> simp only [h,if_true,if_false] at D ⊢
  --> h : ism p r s t = 1
  --> D : p = 0 ∧ s = 0 ∧ mi q r t < 3 ∧ md σ (mi q r t) 0 = q ∧ md σ (mi q r t) 1 = r ∧ md σ (mi q r t) 2 = t
  --> ⊢ Bq (rg 3) (fun k l => D5 p q r s t * (dl (mi q r t) k * dl (mi q r t) l) + rho k p q r s t * dl (mi q r t) l + dl (mi q r t) k * rho l p q r s t) (Y σ) (Y σ) ≤ …
  · obtain ⟨rfl,rfl,l,a,b,c⟩ := D
    --> hp : 0 < q;  hb : pb 0 t ∈ rg 8;  hi : i ∈ rg (bn (pb 0 t));  hs : 0 < t
    --> hσ : xo (pb 0 t) (p3 0 q r) = σ;  h : ism 0 r 0 t = 1;  l : mi q r t < 3;  a : md σ (mi q r t) 0 = q
    --> b : md σ (mi q r t) 1 = r;  c : md σ (mi q r t) 2 = t
    --> ⊢ Bq (rg 3) (fun k l => D5 0 q r 0 t * (dl (mi q r t) k * dl (mi q r t) l) + rho k 0 q r 0 t * dl (mi q r t) l + dl (mi q r t) k * rho l 0 q r 0 t) (Y σ) (Y σ) ≤ D5 0 q r 0 t * g 0 q r 0 t ^ 2 + 2 * g 0 q r 0 t * ∑ k ∈ rg 3, Y σ k * rho k 0 q r 0 t
    simp only [Bk_a,Bk_m,Bk_r,sdl l]; rw [show Y σ (mi q r t)=g 0 q r 0 t by simp only [Y,a,b,c]]; /-> ⊢ D5 0 q r 0 t * (g 0 q r 0 t * g 0 q r 0 t) + (∑ i ∈ rg 3, Y σ i * rho i 0 q r 0 t) * g 0 q r 0 t + g 0 q r 0 t * ∑ i ∈ rg 3, Y σ i * rho i 0 q r 0 t ≤ D5 0 q r 0 t * g 0 q r 0 t ^ 2 + 2 * g 0 q r 0 t * ∑ i ∈ rg 3, Y σ i * rho i 0 q r 0 t -/ linarith
  --> h : ¬ism p r s t = 1;  D : 0 < D5 p q r s t
  --> ⊢ Bq (rg 3) (fun k l => if rn k p q r s t = 0 ∨ rn l p q r s t = 0 then 0 else (-if k = l then rho k p q r s t ^ 2 else rho k p q r s t * rho l p q r s t) / D5 p q r s t) (Y σ) (Y σ) ≤ …
  have z : ∀ k, rn k p q r s t=0 → rho k p q r s t=0 := fun k h => by
    --> k : ℕ;  h : rn k p q r s t = 0  ⊢ rho k p q r s t = 0
    simp only [rn,Tn,Nat.add_eq_zero_iff] at h; /-> h : ((((((((cn (lid 0 r s t (pb p q) k) = 0 ∧ cn (lid 0 q s t (pb p r) k) = 0) ∧ cn (lid 0 p s t (pb q r) k) = 0) ∧ cn (lid 2 p q r (pb s t) k) = 0) ∧ cn (lid 1 q r t (pb p s) k) = 0) ∧ cn (lid 1 p r t (pb q s) k) = 0) ∧ cn (lid 1 p q t (pb r s) k) = 0) ∧ cn (lid 1 q r s (pb p t) k) = 0) ∧ cn (lid 1 p r s (pb q t) k) = 0) ∧ cn (lid 1 p q s (pb r t) k) = 0 -/ simp [rho,Tv,Tl,pb_c q p,pb_c r p,pb_c r q,pb_c t s,h]
  rw [Bk_c (L:=fun k l => -1/D5 p q r s t*(rho k p q r s t*rho l p q r s t)) fun k _ l _ => by
    --> k : ℕ;  x✝¹ : k ∈ rg 3;  l : ℕ;  x✝ : l ∈ rg 3
    --> ⊢ (if … then 0 else …) = -1 / D5 p q r s t * (rho k p q r s t * rho l p q r s t)
    split_ifs with a b
    --> a : rn k p q r s t = 0 ∨ rn l p q r s t = 0
    --> ⊢ 0 = -1 / D5 p q r s t * (rho k p q r s t * rho l p q r s t)
    · rcases a with a|a <;> simp [z _ a]
    --> a : ¬(rn k p q r s t = 0 ∨ rn l p q r s t = 0);  b : k = l
    --> ⊢ -rho k p q r s t ^ 2 / D5 p q r s t = -1 / D5 p q r s t * (rho k p q r s t * rho l p q r s t)
    · rw [b]; /-> ⊢ -rho l p q r s t ^ 2 / D5 p q r s t = -1 / D5 p q r s t * (rho l p q r s t * rho l p q r s t) -/ ring
    --> a : ¬(rn k p q r s t = 0 ∨ rn l p q r s t = 0);  b : ¬k = l
    --> ⊢ -(rho k p q r s t * rho l p q r s t) / D5 p q r s t = -1 / D5 p q r s t * (rho k p q r s t * rho l p q r s t)
    · ring,Bk_m,Bk_r]
  --> ⊢ -1 / D5 p q r s t * ((∑ i ∈ rg 3, Y σ i * rho i p q r s t) * ∑ i ∈ rg 3, Y σ i * rho i p q r s t) ≤ …
  generalize ∑ k∈rg 3, Y σ k*rho k p q r s t=w; rw [div_mul_eq_mul_div,div_le_iff₀ D]; /-> w : ℝ  ⊢ -1 * (w * w) ≤ (D5 p q r s t * g p q r s t ^ 2 + 2 * g p q r s t * w) * D5 p q r s t -/ linarith [sq_nonneg (D5 p q r s t*g p q r s t+w)]
lemma lower {ψ} (h : (molecule 5 3 nuclei).IsState ψ) : -175-e0 ≤ (molecule 5 3 nuclei).energy ψ := by
  obtain ⟨c,an,l⟩ := stage h
  --> c : (Fin 5 → ℕ) → ℝ;  an : Anti c
  --> l : e0 * ∑ p ∈ box 5 NM, c p ^ 2 + ∑ i, ∑ j, (∑ s ∈ box 3 NM, HP (cls (s 0) (s 1) (s 2)) fun u => c (i2 i j u s)) / 2 ≤ (molecule 5 3 nuclei).energy ψ + 175 + e0
  have g1 : ∀ a b k d e, c ![b,a,k,d,e]= -c ![a,b,k,d,e] := fun a b k d e => by rw [← an 0 1 (by decide) (by decide)]; congr 1; ext i; /-> a b k d e : ℕ;  i : Fin (Nat.succ 4)  ⊢ ![b, a, k, d, e] i = (![a, b, k, d, e] ∘ ⇑(Equiv.swap 0 1)) i -/ fin_cases i <;> rfl
  have g2 : ∀ a b k d e, c ![a,k,b,d,e]= -c ![a,b,k,d,e] := fun a b k d e => by rw [← an 1 2 (by decide) (by decide)]; congr 1; ext i; /-> a b k d e : ℕ;  i : Fin (Nat.succ 4)  ⊢ ![a, k, b, d, e] i = (![a, b, k, d, e] ∘ ⇑(Equiv.swap 1 2)) i -/ fin_cases i <;> rfl
  have g3 : ∀ a b k d e, c ![a,b,k,e,d]= -c ![a,b,k,d,e] := fun a b k d e => by rw [← an 3 4 (by decide) (by decide)]; congr 1; ext i; /-> a b k d e : ℕ;  i : Fin (Nat.succ 4)  ⊢ ![a, b, k, e, d] i = (![a, b, k, d, e] ∘ ⇑(Equiv.swap 3 4)) i -/ fin_cases i <;> rfl
  have := ((fin (fun a b k d e => c ![a,b,k,d,e]) g1 g2 g3).trans_eq ?_).trans l; /-> this : 0 ≤ (molecule 5 3 nuclei).energy ψ + 175 + e0 -/ linarith
  have b1 : ∀ n (f : _ → ℝ), ∑ p∈box (n+1) NM, f p=∑ a∈rg NM, ∑ y∈box n NM, f (Matrix.vecCons a y) := fun n f => by rw [sum_box 0,sum_comm]; /-> n : ℕ;  f : (Fin (n + 1) → ℕ) → ℝ  ⊢ ∑ y ∈ rg NM, ∑ x ∈ box n NM, f (ins 0 y x) = ∑ a ∈ rg NM, ∑ y ∈ box n NM, f (Matrix.vecCons a y) -/ simp only [ins0]
  --> b1 : ∀ (n : ℕ) (f : (Fin (n + 1) → ℕ) → ℝ), ∑ p ∈ box (n + 1) NM, f p = ∑ a ∈ rg NM, ∑ y ∈ box n NM, f (Matrix.vecCons a y)
  --> ⊢ (long)
  have b0 : box 0 NM={![]} := by ext p; /-> p : Fin 0 → ℕ  ⊢ p ∈ box 0 NM ↔ p ∈ {![]} -/ simp [mem_box,Subsingleton.elim p ![]]
  simp only [sum_div,pul (box 3 NM)]; simp only [b1,b0,Finset.sum_singleton,Z3]
  rw [mul_sum,← sum_add_distrib]; sx a; rw [mul_sum,← sum_add_distrib]; sx b; rw [mul_sum,← sum_add_distrib]; sx k
  --> a : ℕ;  ha : a < NM;  b : ℕ;  hb : b < NM;  k : ℕ;  hk : k < NM  ⊢ (long)
  have nn : ∀ f (G : ℕ × ℕ → ℝ), HP f (fun u => -G u)=HP f G := by simp [HP,Bq]
  simp only [Z2,← HP_e,Fin.sum_univ_five,Fin.sum_univ_four,i2,ins0,ins_v,ins_w,Matrix.cons_val]
  have r1 := fun u : ℕ × ℕ => And.intro (g1 u.1 a) (g1 u.2 a)
  --> r1 : ∀ (u : ℕ × ℕ), (∀ (k d e : ℕ), c ![a, u.1, k, d, e] = -c ![u.1, a, k, d, e]) ∧ ∀ (k d e : ℕ), c ![a, u.2, k, d, e] = -c ![u.2, a, k, d, e]
  --> ⊢ (long)
  have r2 := fun (u : ℕ × ℕ) p => And.intro (And.intro (g2 p u.1 a) (g2 p u.2 a)) (And.intro (g2 a u.1 b) (g2 a u.2 b))
  --> r2 : ∀ (u : ℕ × ℕ) (p : ℕ), ((∀ (d e : ℕ), c ![p, a, u.1, d, e] = -c ![p, u.1, a, d, e]) ∧ ∀ (d e : ℕ), c ![p, a, u.2, d, e] = -c ![p, u.2, a, d, e]) ∧ (∀ (d e : ℕ), c ![a, b, u.1, d, e] = -c ![a, u.1, b, d, e]) ∧ ∀ (d e : ℕ), c ![a, b, u.2, d, e] = -c ![a, u.2, b, d, e]
  --> ⊢ (long)
  have r3 := fun (u : ℕ × ℕ) p q r => And.intro (g3 p q r u.1 k) (g3 p q r u.2 k)
  --> r3 : ∀ (u : ℕ × ℕ) (p q r : ℕ), c ![p, q, r, k, u.1] = -c ![p, q, r, u.1, k] ∧ c ![p, q, r, k, u.2] = -c ![p, q, r, u.2, k]
  --> ⊢ (long)
  have r4 := fun u : ℕ × ℕ => (r2 u 0).2
  --> r4 : ∀ (u : ℕ × ℕ), (∀ (d e : ℕ), c ![a, b, u.1, d, e] = -c ![a, u.1, b, d, e]) ∧ ∀ (d e : ℕ), c ![a, b, u.2, d, e] = -c ![a, u.2, b, d, e]
  --> ⊢ (long)
  simp only [r1,fun u p => (r2 u p).1,r4,r3,neg_neg,nn]; ring
end PartI
theorem main : Facts → Claim (-803.032705) ∧ ¬Claim (-803.0317451) := by
  intro h; have : Fact Facts := ⟨h⟩
  --> h : Facts
  obtain ⟨ψ,s,u⟩ := upper
  --> ψ : (Fin 5 → Space) → ℝ;  s : (molecule 5 3 nuclei).IsState ψ
  --> u : (molecule 5 3 nuclei).energy ψ < Numerics.eu
  have l : ∀ E∈(molecule 5 3 nuclei).energy '' {ψ | (molecule 5 3 nuclei).IsState ψ}, -175-Numerics.e0 ≤ E := by rintro _ ⟨φ,k,rfl⟩; /-> φ : (Fin 5 → Space) → ℝ;  k : φ ∈ {ψ | (molecule 5 3 nuclei).IsState ψ}  ⊢ -175 - Numerics.e0 ≤ (molecule 5 3 nuclei).energy φ -/ exact lower k
  exact ⟨le_trans (by norm_num [Numerics.e0]) (le_csInf ⟨_,ψ,s,rfl⟩ l),not_le.2 ((csInf_le ⟨_,l⟩ ⟨ψ,s,rfl⟩).trans_lt (u.trans_le (by norm_num [Numerics.eu])))⟩
```
